# The energy stability of pipe flow: bounds proved in Lean

## Problem

I want a rigorous lower bound on the energy stability limit of flow in a pipe. That is the Reynolds number below which every disturbance of the laminar flow, however large, loses kinetic energy at every moment, so that turbulence can't last. The fluid is incompressible, the pipe is infinitely long with radius 1 and no slip at its wall, and the laminar flow is Hagen and Poiseuille's, with speed U = 1 − r² along the z axis. The Reynolds number is based on the radius and the speed on the axis. By the Reynolds–Orr equation, the limit is the infimum of ∫|∇u|² / (−∫ u_z u·∇U), over the divergence-free disturbances u that vanish at the wall and far away and that make the denominator positive. The known value, from my own spectral calculation, is 81.519812621, for a spiral disturbance with an axial wavenumber of 1.082. That is slightly above the 81.49 that is often quoted.

## Result

The exact value is 81.51981262147223639052244046823796542699402890565233901856269347606645706320620… The proved lower and upper bounds agree to 116749 decimal places. The bounds differ by 6.5e-116752 of the upper one. The known value quoted above is only approximate.

## The claim in Lean 4

```lean
import Mathlib

open MeasureTheory

abbrev Space := EuclideanSpace ℝ (Fin 3)

/-- How much a steady force along the pipe, such as buoyancy, flattens the parabolic profile. -/
noncomputable def flattening : ℝ := 0

def pipe : Set Space :=
  {x | x 0 ^ 2 + x 1 ^ 2 < 1}

/-- The laminar flow's speed along the pipe. -/
noncomputable def laminar (x : Space) : ℝ :=
  let rSq := x 0 ^ 2 + x 1 ^ 2
  (1 - rSq) * (1 + flattening * rSq)

noncomputable def partialDeriv (k : Fin 3) (f : Space → ℝ) (x : Space) : ℝ :=
  fderiv ℝ f x (EuclideanSpace.single k 1)

/-- `u` is a smooth, divergence-free velocity field that vanishes near the wall and far away. -/
def IsDisturbance (u : Fin 3 → Space → ℝ) : Prop :=
  (∀ i, ContDiff ℝ (⊤ : ℕ∞) (u i) ∧ HasCompactSupport (u i) ∧ tsupport (u i) ⊆ pipe) ∧
    ∀ x, ∑ i, partialDeriv i (u i) x = 0

/-- The rate at which the disturbance draws kinetic energy from the laminar flow. -/
noncomputable def production (u : Fin 3 → Space → ℝ) : ℝ :=
  -∫ x, u 2 x * ∑ k, u k x * partialDeriv k laminar x

/-- The rate at which it loses kinetic energy to viscosity, times the Reynolds number. -/
noncomputable def dissipation (u : Fin 3 → Space → ℝ) : ℝ :=
  ∫ x, ∑ i, ∑ k, partialDeriv k (u i) x ^ 2

/-- At Reynolds numbers up to `bound`, no disturbance gains energy. -/
def Claim (bound : ℝ) : Prop :=
  ∀ u, IsDisturbance u → 0 < production u → bound * production u ≤ dissipation u
```

## Numerical facts

These assertions were checked in ball arithmetic. The proof assumes them, as the proposition `Facts` about exact real numbers, with their definitions in the namespace `Numerics`. A body of `...` stands for an array in the certificate.

```python
# Zernike lower-bound matrices for every azimuthal wavenumber m < modes and every axial wavenumber
# 0 <= k <= kmax, except for |k - base| < hole at m = mc. Solution.lean treats the rest.
bits = 448
fl = 0 / 1
Rp = 81.51981262147223639052244046823796542699484410377857
base = 1.081911698184688815858403317870
hole = 0.000000000000000000099
mc = 1

def modes() -> Nat: ...
def top() -> Nat: ...
def kmax() -> Real: ...
# Cell t is the interval base + [edge(t, 0), edge(t, 1)] at m = cm(t), with cL(t) + 2 polynomials per component.
# Cell 0 proves the spectral gap at the critical wavenumbers.
def cells() -> Nat: ...
def cm(t: Nat) -> Nat: ...
def cL(t: Nat) -> Nat: ...
def edge(t: Nat, e: Nat) -> Real: ...
# A right inverse of the divergence, and penalties. They only serve to choose the Lagrange multipliers.
def lift(t: Nat, j: Nat, c: Nat, i: Nat) -> Real: ...
def penalty(t: Nat, j: Nat) -> Real: ...
# Chains of adjacent cells.
def first(q: Nat) -> Nat: ...
def count(q: Nat) -> Nat: ...
def point(q: Nat, s: Nat) -> Real: ...

gmax = max(abs(2 * (1 - fl)), abs(2 * (1 + fl)))

@table(modes() + 1, top(), top())
def zc(n: Nat, j: Nat, l: Nat) -> Real:
    return (-1) ** (j + l) * choose(j, l) * choose(n + j + l, j)

@table(modes() + 1, top(), modes() + 2 * top() + 4)
def mom(n: Nat, j: Nat, p: Nat) -> Real:
    return sum(zc(n, j, l) / (p + n + 2 * l + 2) for l in range(j + 1))

def idx(m: Nat, c: Nat) -> Nat:
    return m + 1 if c == 0 else ((1 if m == 0 else m - 1) if c == 1 else m)

@table(modes(), 2, top(), top())
def KK(m: Nat, c: Nat, i: Nat, j: Nat) -> Real:
    return sum(zc(m, i, l) * (2 * (1 - fl) * mom(idx(m, c), j, m + 2 * l + 1) + 4 * fl * mom(idx(m, c), j, m + 2 * l + 3)) for l in range(i + 1))

def SS(n: Nat, N: Nat, kk: Real, C: Real, i: Nat, j: Nat) -> Real:
    return real(sum(2 * (n + 2 * t + 2) if i <= t and j <= t else 0 for t in range(N))) - (n + 2 * N + 1) + ((kk - (0 if i + 2 < N else C)) / (2 * (n + 2 * i + 1)) if i == j else 0)

def QR(m: Nat, N: Nat, R: Real, mu: Real, kk: Real, c: Nat, i: Nat, d: Nat, j: Nat) -> Real:
    return ((2 if c == 2 else 1) * SS(idx(m, c), N, kk, R * gmax / 2, i, j) if c == d else 0) + (mu if c == 2 and d == 2 and i == 0 and j == 0 else 0)

def QI(m: Nat, N: Nat, R: Real, c: Nat, i: Nat, d: Nat, j: Nat) -> Real:
    return R * (KK(m, d, i, j) if i + 2 < N or j + 2 < N else 0) if c == 2 and d < 2 else 0

def divergence(m: Nat, k: Real, l: Nat, d: Nat, j: Nat) -> Real:
    return -k * mom(idx(m, d), j, m + 2 * l) if d == 2 else (l if d == 0 else m + l) * mom(idx(m, d), j, m + 2 * l - 1)

def cR(t: Nat) -> Real:
    return 1.1 * Rp if t == 0 else Rp

def cmu(t: Nat) -> Real:
    return 1000 if t == 0 else 0

def mid(t: Nat) -> Real:
    return base + (edge(t, 0) + edge(t, 1)) / 2

# Any multipliers would be sound. The index s picks the real or imaginary part.
@table(cells(), 2, top(), 3, top())
def pressure(t: Nat, s: Nat, p: Nat, c: Nat, i: Nat) -> Real:
    m = cm(t)
    N = cL(t) + 2
    def both(d: Nat, j: Nat) -> Real:
        return 2 * QR(m, N, cR(t), cmu(t), mid(t) ** 2, c, i, d, j) if s == 0 else QI(m, N, cR(t), c, i, d, j) - QI(m, N, cR(t), d, j, c, i)
    return (penalty(t, p) * sum(zc(m, p, l) * divergence(m, mid(t), l, c, i) for l in range(p + 1)) if s == 0 else 0) - sum(0 if lift(t, p, d, j) == 0 else lift(t, p, d, j) * both(d, j) for d in range(3) for j in range(N)) if p < N and i < N else 0

@table(cells(), 2, top(), 3, top())
def multiplier(t: Nat, s: Nat, l: Nat, c: Nat, i: Nat) -> Real:
    return sum(zc(cm(t), p, l) * pressure(t, s, p, c, i) for p in range(cL(t) + 2)) if l < cL(t) + 2 and i < cL(t) + 2 else 0

@table(cells(), 2, top(), 3, top())
def constraint(t: Nat, e: Nat, l: Nat, d: Nat, j: Nat) -> Real:
    return divergence(cm(t), base + edge(t, e), l, d, j)

def MR(t: Nat, e: Nat, c: Nat, i: Nat, d: Nat, j: Nat) -> Real:
    return QR(cm(t), cL(t) + 2, cR(t), cmu(t), 2 * mid(t) * (base + edge(t, e)) - mid(t) ** 2, c, i, d, j) + sum(multiplier(t, 0, l, c, i) * constraint(t, e, l, d, j) for l in range(cL(t) + 2))

def MI(t: Nat, e: Nat, c: Nat, i: Nat, d: Nat, j: Nat) -> Real:
    return QI(cm(t), cL(t) + 2, cR(t), c, i, d, j) + sum(multiplier(t, 1, l, c, i) * constraint(t, e, l, d, j) for l in range(cL(t) + 2))

def entry(t: Nat, e: Nat, u: Nat, v: Nat) -> Real:
    return MR(t, e, u // 2 % 3, u // 2 // 3, v // 2 % 3, v // 2 // 3) if u % 2 == v % 2 else (real(v % 2) - u % 2) * MI(t, e, u // 2 % 3, u // 2 // 3, v // 2 % 3, v // 2 // 3)

assert 0 < Rp and 0 <= kmax() and Rp * gmax / 2 <= kmax() ** 2 and Rp * gmax / 2 <= real(modes()) ** 2
assert 0 < cells() and cm(0) == mc and edge(0, 0) <= -0.000001 and 0.000001 <= edge(0, 1)
assert all(base + point(q, 0) <= 0 and (base - hole if q == mc else kmax()) <= base + point(q, count(q)) for q in range(modes()))
assert point(modes(), 0) <= hole and kmax() <= base + point(modes(), count(modes()))
assert all(0 < first(q) and first(q) + s < cells() and cm(first(q) + s) == (q if q < modes() else mc) and edge(first(q) + s, 0) == point(q, s) and edge(first(q) + s, 1) == point(q, s + 1) for q in range(modes() + 1) for s in range(count(q)))
assert all(cR(t) * gmax / 2 <= real(cm(t) + 2 * cL(t) + 4) ** 2 for t in range(cells()))
assert all(psd((cL(t) + 2) * 3 * 2, lambda u, v: entry(t, e, u, v)) for t in range(cells()) for e in range(2))
```

The certificate's arrays, by value or by size: modes = 10; top = 27; kmax = 10.0; cells = 170; cm: 170; cL: 170; edge: 170 × 2; lift: 170 × 27 × 3 × 27; penalty: 170 × 27; first = [1, 6, 72, 77, 81, 84, 87, 90, 93, 96, 99]; count = [5, 66, 5, 4, 3, 3, 3, 3, 3, 3, 71]; point: 11 × 72.

## Proof

Comments that start with `-->` or `/->` are Lean's own output: what is new in the first goal and its hypotheses before the next tactic, apart from very long entries. In them, … is a subterm that hasn't changed since that goal or hypothesis was last shown.

```lean
/-! ## The radial problem: the space L²(r dr), its forms, and the density of polynomials -/
noncomputable section
namespace Pipe
open Finset ComplexConjugate
open scoped InnerProductSpace

def H := C(ℝ, ℂ)
instance : AddCommGroup H := inferInstanceAs (AddCommGroup C(ℝ, ℂ))
instance : Module ℂ H := inferInstanceAs (Module ℂ C(ℝ, ℂ))
def H.mk (f : ℝ → ℂ) (h : Continuous f) : H := (⟨f, h⟩ : C(ℝ, ℂ))
def H.v (x : H) : ℝ → ℂ := ContinuousMap.toFun x
@[fun_prop] lemma H.cont (x : H) : Continuous x.v := ContinuousMap.continuous_toFun x
@[ext] lemma H.ext {x y : H} (h : ∀ r, x.v r = y.v r) : x = y := ContinuousMap.ext h
@[simp] lemma H.mk_v (f h r) : (H.mk f h).v r = f r := rfl
@[simp] lemma H.add_v (x y : H) (r) : (x + y).v r = x.v r + y.v r := rfl
@[simp] lemma H.sub_v (x y : H) (r) : (x - y).v r = x.v r - y.v r := rfl
@[simp] lemma H.neg_v (x : H) (r) : (-x).v r = -x.v r := rfl
@[simp] lemma H.zero_v (r) : (0 : H).v r = 0 := rfl
@[simp] lemma H.smul_v (c : ℂ) (x : H) (r) : (c • x).v r = c * x.v r := rfl
@[simp] lemma H.sum_v (N : ℕ) (x : ℕ → H) (r) :
    (∑ i ∈ range N, x i).v r = ∑ i ∈ range N, (x i).v r := by
  induction N with
  --> ⊢ (∑ i ∈ range 0, x i).v r = ∑ i ∈ range 0, (x i).v r
  | zero => simp
  --> n : ℕ;  ih : (∑ i ∈ range n, x i).v r = ∑ i ∈ range n, (x i).v r
  --> ⊢ (∑ i ∈ range (n + 1), x i).v r = ∑ i ∈ range (n + 1), (x i).v r
  | succ n ih => simp [sum_range_succ, ih]

@[reducible] def core : PreInnerProductSpace.Core ℂ H where
  inner x y := ∫ r in (0:ℝ)..1, conj (x.v r) * y.v r * r
  conj_inner_symm x y := by
    --> ⊢ (starRingEnd ℂ) (∫ (r : ℝ) in 0..1, (starRingEnd ℂ) (y.v r) * x.v r * ↑r) = ∫ (r : ℝ) in 0..1, (starRingEnd ℂ) (x.v r) * y.v r * ↑r
    simp only [intervalIntegral.integral_of_le zero_le_one, ← integral_conj]
    --> ⊢ ∫ (x_1 : ℝ) in Set.Ioc 0 1, (starRingEnd ℂ) ((starRingEnd ℂ) (y.v x_1) * x.v x_1 * ↑x_1) ∂volume = ∫ (r : ℝ) in Set.Ioc 0 1, … ∂volume
    congr 1; ext r; /-> r : ℝ  ⊢ (starRingEnd ℂ) ((starRingEnd ℂ) (y.v r) * x.v r * ↑r) = (starRingEnd ℂ) (x.v r) * y.v r * ↑r -/ simp [mul_comm]
  re_inner_nonneg x := by
    --> ⊢ 0 ≤ RCLike.re (∫ (r : ℝ) in 0..1, (starRingEnd ℂ) (x.v r) * x.v r * ↑r)
    simp only [Complex.conj_mul']
    --> ⊢ 0 ≤ RCLike.re (∫ (r : ℝ) in 0..1, ↑‖x.v r‖ ^ 2 * ↑r)
    norm_cast
    --> ⊢ 0 ≤ RCLike.re (∫ (r : ℝ) in 0..1, ↑(‖x.v r‖ ^ 2 * r))
    rw [intervalIntegral.integral_ofReal]
    --> ⊢ 0 ≤ RCLike.re ↑(∫ (x_1 : ℝ) in 0..1, ‖x.v x_1‖ ^ 2 * x_1)
    exact intervalIntegral.integral_nonneg zero_le_one fun r hr => mul_nonneg (sq_nonneg _) hr.1
  add_left x y z := by
    --> ⊢ ∫ (r : ℝ) in 0..1, (starRingEnd ℂ) ((x + y).v r) * z.v r * ↑r = (∫ (r : ℝ) in 0..1, (starRingEnd ℂ) (x.v r) * z.v r * ↑r) + ∫ (r : ℝ) in 0..1, (starRingEnd ℂ) (y.v r) * z.v r * ↑r
    simp only [H.add_v, map_add, add_mul]
    --> ⊢ ∫ (r : ℝ) in 0..1, … + … = (∫ (r : ℝ) in 0..1, (starRingEnd ℂ) (x.v r) * z.v r * ↑r) + ∫ (r : ℝ) in 0..1, (starRingEnd ℂ) (y.v r) * z.v r * ↑r
    exact intervalIntegral.integral_add (Continuous.intervalIntegrable (by fun_prop) _ _)
      (Continuous.intervalIntegrable (by fun_prop) _ _)
  smul_left x y c := by
    --> ⊢ ∫ (r : ℝ) in 0..1, (starRingEnd ℂ) ((c • x).v r) * y.v r * ↑r = (starRingEnd ℂ) c * ∫ (r : ℝ) in 0..1, (starRingEnd ℂ) (x.v r) * y.v r * ↑r
    simp only [H.smul_v, map_mul, mul_assoc, intervalIntegral.integral_const_mul]

instance : SeminormedAddCommGroup H := @InnerProductSpace.Core.toSeminormedAddCommGroup ℂ H _ _ _ core
instance : InnerProductSpace ℂ H := InnerProductSpace.ofCore core

lemma inner_def (x y : H) : ⟪x, y⟫_ℂ = ∫ r in (0:ℝ)..1, conj (x.v r) * y.v r * r := rfl

def rp (x y : H) : ℝ := (⟪x, y⟫_ℂ).re
lemma rp_self (x : H) : rp x x = ‖x‖ ^ 2 := inner_self_eq_norm_sq (𝕜 := ℂ) x
lemma rp_comm (x y : H) : rp x y = rp y x := inner_re_symm (𝕜 := ℂ) x y
lemma rp_abs (x y : H) : |rp x y| ≤ ‖x‖ * ‖y‖ := (Complex.abs_re_le_norm _).trans (norm_inner_le_norm _ _)
lemma rp_bd {x y : H} {a b : ℝ} (h : ‖x‖ ≤ a) (h' : ‖y‖ ≤ b) : |rp x y| ≤ a * b :=
  (rp_abs x y).trans (mul_le_mul h h' (norm_nonneg _) ((norm_nonneg _).trans h))
@[simp] lemma rp_add_l (x y z : H) : rp (x + y) z = rp x z + rp y z := by simp [rp, inner_add_left]
@[simp] lemma rp_add_r (x y z : H) : rp z (x + y) = rp z x + rp z y := by simp [rp, inner_add_right]
@[simp] lemma rp_sub_l (x y z : H) : rp (x - y) z = rp x z - rp y z := by simp [rp, inner_sub_left]
@[simp] lemma rp_sub_r (x y z : H) : rp z (x - y) = rp z x - rp z y := by simp [rp, inner_sub_right]
@[simp] lemma rp_smul_l (t : ℝ) (x y : H) : rp ((t : ℂ) • x) y = t * rp x y := by
  rw [rp, inner_smul_left]; /-> ⊢ ((starRingEnd ℂ) ↑t * ⟪x, y⟫_ℂ).re = t * rp x y -/ simp [rp]
@[simp] lemma rp_smul_r (t : ℝ) (x y : H) : rp x ((t : ℂ) • y) = t * rp x y := by
  rw [rp, inner_smul_right]; /-> ⊢ (↑t * ⟪x, y⟫_ℂ).re = t * rp x y -/ simp [rp]
lemma rp_conj (c : ℂ) (x y : H) : rp (c • x) y = rp x (conj c • y) := by
  simp only [rp, inner_smul_left, inner_smul_right]

lemma rp_def (x y : H) : rp x y = ∫ r in (0:ℝ)..1, (conj (x.v r) * y.v r).re * r := by
  have := Complex.reCLM.intervalIntegral_comp_comm (μ := MeasureTheory.volume)
    (Continuous.intervalIntegrable (u := fun r => conj (x.v r) * y.v r * r) (by fun_prop) 0 1)
  --> this : ∫ (x_1 : ℝ) in 0..1, Complex.reCLM ((starRingEnd ℂ) (x.v x_1) * y.v x_1 * ↑x_1) = Complex.reCLM (∫ (x_1 : ℝ) in 0..1, (starRingEnd ℂ) (x.v x_1) * y.v x_1 * ↑x_1)
  simp only [Complex.reCLM_apply, Complex.re_mul_ofReal] at this
  --> this : ∫ (x_1 : ℝ) in 0..1, ((starRingEnd ℂ) (x.v x_1) * y.v x_1).re * x_1 = ….re
  exact this.symm

lemma norm_def (x : H) : ‖x‖ ^ 2 = ∫ r in (0:ℝ)..1, ‖x.v r‖ ^ 2 * r := by
  rw [← rp_self, rp_def]; simp only [Complex.conj_mul']; /-> ⊢ ∫ (r : ℝ) in 0..1, (↑‖x.v r‖ ^ 2).re * r = ∫ (r : ℝ) in 0..1, ‖x.v r‖ ^ 2 * r -/ norm_cast

lemma norm_le_pt {x : H} {C : ℝ} (hC : 0 ≤ C) (h : ∀ r ∈ Set.Icc (0:ℝ) 1, ‖x.v r‖ ^ 2 * r ≤ C ^ 2) :
    ‖x‖ ≤ C := by
  apply le_of_sq_le_sq _ hC
  --> ⊢ ‖x‖ ^ 2 ≤ C ^ 2
  rw [norm_def]
  --> ⊢ ∫ (r : ℝ) in 0..1, ‖x.v r‖ ^ 2 * r ≤ C ^ 2
  refine (intervalIntegral.integral_mono_on zero_le_one (Continuous.intervalIntegrable (by fun_prop) _ _)
    intervalIntegrable_const h).trans (by simp)

lemma norm_le_sup {x : H} {C : ℝ} (h : ∀ r ∈ Set.Icc (0:ℝ) 1, ‖x.v r‖ ≤ C) : ‖x‖ ≤ C :=
  norm_le_pt ((norm_nonneg _).trans (h 0 (by simp))) fun r hr =>
    (mul_le_of_le_one_right (sq_nonneg _) hr.2).trans (by gcongr; /-> ⊢ ‖x.v r‖ ≤ C -/ exact h r hr)

lemma norm_le_mul {x y : H} {C : ℝ} (hC : 0 ≤ C) (h : ∀ r ∈ Set.Icc (0:ℝ) 1, ‖x.v r‖ ≤ C * ‖y.v r‖) :
    ‖x‖ ≤ C * ‖y‖ := by
  apply le_of_sq_le_sq _ (by positivity)
  --> ⊢ ‖x‖ ^ 2 ≤ (C * ‖y‖) ^ 2
  rw [mul_pow, norm_def, norm_def, ← intervalIntegral.integral_const_mul]
  --> ⊢ ∫ (r : ℝ) in 0..1, ‖x.v r‖ ^ 2 * r ≤ ∫ (x : ℝ) in 0..1, C ^ 2 * (‖y.v x‖ ^ 2 * x)
  refine intervalIntegral.integral_mono_on zero_le_one (Continuous.intervalIntegrable (by fun_prop) _ _)
    (Continuous.intervalIntegrable (by fun_prop) _ _) fun r hr => ?_
  --> r : ℝ;  hr : r ∈ Set.Icc 0 1  ⊢ ‖x.v r‖ ^ 2 * r ≤ C ^ 2 * (‖y.v r‖ ^ 2 * r)
  rw [← mul_assoc, ← mul_pow]; gcongr; /-> ⊢ 0 ≤ r -/ exacts [hr.1, h r hr]

def ee (n : ℕ) : H := H.mk (fun r => (r : ℂ) ^ n) (by fun_prop)
@[simp] lemma ee_v (n r) : (ee n).v r = (r : ℂ) ^ n := rfl

lemma ee_inner (p q : ℕ) : ⟪ee p, ee q⟫_ℂ = 1 / (p + q + 2) := by
  simp only [inner_def, ee_v, map_pow, Complex.conj_ofReal, ← pow_add, ← pow_succ]
  --> ⊢ ∫ (r : ℝ) in 0..1, ↑r ^ (p + q + 1) = 1 / (↑p + ↑q + 2)
  simp only [← Complex.ofReal_pow, intervalIntegral.integral_ofReal, integral_pow]
  --> ⊢ ↑((1 ^ (p + q + 1 + 1) - 0 ^ (p + q + 1 + 1)) / (↑(p + q + 1) + 1)) = 1 / (↑p + ↑q + 2)
  simp; /-> ⊢ ↑p + ↑q + 1 + 1 = ↑p + ↑q + 2 -/ ring

def rho : H →ₗ[ℂ] H where
  toFun x := H.mk (fun r => r * x.v r) (by fun_prop)
  map_add' x y := by ext; simp; /-> r✝ : ℝ  ⊢ ↑r✝ * (x.v r✝ + y.v r✝) = ↑r✝ * x.v r✝ + ↑r✝ * y.v r✝ -/ ring
  map_smul' c x := by ext; simp; /-> r✝ : ℝ  ⊢ ↑r✝ * (c * x.v r✝) = c * (↑r✝ * x.v r✝) -/ ring
@[simp] lemma rho_v (x r) : (rho x).v r = r * x.v r := rfl
lemma rho_ee (n) : rho (ee n) = ee (n + 1) := by ext; simp; /-> r✝ : ℝ  ⊢ ↑r✝ * ↑r✝ ^ n = ↑r✝ ^ (n + 1) -/ ring
lemma rho_adj (x y : H) : ⟪x, rho y⟫_ℂ = ⟪rho x, y⟫_ℂ := by
  simp only [inner_def]; congr 1; ext r; simp only [rho_v, map_mul, Complex.conj_ofReal]; /-> r : ℝ  ⊢ (starRingEnd ℂ) (x.v r) * (↑r * y.v r) * ↑r = ↑r * (starRingEnd ℂ) (x.v r) * y.v r * ↑r -/ ring
lemma rho_norm (x : H) : ‖rho x‖ ≤ ‖x‖ := by
  rw [← one_mul ‖x‖]
  --> ⊢ ‖rho x‖ ≤ 1 * ‖x‖
  refine norm_le_mul zero_le_one fun r hr => ?_
  --> r : ℝ;  hr : r ∈ Set.Icc 0 1  ⊢ ‖(rho x).v r‖ ≤ 1 * ‖x.v r‖
  rw [rho_v, norm_mul]; gcongr; /-> ⊢ ‖↑r‖ ≤ 1 -/ simpa [abs_of_nonneg hr.1] using hr.2

/-- Multiplication by the laminar shear. -/
def GG (f : ℝ) : H →ₗ[ℂ] H := (2 * (1 - f) : ℂ) • rho + (4 * f : ℂ) • (rho ∘ₗ rho ∘ₗ rho)
lemma GG_apply (f x) : GG f x = (2 * (1 - f) : ℂ) • rho x + (4 * f : ℂ) • rho (rho (rho x)) := rfl
@[simp] lemma GG_v (f x r) : (GG f x).v r = ((2 * (1 - f) + 4 * f * r ^ 2) * r : ℝ) * x.v r := by
  simp [GG_apply]; /-> ⊢ 2 * (1 - ↑f) * (↑r * x.v r) + 4 * ↑f * (↑r * (↑r * (↑r * x.v r))) = (2 * (1 - ↑f) + 4 * ↑f * ↑r ^ 2) * ↑r * x.v r -/ ring
lemma GG_adj (f) (x y : H) : ⟪x, GG f y⟫_ℂ = ⟪GG f x, y⟫_ℂ := by
  simp only [inner_def]; congr 1; ext r; simp only [GG_v, map_mul, Complex.conj_ofReal]; /-> r : ℝ  ⊢ (starRingEnd ℂ) (x.v r) * (↑((2 * (1 - f) + 4 * f * r ^ 2) * r) * y.v r) * ↑r = ↑((2 * (1 - f) + 4 * f * r ^ 2) * r) * (starRingEnd ℂ) (x.v r) * y.v r * ↑r -/ ring
def gm (f : ℝ) : ℝ := max |2 * (1 - f)| |2 * (1 + f)|
lemma gm_nonneg (f) : 0 ≤ gm f := le_max_of_le_left (abs_nonneg _)
lemma GG_norm (f) (x : H) : ‖GG f x‖ ≤ gm f * ‖x‖ := by
  refine norm_le_mul (gm_nonneg f) fun r hr => ?_
  --> r : ℝ;  hr : r ∈ Set.Icc 0 1  ⊢ ‖((GG f) x).v r‖ ≤ gm f * ‖x.v r‖
  rw [GG_v, norm_mul, Complex.norm_real, Real.norm_eq_abs, abs_mul, abs_of_nonneg hr.1]
  --> ⊢ |2 * (1 - f) + 4 * f * r ^ 2| * r * ‖x.v r‖ ≤ gm f * ‖x.v r‖
  gcongr
  --> ⊢ |2 * (1 - f) + 4 * f * r ^ 2| * r ≤ gm f
  refine (mul_le_of_le_one_right (abs_nonneg _) hr.2).trans ?_
  --> ⊢ |2 * (1 - f) + 4 * f * r ^ 2| ≤ gm f
  have h1 := abs_le.1 (le_max_left _ _ : _ ≤ gm f)
  --> h1 : -max |2 * (1 - f)| |2 * (1 + f)| ≤ 2 * (1 - f) ∧ 2 * (1 - f) ≤ max |2 * (1 - f)| |2 * (1 + f)|
  have h2 := abs_le.1 (le_max_right _ _ : _ ≤ gm f)
  --> h2 : -max |2 * (1 - f)| |2 * (1 + f)| ≤ 2 * (1 + f) ∧ 2 * (1 + f) ≤ max |2 * (1 - f)| |2 * (1 + f)|
  have h3 : r ^ 2 ≤ 1 := pow_le_one₀ hr.1 hr.2
  have h4 := sq_nonneg r
  --> h4 : 0 ≤ r ^ 2
  rw [abs_le, gm]; /-> ⊢ -max |2 * (1 - f)| |2 * (1 + f)| ≤ 2 * (1 - f) + 4 * f * r ^ 2 ∧ 2 * (1 - f) + 4 * f * r ^ 2 ≤ max |2 * (1 - f)| |2 * (1 + f)| -/ constructor <;> nlinarith [h1.1, h1.2, h2.1, h2.2]

lemma dense (n : ℕ) : ∀ (a : H) (ε : ℝ), 0 < ε →
    ∃ (N : ℕ) (c : ℕ → ℂ), ‖a - ∑ l ∈ range N, c l • ee (n + 2 * l)‖ ≤ ε := by
  induction n with
  | zero =>
    --> ⊢ ∀ (a : H) (ε : ℝ), 0 < ε → ∃ N c, ‖a - ∑ l ∈ range N, c l • ee (0 + 2 * l)‖ ≤ ε
    intro a ε hε
    --> a : H;  ε : ℝ;  hε : 0 < ε
    obtain ⟨p, hp⟩ := exists_polynomial_near_of_continuousOn 0 1 (fun s => (a.v √s).re)
      (Continuous.continuousOn (by fun_prop)) (ε / 2) (by positivity)
    --> p : Polynomial ℝ;  hp : ∀ x ∈ Set.Icc 0 1, |Polynomial.eval x p - (a.v √x).re| < ε / 2
    obtain ⟨q, hq⟩ := exists_polynomial_near_of_continuousOn 0 1 (fun s => (a.v √s).im)
      (Continuous.continuousOn (by fun_prop)) (ε / 2) (by positivity)
    --> q : Polynomial ℝ;  hq : ∀ x ∈ Set.Icc 0 1, |Polynomial.eval x q - (a.v √x).im| < ε / 2
    refine ⟨p.natDegree + q.natDegree + 1, fun l => ⟨p.coeff l, q.coeff l⟩, norm_le_sup fun r hr => ?_⟩
    --> r : ℝ;  hr : r ∈ Set.Icc 0 1
    --> ⊢ ‖(a - ∑ l ∈ range (p.natDegree + q.natDegree + 1), (fun l => { re := p.coeff l, im := q.coeff l }) l • ee (0 + 2 * l)).v r‖ ≤ ε
    have hs : r ^ 2 ∈ Set.Icc (0:ℝ) 1 := ⟨sq_nonneg r, pow_le_one₀ hr.1 hr.2⟩
    have h1 := hp _ hs
    --> h1 : |Polynomial.eval (r ^ 2) p - (a.v √(r ^ 2)).re| < ε / 2
    have h2 := hq _ hs
    --> h2 : |Polynomial.eval (r ^ 2) q - (a.v √(r ^ 2)).im| < ε / 2
    rw [Polynomial.eval_eq_sum_range' (n := p.natDegree + q.natDegree + 1) (by omega),
      Real.sqrt_sq hr.1, abs_sub_comm] at h1 h2
    --> h1 : |(a.v r).re - ∑ i ∈ range (p.natDegree + q.natDegree + 1), p.coeff i * (r ^ 2) ^ i| < ε / 2
    --> h2 : |(a.v r).im - ∑ i ∈ range (p.natDegree + q.natDegree + 1), q.coeff i * (r ^ 2) ^ i| < ε / 2
    refine (Complex.norm_le_abs_re_add_abs_im _).trans ?_
    --> ⊢ |(… r).re| + |((a - ∑ l ∈ range (p.natDegree + q.natDegree + 1), (fun l => { re := p.coeff l, im := q.coeff l }) l • ee (0 + 2 * l)).v r).im| ≤ ε
    simp only [H.sub_v, H.sum_v, H.smul_v, ee_v, zero_add, pow_mul, ← Complex.ofReal_pow, Complex.sub_re,
      Complex.sub_im, Complex.re_sum, Complex.im_sum, Complex.re_mul_ofReal, Complex.im_mul_ofReal]
    --> ⊢ |(a.v r).re - ∑ x ∈ …, p.coeff x * (r ^ 2) ^ x| + |(a.v r).im - ∑ x ∈ …, q.coeff x * (r ^ 2) ^ x| ≤ ε
    linarith
  | succ n ih =>
    --> ih : ∀ (a : H) (ε : ℝ), 0 < ε → ∃ N c, ‖a - ∑ l ∈ range N, c l • ee (n + 2 * l)‖ ≤ ε
    --> ⊢ ∀ (a : H) (ε : ℝ), 0 < ε → ∃ N c, ‖a - ∑ l ∈ range N, c l • ee (n + 1 + 2 * l)‖ ≤ ε
    intro a ε hε
    --> a : H;  ε : ℝ;  hε : 0 < ε
    obtain ⟨M, hM⟩ := (isCompact_Icc (a := (0:ℝ)) (b := 1)).exists_bound_of_continuousOn a.cont.continuousOn
    --> M : ℝ;  hM : ∀ x ∈ Set.Icc 0 1, ‖a.v x‖ ≤ M
    obtain ⟨η, hη, hη2⟩ := exists_pos_mul_lt (a := (ε / 2) ^ 2) (by positivity) (M ^ 2)
    --> η : ℝ;  hη : 0 < η;  hη2 : M ^ 2 * η < (ε / 2) ^ 2
    let b : H := H.mk (fun r => (((|r| + η)⁻¹ : ℝ) : ℂ) * a.v r)
      ((Complex.continuous_ofReal.comp (Continuous.inv₀ (by fun_prop) fun r => by positivity)).mul a.cont)
    obtain ⟨N, c, h⟩ := ih b (ε / 2) (by positivity)
    --> N : ℕ;  c : ℕ → ℂ;  h : ‖b - ∑ l ∈ range N, c l • ee (n + 2 * l)‖ ≤ ε / 2
    refine ⟨N, c, ?_⟩
    --> ⊢ ‖a - ∑ l ∈ range N, c l • ee (n + 1 + 2 * l)‖ ≤ ε
    have h1 : ‖a - rho b‖ ≤ ε / 2 := by
      refine norm_le_pt (by positivity) fun r hr => ?_
      --> r : ℝ;  hr : r ∈ Set.Icc 0 1  ⊢ ‖(a - rho b).v r‖ ^ 2 * r ≤ (ε / 2) ^ 2
      have h0 := hr.1
      --> h0 : 0 ≤ r
      have : (a - rho b).v r = ((η / (r + η) : ℝ) : ℂ) * a.v r := by
        have : (r : ℂ) + η ≠ 0 := by norm_cast; /-> ⊢ ¬r + η = 0 -/ positivity
        simp [b, abs_of_nonneg h0]; field_simp; /-> ⊢ a.v r * (↑r + ↑η - ↑r) = a.v r * ↑η -/ ring
      rw [this, norm_mul, Complex.norm_real, mul_pow, Real.norm_eq_abs, sq_abs]
      --> ⊢ (η / (r + η)) ^ 2 * ‖a.v r‖ ^ 2 * r ≤ (ε / 2) ^ 2
      have h3 : (η / (r + η)) ^ 2 * r ≤ η := by
        field_simp; /-> ⊢ η * r ≤ (r + η) ^ 2 -/ nlinarith
      have := hM r hr
      --> this : ‖a.v r‖ ≤ M
      calc _ = ‖a.v r‖ ^ 2 * ((η / (r + η)) ^ 2 * r) := by ring
        _ ≤ M ^ 2 * η := by gcongr
        _ ≤ _ := hη2.le
    have h2 := (rho_norm _).trans h
    --> h2 : ‖rho (b - ∑ l ∈ range N, c l • ee (n + 2 * l))‖ ≤ ε / 2
    simp only [map_sub, map_sum, map_smul, rho_ee, add_right_comm n _ 1] at h2
    --> h2 : ‖rho b - ∑ x ∈ range N, c x • ee (n + 1 + 2 * x)‖ ≤ ε / 2
    linarith [norm_sub_le_norm_sub_add_norm_sub a (rho b) (∑ l ∈ range N, c l • ee (n + 1 + 2 * l))]

lemma norm_le_dual (n : ℕ) (a : H) (C : ℝ) (hC : 0 ≤ C)
    (h : ∀ (N : ℕ) (c : ℕ → ℂ), ‖⟪∑ l ∈ range N, c l • ee (n + 2 * l), a⟫_ℂ‖ ≤
      ‖∑ l ∈ range N, c l • ee (n + 2 * l)‖ * C) : ‖a‖ ≤ C := by
  have hc : IsClosed {q : H | ‖⟪q, a⟫_ℂ‖ ≤ ‖q‖ * C} := isClosed_le (by fun_prop) (by fun_prop)
  have : a ∈ closure {q : H | ‖⟪q, a⟫_ℂ‖ ≤ ‖q‖ * C} := by
    rw [Metric.mem_closure_iff]; intro ε hε
    --> ε : ℝ;  hε : ε > 0  ⊢ ∃ b ∈ {q | ‖⟪q, a⟫_ℂ‖ ≤ ‖q‖ * C}, dist a b < ε
    obtain ⟨N, c, h1⟩ := dense n a (ε / 2) (by positivity)
    --> N : ℕ;  c : ℕ → ℂ;  h1 : ‖a - ∑ l ∈ range N, c l • ee (n + 2 * l)‖ ≤ ε / 2
    exact ⟨_, h N c, by rw [dist_eq_norm]; /-> ⊢ ‖a - ∑ l ∈ range N, c l • ee (n + 2 * l)‖ < ε -/ linarith⟩
  rw [hc.closure_eq] at this
  --> this : a ∈ {q | ‖⟪q, a⟫_ℂ‖ ≤ ‖q‖ * C}
  have h2 : rp a a ≤ ‖a‖ * C := (Complex.re_le_norm _).trans this
  rw [rp_self] at h2
  --> h2 : ‖a‖ ^ 2 ≤ ‖a‖ * C
  by_contra! h3; /-> h3 : C < ‖a‖  ⊢ False -/ nlinarith

/-- Weakly, `A = a' - n a / r` and `a 1 = 0`. -/
def Der (n : ℕ) (a A : H) : Prop :=
  ∀ l : ℕ, ⟪ee (n + 1 + 2 * l), A⟫_ℂ = -2 * (n + l + 1) * ⟪ee (n + 2 * l), a⟫_ℂ
def nb (m : ℕ) : ℕ := if m = 0 then 1 else m - 1
/-- The profiles of `u_x + i u_y`, `u_x - i u_y`, `i u_z`, and then their derivatives. -/
abbrev Fld := Fin 6 → H
/-- The no-slip, divergence-free fields with azimuthal and axial wavenumbers `m` and `k`. -/
structure Adm (m : ℕ) (k : ℝ) (x : Fld) : Prop where
  a : Der (m + 1) (x 0) (x 3)
  b : Der (nb m) (x 1) (x 4)
  w : Der m (x 2) (x 5)
  d : ∀ l : ℕ, l * ⟪ee (m + 2 * l - 1), x 0⟫_ℂ + (m + l) * ⟪ee (m + 2 * l - 1), x 1⟫_ℂ
    = k * ⟪ee (m + 2 * l), x 2⟫_ℂ
def EE (x y : Fld) : ℝ := rp (x 3) (y 3) + rp (x 4) (y 4) + 2 * rp (x 5) (y 5)
def MM (x y : Fld) : ℝ := rp (x 0) (y 0) + rp (x 1) (y 1) + 2 * rp (x 2) (y 2)
def DD (k : ℝ) (x y : Fld) : ℝ := EE x y + k ^ 2 * MM x y
def PP (f : ℝ) (x y : Fld) : ℝ :=
  (rp (x 2) (Complex.I • GG f (y 0 + y 1)) + rp (y 2) (Complex.I • GG f (x 0 + x 1))) / 2
/-- No field with these wavenumbers gains energy. -/
def Stable (f R : ℝ) (m : ℕ) (k : ℝ) : Prop := ∀ x, Adm m k x → R * PP f x x ≤ DD k x x
/-- The same, on a subspace of codimension one. -/
def Gap (f R : ℝ) (m : ℕ) (k : ℝ) : Prop :=
  ∀ x, Adm m k x → ⟪ee m, x 2⟫_ℂ = 0 → R * PP f x x ≤ DD k x x
/-- There is an eigenfunction, up to a relative residual `ε`. -/
def Eig (f R : ℝ) (m : ℕ) (k ε : ℝ) : Prop :=
  ∃ v, Adm m k v ∧ 0 < ‖v‖ ∧ ∀ y, Adm m k y → |DD k v y - R * PP f v y| ≤ ε * (‖v‖ * ‖y‖)

lemma DD_nonneg (k x) : 0 ≤ DD k x x := by simp only [DD, EE, MM, rp_self]; /-> ⊢ 0 ≤ ‖x 3‖ ^ 2 + ‖x 4‖ ^ 2 + 2 * ‖x 5‖ ^ 2 + k ^ 2 * (‖x 0‖ ^ 2 + ‖x 1‖ ^ 2 + 2 * ‖x 2‖ ^ 2) -/ positivity

lemma Stable.mono {f R R' m k} (h : Stable f R m k) (h0 : 0 ≤ R') (h1 : R' ≤ R) : Stable f R' m k := by
  intro x hx
  --> x : Fld;  hx : Adm m k x  ⊢ R' * PP f x x ≤ DD k x x
  have := h x hx
  --> this : R * PP f x x ≤ DD k x x
  have := DD_nonneg k x
  --> this : 0 ≤ DD k x x
  rcases le_total 0 (PP f x x) with h | h <;> nlinarith

def cj (x : H) : H := H.mk (fun r => conj (x.v r)) (by fun_prop)
lemma cj_inner (x y : H) : ⟪cj x, cj y⟫_ℂ = conj ⟪x, y⟫_ℂ := by
  rw [inner_conj_symm]; simp only [inner_def]; congr 1; ext r; /-> r : ℝ  ⊢ (starRingEnd ℂ) ((cj x).v r) * (cj y).v r * ↑r = (starRingEnd ℂ) (y.v r) * x.v r * ↑r -/ simp [cj, mul_comm]
lemma cj_mom (n) (y : H) : ⟪ee n, cj y⟫_ℂ = conj ⟪ee n, y⟫_ℂ := by
  rw [← cj_inner]; congr 1; ext; /-> r✝ : ℝ  ⊢ (ee n).v r✝ = (cj (ee n)).v r✝ -/ simp [cj]
lemma cj_rp (x y : H) : rp (cj x) (cj y) = rp x y := by rw [rp, cj_inner, Complex.conj_re, rp]

lemma Stable.neg {f R m k} (h : Stable f R m (-k)) : Stable f R m k := by
  intro x hx
  --> x : Fld;  hx : Adm m k x  ⊢ R * PP f x x ≤ DD k x x
  have hn (a b : H) : rp (-a) (-b) = rp a b := by simp [rp]
  have := h ![cj (x 0), cj (x 1), -cj (x 2), cj (x 3), cj (x 4), -cj (x 5)]
    ⟨fun l => by simp [cj_mom, hx.a l, map_ofNat, -inner_conj_symm],
     fun l => by simp [cj_mom, hx.b l, map_ofNat, -inner_conj_symm],
     fun l => by simp [cj_mom, hx.w l, map_ofNat, -inner_conj_symm],
     fun l => by simpa [cj_mom, -inner_conj_symm] using congrArg conj (hx.d l)⟩
  --> this : R * PP f ![cj (x 0), cj (x 1), -cj (x 2), cj (x 3), cj (x 4), -cj (x 5)] ![cj (x 0), cj (x 1), -cj (x 2), cj (x 3), cj (x 4), -cj (x 5)] ≤ DD (-k) ![cj (x 0), cj (x 1), -cj (x 2), cj (x 3), cj (x 4), -cj (x 5)] ![cj (x 0), cj (x 1), -cj (x 2), cj (x 3), cj (x 4), -cj (x 5)]
  have e : Complex.I • GG f (cj (x 0) + cj (x 1)) = -cj (Complex.I • GG f (x 0 + x 1)) := by
    ext; simp [cj, map_ofNat]; /-> ⊢ Complex.I * ((2 * (1 - ↑f) + 4 * ↑f * ↑r✝ ^ 2) * ↑r✝ * (starRingEnd ℂ) ((x 0).v r✝)) + Complex.I * ((2 * (1 - ↑f) + 4 * ↑f * ↑r✝ ^ 2) * ↑r✝ * (starRingEnd ℂ) ((x 1).v r✝)) = Complex.I * ((2 * (1 - ↑f) + 4 * ↑f * ↑r✝ ^ 2) * ↑r✝ * (starRingEnd ℂ) ((x 1).v r✝)) + Complex.I * ((2 * (1 - ↑f) + 4 * ↑f * ↑r✝ ^ 2) * ↑r✝ * (starRingEnd ℂ) ((x 0).v r✝)) -/ ring
  simpa only [PP, DD, EE, MM, Matrix.cons_val, e, hn, cj_rp, neg_sq] using this

end Pipe
end

/-! ## Zernike polynomials, and lower bounds by finitely many of their coefficients -/
noncomputable section
namespace Pipe
open Finset ComplexConjugate
open scoped InnerProductSpace

def zc (n j l : ℕ) : ℝ := (-1) ^ (j + l) * (j.choose l : ℝ) * ((n + j + l).choose j : ℝ)
lemma zc_top (n j) : zc n j (j + 1) = 0 := by simp [zc]
lemma zc_lead (n j) : zc n j j ≠ 0 := by
  have := Nat.choose_pos (show j ≤ n + j + j by omega)
  --> this : 0 < (n + j + j).choose j
  simp [zc, this.ne']

lemma zc_r1 (n j l : ℕ) : zc n (j + 1) l * (j + 1 - l) = -zc n j l * (n + j + l + 1) := by
  have h1 : ((j + 1).choose l : ℝ) * (j + 1 - l) = j.choose l * (j + 1) := by
    rcases le_or_gt l (j + 1) with h | h
    --> h : l ≤ j + 1
    · have := congrArg (Nat.cast (R := ℝ)) (Nat.choose_mul_succ_eq j l)
      --> this : ↑(j.choose l * (j + 1)) = ↑((j + 1).choose l * (j + 1 - l))
      push_cast [Nat.cast_sub h] at this; /-> this : ↑(j.choose l) * (↑j + 1) = ↑((j + 1).choose l) * (↑j + 1 - ↑l) -/ exact this.symm
    --> h : j + 1 < l
    · simp [Nat.choose_eq_zero_of_lt h, Nat.choose_eq_zero_of_lt (show j < l by omega)]
  have h2 := congrArg (Nat.cast (R := ℝ)) (Nat.add_one_mul_choose_eq (n + j + l) j)
  --> h2 : ↑((n + j + l + 1) * (n + j + l).choose j) = ↑((n + j + l + 1).choose (j + 1) * (j + 1))
  push_cast at h2
  --> h2 : (↑n + ↑j + ↑l + 1) * ↑((n + j + l).choose j) = ↑((n + j + l + 1).choose (j + 1)) * (↑j + 1)
  simp only [zc, show n + (j + 1) + l = n + j + l + 1 by omega]
  --> ⊢ (-1) ^ (j + 1 + l) * ↑((j + 1).choose l) * ↑((n + j + l + 1).choose (j + 1)) * (↑j + 1 - ↑l) = -((-1) ^ (j + l) * ↑(j.choose l) * ↑((n + j + l).choose j)) * (↑n + ↑j + ↑l + 1)
  linear_combination (-(-1) ^ (j + l) * ((n + j + l + 1).choose (j + 1) : ℝ)) * h1 + (-1) ^ (j + l) * j.choose l * h2

lemma zc_r2 (n j l : ℕ) : zc (n + 1) j l * (n + l + 1) = zc n j l * (n + j + l + 1) := by
  have := congrArg (Nat.cast (R := ℝ)) (Nat.choose_mul_succ_eq (n + j + l) j)
  --> this : ↑((n + j + l).choose j * (n + j + l + 1)) = ↑((n + j + l + 1).choose j * (n + j + l + 1 - j))
  rw [show n + j + l + 1 - j = n + l + 1 by omega] at this
  --> this : ↑((n + j + l).choose j * (n + j + l + 1)) = ↑((n + j + l + 1).choose j * (n + l + 1))
  push_cast at this
  --> this : ↑((n + j + l).choose j) * (↑n + ↑j + ↑l + 1) = ↑((n + j + l + 1).choose j) * (↑n + ↑l + 1)
  simp only [zc, show n + 1 + j + l = n + j + l + 1 by omega]
  --> ⊢ (-1) ^ (j + l) * ↑(j.choose l) * ↑((n + j + l + 1).choose j) * (↑n + ↑l + 1) = (-1) ^ (j + l) * ↑(j.choose l) * ↑((n + j + l).choose j) * (↑n + ↑j + ↑l + 1)
  linear_combination (-(-1) ^ (j + l) * j.choose l) * this

lemma zc_sum (n j) : ∑ l ∈ range (j + 1), zc n j l = 1 := by
  have := congrFun (fwdDiff_iter_choose 0 j) (n + j)
  --> this : (fwdDiff 1)^[j] (fun x => ↑(x.choose (j + 0))) (n + j) = ↑((n + j).choose 0)
  rw [fwdDiff_iter_eq_sum_shift] at this
  --> this : ∑ k ∈ range (j + 1), ((-1) ^ (j - k) * ↑(j.choose k)) • ↑((n + j + k • 1).choose (j + 0)) = ↑((n + j).choose 0)
  have := congrArg (Int.cast (R := ℝ)) this
  --> this : ↑(∑ k ∈ range (j + 1), …) = ↑↑((n + j).choose 0)
  simp at this
  --> this : ∑ x ∈ range (j + 1), (-1) ^ (j - x) * ↑(j.choose x) * ↑((n + j + x).choose j) = 1
  refine Eq.trans (sum_congr rfl fun l hl => ?_) this
  --> l : ℕ;  hl : l ∈ range (j + 1)  ⊢ zc n j l = (-1) ^ (j - l) * ↑(j.choose l) * ↑((n + j + l).choose j)
  rw [zc, show j + l = j - l + 2 * l by have := mem_range.1 hl; omega, pow_add, pow_mul]; /-> ⊢ (-1) ^ (j - l) * ((-1) ^ 2) ^ l * ↑(j.choose l) * ↑((n + j + l).choose j) = … -/ simp

lemma zc_rec (n j t : ℕ) : (∑ l ∈ range (j + 1 + 1), zc n (j + 1) l / (n + t + l + 1)) * (n + t + j + 2)
    = (∑ l ∈ range (j + 1), zc n j l / (n + t + l + 1)) * (t - j) := by
  have : ∑ l ∈ range (j + 1 + 1), (zc n (j + 1) l / (n + t + l + 1) * (n + t + j + 2) - zc n (j + 1) l)
      = ∑ l ∈ range (j + 1 + 1), (zc n j l / (n + t + l + 1) * (t - j) - zc n j l) :=
    sum_congr rfl fun l _ => by field_simp; /-> l : ℕ;  x✝ : l ∈ range (j + 1 + 1)  ⊢ zc n (j + 1) l * (↑n + ↑t + ↑j + 2 - (↑n + ↑t + ↑l + 1)) = zc n j l * (↑t - ↑j - (↑n + ↑t + ↑l + 1)) -/ linear_combination zc_r1 n j l
  rw [sum_sub_distrib, zc_sum, sum_range_succ (fun l => zc n j l / _ * _ - _), sum_sub_distrib, zc_sum, zc_top] at this
  --> this : ∑ x ∈ range (j + 1 + 1), zc n (j + 1) x / (↑n + ↑t + ↑x + 1) * (↑n + ↑t + ↑j + 2) - 1 = ∑ x ∈ range (j + 1), zc n j x / (↑n + ↑t + ↑x + 1) * (↑t - ↑j) - 1 + (0 / (↑n + ↑t + ↑(j + 1) + 1) * (↑t - ↑j) - 0)
  rw [sum_mul, sum_mul]; /-> ⊢ ∑ i ∈ range (j + 1 + 1), zc n (j + 1) i / (↑n + ↑t + ↑i + 1) * (↑n + ↑t + ↑j + 2) = ∑ i ∈ range (j + 1), zc n j i / (↑n + ↑t + ↑i + 1) * (↑t - ↑j) -/ linear_combination this

lemma zc_orth (n j t : ℕ) (h : t < j) : ∑ l ∈ range (j + 1), zc n j l / (n + t + l + 1) = 0 := by
  induction j with
  --> h : t < 0  ⊢ ∑ l ∈ range (0 + 1), zc n 0 l / (↑n + ↑t + ↑l + 1) = 0
  | zero => omega
  | succ j ih =>
    --> ih : t < j → ∑ l ∈ range (j + 1), zc n j l / (↑n + ↑t + ↑l + 1) = 0;  h : t < j + 1
    --> ⊢ ∑ l ∈ range (j + 1 + 1), zc n (j + 1) l / (↑n + ↑t + ↑l + 1) = 0
    apply mul_right_cancel₀ (b := (n + t + j + 2 : ℝ)) (by positivity)
    --> ⊢ (∑ l ∈ range (j + 1 + 1), zc n (j + 1) l / (↑n + ↑t + ↑l + 1)) * (↑n + ↑t + ↑j + 2) = 0 * (↑n + ↑t + ↑j + 2)
    rw [zc_rec]
    --> ⊢ (∑ l ∈ range (j + 1), zc n j l / (↑n + ↑t + ↑l + 1)) * (↑t - ↑j) = 0 * (↑n + ↑t + ↑j + 2)
    rcases Nat.lt_succ_iff_lt_or_eq.1 h with h | h
    --> h : t < j
    · simp [ih h]
    --> h : t = j
    · simp [h]

lemma zc_norm (n j : ℕ) : zc n j j * (∑ l ∈ range (j + 1), zc n j l / (n + j + l + 1)) * (n + 2 * j + 1) = 1 := by
  have h1 : ∑ t ∈ range (j + 1), zc n j t * (∑ l ∈ range (j + 1), zc n j l / (n + t + l + 1)) * (n + 2 * t + 1)
      = zc n j j * (∑ l ∈ range (j + 1), zc n j l / (n + j + l + 1)) * (n + 2 * j + 1) := by
    rw [sum_range_succ, sum_eq_zero fun t ht => by rw [zc_orth n j t (mem_range.1 ht)]; simp, zero_add]
  rw [← h1]
  --> ⊢ ∑ t ∈ range (j + 1), (zc n j t * ∑ l ∈ range (j + 1), zc n j l / (↑n + ↑t + ↑l + 1)) * (↑n + 2 * ↑t + 1) = 1
  simp only [mul_sum, sum_mul]
  --> ⊢ ∑ x ∈ range (j + 1), ∑ i ∈ range (j + 1), zc n j x * (zc n j i / (↑n + ↑x + ↑i + 1)) * (↑n + 2 * ↑x + 1) = 1
  have h2 : ∑ t ∈ range (j + 1), ∑ l ∈ range (j + 1), (zc n j t * (zc n j l / (n + t + l + 1)) * (n + 2 * t + 1)
      + zc n j l * (zc n j t / (n + l + t + 1)) * (n + 2 * l + 1))
      = ∑ t ∈ range (j + 1), ∑ l ∈ range (j + 1), 2 * zc n j t * zc n j l :=
    sum_congr rfl fun t _ => sum_congr rfl fun l _ => by field_simp; /-> t : ℕ;  x✝¹ : t ∈ range (j + 1);  l : ℕ;  x✝ : l ∈ range (j + 1)  ⊢ zc n j t * zc n j l * ((↑n + ↑t * 2 + 1) * (↑n + ↑l + ↑t + 1) + (↑n + ↑t + ↑l + 1) * (↑n + ↑l * 2 + 1)) = zc n j t * zc n j l * (↑n + ↑t + ↑l + 1) * 2 * (↑n + ↑l + ↑t + 1) -/ ring
  simp only [sum_add_distrib, ← mul_sum, zc_sum, mul_one] at h2
  --> h2 : ∑ x ∈ range (j + 1), ∑ x_1 ∈ range (j + 1), zc n j x * (zc n j x_1 / (↑n + ↑x + ↑x_1 + 1)) * (↑n + 2 * ↑x + 1) + ∑ x ∈ range (j + 1), ∑ x_1 ∈ range (j + 1), zc n j x_1 * (zc n j x / (↑n + ↑x_1 + ↑x + 1)) * (↑n + 2 * ↑x_1 + 1) = 2
  nth_rewrite 2 [sum_comm] at h2
  --> h2 : … + ∑ y ∈ range (j + 1), ∑ x ∈ range (j + 1), zc n j y * (zc n j x / (↑n + ↑y + ↑x + 1)) * (↑n + 2 * ↑y + 1) = 2
  linarith

def Z (n j : ℕ) : H := ∑ l ∈ range (j + 1), (zc n j l : ℂ) • ee (n + 2 * l)
def mom (n j p : ℕ) : ℝ := ∑ l ∈ range (j + 1), zc n j l / (p + n + 2 * l + 2)

lemma Z_inner (n j) (x : H) : ⟪Z n j, x⟫_ℂ = ∑ l ∈ range (j + 1), zc n j l * ⟪ee (n + 2 * l), x⟫_ℂ := by
  simp only [Z, sum_inner, inner_smul_left, Complex.conj_ofReal]
lemma ee_Z (n j p) : ⟪ee p, Z n j⟫_ℂ = mom n j p := by
  simp only [Z, inner_sum, inner_smul_right, ee_inner, mom]; push_cast
  --> ⊢ ∑ x ∈ range (j + 1), ↑(zc n j x) * (1 / (↑p + (↑n + 2 * ↑x) + 2)) = ∑ x ∈ range (j + 1), ↑(zc n j x) / (↑p + ↑n + 2 * ↑x + 2)
  exact sum_congr rfl fun l _ => by ring
lemma mom_eq (n j t : ℕ) : mom n j (n + 2 * t) = (∑ l ∈ range (j + 1), zc n j l / (n + t + l + 1)) / 2 := by
  rw [mom, sum_div]; /-> ⊢ ∑ l ∈ range (j + 1), zc n j l / (↑(n + 2 * t) + ↑n + 2 * ↑l + 2) = ∑ i ∈ range (j + 1), zc n j i / (↑n + ↑t + ↑i + 1) / 2 -/ exact sum_congr rfl fun l _ => by rw [div_div]; push_cast; congr 1; /-> l : ℕ;  x✝ : l ∈ range (j + 1)  ⊢ ↑n + 2 * ↑t + ↑n + 2 * ↑l + 2 = (↑n + ↑t + ↑l + 1) * 2 -/ ring

lemma Z_Z (n i j : ℕ) : ⟪Z n i, Z n j⟫_ℂ = if i = j then ((1 / (2 * (n + 2 * j + 1)) : ℝ) : ℂ) else 0 := by
  have h (i j) (h : i < j) : ⟪Z n i, Z n j⟫_ℂ = 0 := by
    rw [Z_inner]; refine sum_eq_zero fun l hl => ?_
    --> l : ℕ;  hl : l ∈ range (i + 1)  ⊢ ↑(zc n i l) * ⟪ee (n + 2 * l), Z n j⟫_ℂ = 0
    rw [ee_Z, mom_eq, zc_orth _ _ _ (by have := mem_range.1 hl; omega)]; /-> ⊢ ↑(zc n i l) * ↑(0 / 2) = 0 -/ simp
  rcases lt_trichotomy i j with h1 | rfl | h1
  --> h1 : i < j
  · rw [h _ _ h1, if_neg h1.ne]
  --> ⊢ ⟪Z n i, Z n i⟫_ℂ = if i = i then ↑(1 / (2 * (↑n + 2 * ↑i + 1))) else 0
  · rw [if_pos rfl, Z_inner, sum_range_succ, sum_eq_zero fun l hl => by
      --> l : ℕ;  hl : l ∈ range i  ⊢ ↑(zc n i l) * ⟪ee (n + 2 * l), Z n i⟫_ℂ = 0
      rw [ee_Z, mom_eq, zc_orth _ _ _ (mem_range.1 hl)]; simp, zero_add, ee_Z, mom_eq, ← Complex.ofReal_mul]
    --> ⊢ ↑(zc n i i * ((∑ l ∈ range (i + 1), zc n i l / (↑n + ↑i + ↑l + 1)) / 2)) = ↑(1 / (2 * (↑n + 2 * ↑i + 1)))
    congr 1; rw [eq_div_iff (by positivity)]; /-> ⊢ zc n i i * ((∑ l ∈ range (i + 1), zc n i l / (↑n + ↑i + ↑l + 1)) / 2) * (2 * (↑n + 2 * ↑i + 1)) = 1 -/ linear_combination zc_norm n i
  --> h1 : j < i
  · rw [← inner_conj_symm, h _ _ h1, if_neg h1.ne', map_zero]

def cf (n : ℕ) (a : H) (j : ℕ) : ℂ := (2 * (n + 2 * j + 1) : ℝ) * ⟪Z n j, a⟫_ℂ
def Pr (n N : ℕ) (a : H) : H := ∑ j ∈ range N, cf n a j • Z n j

lemma Z_Pr {n N j} (a : H) (h : j < N) : ⟪Z n j, a - Pr n N a⟫_ℂ = 0 := by
  have : ((2 * (n + 2 * j + 1) : ℝ) : ℂ) ≠ 0 := Complex.ofReal_ne_zero.2 (by positivity)
  simp only [inner_sub_right, Pr, inner_sum, inner_smul_right, Z_Z, mul_ite, mul_zero, sum_ite_eq, mem_range, h,
    if_true, cf, Complex.ofReal_div, Complex.ofReal_one]
  --> ⊢ ⟪Z n j, a⟫_ℂ - ↑(2 * (↑n + 2 * ↑j + 1)) * ⟪Z n j, a⟫_ℂ * (1 / ↑(2 * (↑n + 2 * ↑j + 1))) = 0
  field_simp; /-> ⊢ ⟪Z n j, a⟫_ℂ * (1 - 1) = 0 -/ ring

lemma ee_Pr {n N} (a : H) (t) (h : t < N) : ⟪ee (n + 2 * t), a - Pr n N a⟫_ℂ = 0 := by
  induction t using Nat.strong_induction_on with
  | _ t ih =>
    --> ih : ∀ m < t, m < N → ⟪ee (n + 2 * m), a - Pr n N a⟫_ℂ = 0
    have := Z_Pr (n := n) a h
    --> this : ⟪Z n t, a - Pr n N a⟫_ℂ = 0
    rw [Z_inner, sum_range_succ, sum_eq_zero fun l hl => by
      --> this : ∑ x ∈ range t, ↑(zc n t x) * ⟪ee (n + 2 * x), a - Pr n N a⟫_ℂ + ↑(zc n t t) * ⟪ee (n + 2 * t), a - Pr n N a⟫_ℂ = 0
      --> l : ℕ;  hl : l ∈ range t  ⊢ ↑(zc n t l) * ⟪ee (n + 2 * l), a - Pr n N a⟫_ℂ = 0
      rw [ih l (mem_range.1 hl) ((mem_range.1 hl).trans h), mul_zero]] at this
    --> this : 0 + ↑(zc n t t) * ⟪ee (n + 2 * t), a - Pr n N a⟫_ℂ = 0
    simpa [zc_lead] using this

lemma ee_mom {n N p} (a : H) (t) (h : t < N) (hp : p = n + 2 * t) :
    ⟪ee p, a⟫_ℂ = ∑ j ∈ range N, mom n j p * cf n a j := by
  have := ee_Pr (n := n) a t h
  --> this : ⟪ee (n + 2 * t), a - Pr n N a⟫_ℂ = 0
  rw [inner_sub_right, sub_eq_zero, ← hp] at this
  --> this : ⟪ee p, a⟫_ℂ = ⟪ee p, Pr n N a⟫_ℂ
  simp only [this, Pr, inner_sum, inner_smul_right, ee_Z, mul_comm]

lemma tail_norm (n N) (a : H) :
    ‖a - Pr n N a‖ ^ 2 = ‖a‖ ^ 2 - ∑ j ∈ range N, ‖cf n a j‖ ^ 2 / (2 * (n + 2 * j + 1)) := by
  have h1 : rp (Pr n N a) (a - Pr n N a) = 0 := by
    rw [rp]; nth_rewrite 1 [Pr]
    --> ⊢ (⟪∑ j ∈ range N, cf n a j • Z n j, a - Pr n N a⟫_ℂ).re = 0
    rw [sum_inner, sum_eq_zero fun j hj => by rw [inner_smul_left, Z_Pr a (mem_range.1 hj), mul_zero]]; /-> ⊢ Complex.re 0 = 0 -/ rfl
  have h2 : rp (Pr n N a) a = ∑ j ∈ range N, ‖cf n a j‖ ^ 2 / (2 * (n + 2 * j + 1)) := by
    rw [rp, Pr, sum_inner, Complex.re_sum]
    --> ⊢ ∑ i ∈ range N, (⟪cf n a i • Z n i, a⟫_ℂ).re = ∑ j ∈ range N, ‖cf n a j‖ ^ 2 / (2 * (↑n + 2 * ↑j + 1))
    refine sum_congr rfl fun j _ => ?_
    --> j : ℕ;  x✝ : j ∈ range N  ⊢ (⟪cf n a j • Z n j, a⟫_ℂ).re = ‖cf n a j‖ ^ 2 / (2 * (↑n + 2 * ↑j + 1))
    rw [inner_smul_left, cf, Complex.sq_norm, Complex.normSq_apply]
    --> ⊢ ((starRingEnd ℂ) (↑(2 * (↑n + 2 * ↑j + 1)) * ⟪Z n j, a⟫_ℂ) * ⟪Z n j, a⟫_ℂ).re = ((↑(2 * (↑n + 2 * ↑j + 1)) * ⟪Z n j, a⟫_ℂ).re * (↑(2 * (↑n + 2 * ↑j + 1)) * ⟪Z n j, a⟫_ℂ).re + (↑(2 * (↑n + 2 * ↑j + 1)) * ⟪Z n j, a⟫_ℂ).im * (↑(2 * (↑n + 2 * ↑j + 1)) * ⟪Z n j, a⟫_ℂ).im) / (2 * (↑n + 2 * ↑j + 1))
    generalize ⟪Z n j, a⟫_ℂ = z
    --> z : ℂ
    --> ⊢ ((starRingEnd ℂ) (↑(2 * (↑n + 2 * ↑j + 1)) * z) * z).re = ((↑(2 * (↑n + 2 * ↑j + 1)) * z).re * (↑(2 * (↑n + 2 * ↑j + 1)) * z).re + (↑(2 * (↑n + 2 * ↑j + 1)) * z).im * (↑(2 * (↑n + 2 * ↑j + 1)) * z).im) / (2 * (↑n + 2 * ↑j + 1))
    simp; /-> ⊢ 2 * (↑n + 2 * ↑j + 1) * z.re * z.re + 2 * (↑n + 2 * ↑j + 1) * z.im * z.im = (2 * (↑n + 2 * ↑j + 1) * z.re * (2 * (↑n + 2 * ↑j + 1) * z.re) + 2 * (↑n + 2 * ↑j + 1) * z.im * (2 * (↑n + 2 * ↑j + 1) * z.im)) / (2 * (↑n + 2 * ↑j + 1)) -/ field_simp
  rw [← rp_self, rp_sub_l, h1, rp_sub_r, rp_comm a (Pr _ _ _), h2, rp_self, sub_zero]

lemma tail_small (n N) (a : H) (ε : ℝ) (hε : 0 < ε) : ∃ M, N ≤ M ∧ ‖a - Pr n M a‖ ≤ ε := by
  obtain ⟨M, c, h⟩ := dense n a ε hε
  --> M : ℕ;  c : ℕ → ℂ;  h : ‖a - ∑ l ∈ range M, c l • ee (n + 2 * l)‖ ≤ ε
  refine ⟨N + M, by omega, ?_⟩
  --> ⊢ ‖a - Pr n (N + M) a‖ ≤ ε
  set t := a - Pr n (N + M) a with ht
  --> ⊢ ‖t‖ ≤ ε
  have h1 : rp (Pr n (N + M) a) t = 0 := by
    rw [rp, Pr, sum_inner, sum_eq_zero fun j hj => by rw [inner_smul_left, Z_Pr a (mem_range.1 hj), mul_zero]]; rfl
  have h2 : rp (∑ l ∈ range M, c l • ee (n + 2 * l)) t = 0 := by
    rw [rp, sum_inner, sum_eq_zero fun j hj => by
      --> j : ℕ;  hj : j ∈ range M  ⊢ ⟪c j • ee (n + 2 * j), t⟫_ℂ = 0
      rw [inner_smul_left, ee_Pr a j (by have := mem_range.1 hj; omega), mul_zero]]; rfl
  have h3 := (le_abs_self _).trans (rp_bd h (le_refl ‖t‖))
  --> h3 : rp (a - ∑ l ∈ range M, c l • ee (n + 2 * l)) t ≤ ε * ‖t‖
  have h4 : rp (a - Pr n (N + M) a) t = ‖t‖ ^ 2 := rp_self t
  rw [rp_sub_l] at h3 h4
  --> h3 : rp a t - rp (∑ l ∈ range M, c l • ee (n + 2 * l)) t ≤ ε * ‖t‖
  --> h4 : rp a t - rp (Pr n (N + M) a) t = ‖t‖ ^ 2
  by_contra! h5; /-> h5 : ε < ‖t‖  ⊢ False -/ nlinarith

lemma Der.coef {n a A} (h : Der n a A) (j) : ⟪Z (n + 1) j, A⟫_ℂ = -∑ i ∈ range (j + 1), cf n a i := by
  induction j with
  --> ⊢ ⟪Z (n + 1) 0, A⟫_ℂ = -∑ i ∈ range (0 + 1), cf n a i
  | zero => have := h 0; simp at this; /-> this : ⟪ee (n + 1), A⟫_ℂ = -(2 * (↑n + 1) * ⟪ee n, a⟫_ℂ) -/ simp [Z_inner, cf, zc, this]
  | succ j ih =>
    --> ih : ⟪Z (n + 1) j, A⟫_ℂ = -∑ i ∈ range (j + 1), cf n a i
    --> ⊢ ⟪Z (n + 1) (j + 1), A⟫_ℂ = -∑ i ∈ range (j + 1 + 1), cf n a i
    rw [sum_range_succ, neg_add, ← ih, cf, Z_inner, Z_inner, Z_inner]
    --> ⊢ ∑ l ∈ range (j + 1 + 1), ↑(zc (n + 1) (j + 1) l) * ⟪ee (n + 1 + 2 * l), A⟫_ℂ = ∑ l ∈ range (j + 1), ↑(zc (n + 1) j l) * ⟪ee (n + 1 + 2 * l), A⟫_ℂ + -(↑(2 * (↑n + 2 * ↑(j + 1) + 1)) * ∑ l ∈ range (j + 1 + 1), ↑(zc n (j + 1) l) * ⟪ee (n + 2 * l), a⟫_ℂ)
    have : ∑ l ∈ range (j + 1), zc (n + 1) j l * ⟪ee (n + 1 + 2 * l), A⟫_ℂ
      = ∑ l ∈ range (j + 1 + 1), zc (n + 1) j l * ⟪ee (n + 1 + 2 * l), A⟫_ℂ := by
      rw [sum_range_succ _ (j + 1), zc_top]; /-> ⊢ … = ∑ x ∈ range (j + 1), ↑(zc (n + 1) j x) * ⟪ee (n + 1 + 2 * x), A⟫_ℂ + ↑0 * ⟪ee (n + 1 + 2 * (j + 1)), A⟫_ℂ -/ simp
    rw [this, mul_sum, ← sub_eq_add_neg, ← sum_sub_distrib]
    --> ⊢ … = ∑ x ∈ range (j + 1 + 1), (↑(zc (n + 1) j x) * ⟪ee (n + 1 + 2 * x), A⟫_ℂ - ↑(2 * (↑n + 2 * ↑(j + 1) + 1)) * (↑(zc n (j + 1) x) * ⟪ee (n + 2 * x), a⟫_ℂ))
    refine sum_congr rfl fun l _ => ?_
    --> l : ℕ;  x✝ : l ∈ range (j + 1 + 1)
    --> ⊢ … = ↑(zc (n + 1) j l) * ⟪ee (n + 1 + 2 * l), A⟫_ℂ - ↑(2 * (↑n + 2 * ↑(j + 1) + 1)) * (↑(zc n (j + 1) l) * ⟪ee (n + 2 * l), a⟫_ℂ)
    have h1 := congrArg Complex.ofReal (zc_r1 n j l)
    --> h1 : ↑(zc n (j + 1) l * (↑j + 1 - ↑l)) = ↑(-zc n j l * (↑n + ↑j + ↑l + 1))
    have h2 := congrArg Complex.ofReal (zc_r2 n j l)
    --> h2 : ↑(zc (n + 1) j l * (↑n + ↑l + 1)) = ↑(zc n j l * (↑n + ↑j + ↑l + 1))
    have h3 := congrArg Complex.ofReal (zc_r2 n (j + 1) l)
    --> h3 : ↑(zc (n + 1) (j + 1) l * (↑n + ↑l + 1)) = ↑(zc n (j + 1) l * (↑n + ↑(j + 1) + ↑l + 1))
    rw [h l]; push_cast at *
    --> h1 : ↑(zc n (j + 1) l) * (↑j + 1 - ↑l) = -↑(zc n j l) * (↑n + ↑j + ↑l + 1)
    --> h2 : ↑(zc (n + 1) j l) * (↑n + ↑l + 1) = ↑(zc n j l) * (↑n + ↑j + ↑l + 1)
    --> h3 : ↑(zc (n + 1) (j + 1) l) * (↑n + ↑l + 1) = ↑(zc n (j + 1) l) * (↑n + (↑j + 1) + ↑l + 1)
    --> ⊢ ↑(zc (n + 1) (j + 1) l) * (-2 * (↑n + ↑l + 1) * ⟪ee (n + 2 * l), a⟫_ℂ) = ↑(zc (n + 1) j l) * (-2 * (↑n + ↑l + 1) * ⟪ee (n + 2 * l), a⟫_ℂ) - 2 * (↑n + 2 * (↑j + 1) + 1) * …
    linear_combination 2 * ⟪ee (n + 2 * l), a⟫_ℂ * (h1 + h2 - h3)

/-- The dissipation controls the whole infinite tail. -/
lemma Der.tail {n a A} (h : Der n a A) (N : ℕ) (C : ℝ) (h0 : 0 ≤ C) (hC : C ≤ (n + 2 * N + 1) ^ 2) :
    ∑ t ∈ range N, 2 * (n + 2 * t + 2) * ‖∑ i ∈ range (t + 1), cf n a i‖ ^ 2
      - (n + 2 * N + 1) * ‖∑ i ∈ range N, cf n a i‖ ^ 2 + C * ‖a - Pr n N a‖ ^ 2 ≤ ‖A‖ ^ 2 := by
  let F (N : ℕ) : ℝ := ∑ t ∈ range N, 2 * (n + 2 * t + 2) * ‖∑ i ∈ range (t + 1), cf n a i‖ ^ 2
      - (n + 2 * N + 1) * ‖∑ i ∈ range N, cf n a i‖ ^ 2 + C * ‖a - Pr n N a‖ ^ 2
  have mono (M) (hM : N ≤ M) : F N ≤ F M := by
    induction M, hM using Nat.le_induction with
    --> ⊢ F N ≤ F N
    | base => rfl
    | succ M hM ih =>
      --> ih : F N ≤ F M  ⊢ F N ≤ F (M + 1)
      refine ih.trans ?_
      --> ⊢ F M ≤ F (M + 1)
      simp only [F, tail_norm, sum_range_succ _ M]
      generalize ∑ i ∈ range M, cf n a i = g
      --> g : ℂ  ⊢ (long)
      generalize cf n a M = x
      --> x : ℂ  ⊢ (long)
      have h1 : ‖x‖ ≤ ‖g + x‖ + ‖g‖ := by simpa using norm_sub_le (g + x) g
      have h2 : ‖x‖ ^ 2 ≤ 2 * (‖g + x‖ ^ 2 + ‖g‖ ^ 2) := by nlinarith [norm_nonneg x, sq_nonneg (‖g + x‖ - ‖g‖)]
      have h3 : C ≤ (n + 2 * M + 1) ^ 2 := hC.trans (by gcongr)
      have : C * (‖x‖ ^ 2 / (2 * (n + 2 * M + 1))) ≤ (n + 2 * M + 1) * (‖g + x‖ ^ 2 + ‖g‖ ^ 2) :=
        calc _ ≤ (n + 2 * M + 1) ^ 2 * (2 * (‖g + x‖ ^ 2 + ‖g‖ ^ 2) / (2 * (n + 2 * M + 1))) := by gcongr
          _ = _ := by field_simp
      push_cast; linarith
  refine le_of_forall_pos_le_add fun ε hε => ?_
  --> ε : ℝ;  hε : 0 < ε  ⊢ … ≤ ‖A‖ ^ 2 + ε
  obtain ⟨η, hη, hη2⟩ := exists_pos_mul_lt hε C
  --> η : ℝ;  hη : 0 < η;  hη2 : C * η < ε
  obtain ⟨M, hM, h1⟩ := tail_small n N a √η (by positivity)
  --> M : ℕ;  hM : N ≤ M;  h1 : ‖a - Pr n M a‖ ≤ √η
  refine (mono M hM).trans ?_
  --> ⊢ F M ≤ ‖A‖ ^ 2 + ε
  have h2 := tail_norm (n + 1) M A
  --> h2 : ‖A - Pr (n + 1) M A‖ ^ 2 = ‖A‖ ^ 2 - ∑ j ∈ range M, ‖cf (n + 1) A j‖ ^ 2 / (2 * (↑(n + 1) + 2 * ↑j + 1))
  have h3 : ∑ j ∈ range M, ‖cf (n + 1) A j‖ ^ 2 / (2 * ((n + 1 : ℕ) + 2 * j + 1))
      = ∑ t ∈ range M, 2 * (n + 2 * t + 2) * ‖∑ i ∈ range (t + 1), cf n a i‖ ^ 2 := sum_congr rfl fun t _ => by
    --> t : ℕ;  x✝ : t ∈ range M
    --> ⊢ ‖cf (n + 1) A t‖ ^ 2 / (2 * (↑(n + 1) + 2 * ↑t + 1)) = 2 * (↑n + 2 * ↑t + 2) * ‖∑ i ∈ range (t + 1), cf n a i‖ ^ 2
    rw [cf, h.coef, norm_mul, norm_neg, Complex.norm_real, mul_pow, Real.norm_eq_abs, sq_abs]
    --> ⊢ (2 * (↑(n + 1) + 2 * ↑t + 1)) ^ 2 * ‖∑ i ∈ range (t + 1), cf n a i‖ ^ 2 / (2 * (↑(n + 1) + 2 * ↑t + 1)) = …
    push_cast; field_simp; /-> ⊢ (↑n + 1 + 2 * ↑t + 1) * ‖∑ i ∈ range (t + 1), cf n a i‖ ^ 2 = ‖∑ i ∈ range (t + 1), cf n a i‖ ^ 2 * (↑n + 2 * ↑t + 2) -/ ring
  have h4 : C * ‖a - Pr n M a‖ ^ 2 ≤ C * η := by gcongr; /-> ⊢ ‖a - Pr n M a‖ ^ 2 ≤ η -/ exact (Real.le_sqrt (norm_nonneg _) hη.le).1 h1
  have h5 : 0 ≤ (n + 2 * M + 1) * ‖∑ i ∈ range M, cf n a i‖ ^ 2 := by positivity
  simp only [F]; /-> ⊢ ∑ t ∈ range M, 2 * (↑n + 2 * ↑t + 2) * ‖∑ i ∈ range (t + 1), cf n a i‖ ^ 2 - (↑n + 2 * ↑M + 1) * ‖∑ i ∈ range M, cf n a i‖ ^ 2 + C * ‖a - Pr n M a‖ ^ 2 ≤ ‖A‖ ^ 2 + ε -/ linarith [sq_nonneg ‖A - Pr (n + 1) M A‖]

lemma Der.poincare {n a A} (h : Der n a A) : ‖a‖ ^ 2 ≤ ‖A‖ ^ 2 := by
  simpa [Pr] using h.tail 0 1 zero_le_one (one_le_pow₀ (by simp))

lemma Adm.norm_le {m k x} (h : Adm m k x) : ‖x‖ ^ 2 ≤ DD k x x := by
  rw [← Real.le_sqrt (norm_nonneg _) (DD_nonneg _ _), pi_norm_le_iff_of_nonneg (Real.sqrt_nonneg _)]
  --> ⊢ ∀ (i : Fin 6), ‖x i‖ ≤ √(DD k x x)
  intro i
  --> i : Fin 6
  apply Real.le_sqrt_of_sq_le
  --> ⊢ ‖x i‖ ^ 2 ≤ DD k x x
  have h0 : 0 ≤ k ^ 2 * MM x x := by simp only [MM, rp_self]; /-> ⊢ 0 ≤ k ^ 2 * (‖x 0‖ ^ 2 + ‖x 1‖ ^ 2 + 2 * ‖x 2‖ ^ 2) -/ positivity
  have := h.a.poincare; have := h.b.poincare; have := h.w.poincare
  --> this✝¹ : ‖x 0‖ ^ 2 ≤ ‖x 3‖ ^ 2;  this✝ : ‖x 1‖ ^ 2 ≤ ‖x 4‖ ^ 2;  this : ‖x 2‖ ^ 2 ≤ ‖x 5‖ ^ 2
  simp only [DD, EE, rp_self]
  --> ⊢ ‖x i‖ ^ 2 ≤ ‖x 3‖ ^ 2 + ‖x 4‖ ^ 2 + 2 * ‖x 5‖ ^ 2 + k ^ 2 * MM x x
  fin_cases i <;> simp <;> linarith [sq_nonneg ‖x 3‖, sq_nonneg ‖x 4‖, sq_nonneg ‖x 5‖]

def stiff (n N i j : ℕ) : ℝ :=
  (∑ t ∈ range N, if i ≤ t ∧ j ≤ t then (2 * (n + 2 * t + 2) : ℝ) else 0) - (n + 2 * N + 1)
def SS (n N : ℕ) (κ C : ℝ) (i j : ℕ) : ℝ :=
  stiff n N i j + if i = j then (κ - if i + 2 < N then 0 else C) / (2 * (n + 2 * i + 1)) else 0

lemma re_self (z : ℂ) : (conj z * z).re = ‖z‖ ^ 2 := by rw [Complex.conj_mul']; norm_cast
lemma sq_sum (N) (x : ℕ → ℂ) : ‖∑ i ∈ range N, x i‖ ^ 2 = ∑ i ∈ range N, ∑ j ∈ range N, (conj (x i) * x j).re := by
  simp only [← re_self, map_sum, sum_mul_sum, Complex.re_sum]

lemma Der.lower {n a A} (h : Der n a A) (L : ℕ) (C κ k : ℝ) (h0 : 0 ≤ C) (hC : C ≤ (n + 2 * (L + 2 : ℕ) + 1) ^ 2)
    (hk : κ ≤ k ^ 2) :
    ∑ i ∈ range (L + 2), ∑ j ∈ range (L + 2), SS n (L + 2) κ C i j * (conj (cf n a i) * cf n a j).re
      ≤ ‖A‖ ^ 2 + k ^ 2 * ‖a‖ ^ 2 - C * ‖a - Pr n L a‖ ^ 2 := by
  have h1 := h.tail (L + 2) C h0 hC
  --> h1 : ∑ t ∈ range (L + 2), 2 * (↑n + 2 * ↑t + 2) * ‖∑ i ∈ range (t + 1), cf n a i‖ ^ 2 - (↑n + 2 * ↑(L + 2) + 1) * ‖∑ i ∈ range (L + 2), cf n a i‖ ^ 2 + C * ‖a - Pr n (L + 2) a‖ ^ 2 ≤ ‖A‖ ^ 2
  have h2 := tail_norm n (L + 2) a
  --> h2 : ‖a - Pr n (L + 2) a‖ ^ 2 = ‖a‖ ^ 2 - ∑ j ∈ range (L + 2), ‖cf n a j‖ ^ 2 / (2 * (↑n + 2 * ↑j + 1))
  have h3 := tail_norm n L a
  --> h3 : ‖a - Pr n L a‖ ^ 2 = ‖a‖ ^ 2 - ∑ j ∈ range L, ‖cf n a j‖ ^ 2 / (2 * (↑n + 2 * ↑j + 1))
  generalize cf n a = x at *
  --> x : ℕ → ℂ
  --> h1 : ∑ t ∈ range (L + 2), 2 * (↑n + 2 * ↑t + 2) * ‖∑ i ∈ range (t + 1), x i‖ ^ 2 - (↑n + 2 * ↑(L + 2) + 1) * ‖∑ i ∈ range (L + 2), x i‖ ^ 2 + C * ‖a - Pr n (L + 2) a‖ ^ 2 ≤ ‖A‖ ^ 2
  --> h2 : ‖a - Pr n (L + 2) a‖ ^ 2 = ‖a‖ ^ 2 - ∑ j ∈ range (L + 2), ‖x j‖ ^ 2 / (2 * (↑n + 2 * ↑j + 1))
  --> h3 : ‖a - Pr n L a‖ ^ 2 = ‖a‖ ^ 2 - ∑ j ∈ range L, ‖x j‖ ^ 2 / (2 * (↑n + 2 * ↑j + 1))
  --> ⊢ ∑ i ∈ range (L + 2), ∑ j ∈ range (L + 2), SS n (L + 2) κ C i j * ((starRingEnd ℂ) (x i) * x j).re ≤ …
  have e1 (N) : ∑ i ∈ range N, ∑ j ∈ range N, stiff n N i j * (conj (x i) * x j).re =
      ∑ t ∈ range N, 2 * (n + 2 * t + 2) * ‖∑ i ∈ range (t + 1), x i‖ ^ 2
      - (n + 2 * N + 1) * ‖∑ i ∈ range N, x i‖ ^ 2 := by
    simp only [stiff, sub_mul, sum_sub_distrib]
    --> ⊢ ∑ x_1 ∈ range N, ∑ x_2 ∈ range N, (∑ t ∈ range N, if x_1 ≤ t ∧ x_2 ≤ t then 2 * (↑n + 2 * ↑t + 2) else 0) * ((starRingEnd ℂ) (x x_1) * x x_2).re - ∑ x_1 ∈ range N, ∑ x_2 ∈ range N, (↑n + 2 * ↑N + 1) * ((starRingEnd ℂ) (x x_1) * x x_2).re = …
    congr 1
    --> ⊢ ∑ x_1 ∈ range N, ∑ x_2 ∈ range N, (∑ t ∈ range N, if x_1 ≤ t ∧ x_2 ≤ t then 2 * (↑n + 2 * ↑t + 2) else 0) * ((starRingEnd ℂ) (x x_1) * x x_2).re = ∑ t ∈ range N, 2 * (↑n + 2 * ↑t + 2) * ‖∑ i ∈ range (t + 1), x i‖ ^ 2
    · simp only [sum_mul]
      --> ⊢ ∑ x_1 ∈ range N, ∑ x_2 ∈ range N, ∑ i ∈ range N, (if x_1 ≤ i ∧ x_2 ≤ i then 2 * (↑n + 2 * ↑i + 2) else 0) * … = …
      rw [sum_congr rfl fun i _ => sum_comm, sum_comm]
      --> ⊢ ∑ y ∈ range N, ∑ x_1 ∈ range N, ∑ x_2 ∈ range N, (if x_1 ≤ y ∧ x_2 ≤ y then 2 * (↑n + 2 * ↑y + 2) else 0) * … = …
      refine sum_congr rfl fun t ht => ?_
      --> t : ℕ;  ht : t ∈ range N
      --> ⊢ ∑ x_1 ∈ range N, ∑ x_2 ∈ range N, (if x_1 ≤ t ∧ x_2 ≤ t then 2 * (↑n + 2 * ↑t + 2) else 0) * … = …
      have : range (t + 1) = (range N).filter (· ≤ t) := by ext; simp at *; /-> hC : C ≤ (↑n + 2 * (↑L + 2) + 1) ^ 2;  h1 : … - (↑n + 2 * (↑L + 2) + 1) * ‖∑ i ∈ range (L + 2), x i‖ ^ 2 + C * ‖a - Pr n (L + 2) a‖ ^ 2 ≤ ‖A‖ ^ 2;  ht : t < N  ⊢ a✝ ≤ t → a✝ < N -/ omega
      rw [this, sum_filter, sq_sum]; simp only [mul_sum]
      --> ⊢ … = ∑ x_1 ∈ range N, ∑ i ∈ range N, 2 * (↑n + 2 * ↑t + 2) * ((starRingEnd ℂ) (if x_1 ≤ t then x x_1 else 0) * if i ≤ t then x i else 0).re
      refine sum_congr rfl fun i _ => sum_congr rfl fun j _ => ?_
      --> i : ℕ;  x✝¹ : i ∈ range N;  j : ℕ;  x✝ : j ∈ range N
      --> ⊢ (if i ≤ t ∧ j ≤ t then 2 * (↑n + 2 * ↑t + 2) else 0) * ((starRingEnd ℂ) (x i) * x j).re = 2 * (↑n + 2 * ↑t + 2) * ((starRingEnd ℂ) (if i ≤ t then x i else 0) * if j ≤ t then x j else 0).re
      by_cases hi : i ≤ t <;> by_cases hj : j ≤ t <;> simp [hi, hj]
    --> ⊢ ∑ x_1 ∈ range N, ∑ x_2 ∈ range N, (↑n + 2 * ↑N + 1) * ((starRingEnd ℂ) (x x_1) * x x_2).re = (↑n + 2 * ↑N + 1) * ‖∑ i ∈ range N, x i‖ ^ 2
    · simp only [sq_sum, mul_sum]
  have e2 : ∑ i ∈ range (L + 2), ∑ j ∈ range (L + 2), (if i = j then (κ - if i + 2 < L + 2 then 0 else C) / (2 * (n + 2 * i + 1)) else 0) * (conj (x i) * x j).re
      = (κ - C) * ∑ j ∈ range (L + 2), ‖x j‖ ^ 2 / (2 * (n + 2 * j + 1)) + C * ∑ j ∈ range L, ‖x j‖ ^ 2 / (2 * (n + 2 * j + 1)) := by
    have : range L = (range (L + 2)).filter (· + 2 < L + 2) := by ext; simp; /-> ⊢ a✝ < L → a✝ < L + 2 -/ omega
    rw [this, sum_filter, mul_sum, mul_sum, ← sum_add_distrib]
    --> ⊢ … = ∑ x_1 ∈ range (L + 2), ((κ - C) * (‖x x_1‖ ^ 2 / (2 * (↑n + 2 * ↑x_1 + 1))) + C * if x_1 + 2 < L + 2 then ‖x x_1‖ ^ 2 / (2 * (↑n + 2 * ↑x_1 + 1)) else 0)
    refine sum_congr rfl fun i hi => ?_
    --> i : ℕ;  hi : i ∈ range (L + 2)
    --> ⊢ … = (κ - C) * (‖x i‖ ^ 2 / (2 * (↑n + 2 * ↑i + 1))) + C * if i + 2 < L + 2 then ‖x i‖ ^ 2 / (2 * (↑n + 2 * ↑i + 1)) else 0
    simp only [ite_mul, zero_mul, sum_ite_eq, hi, if_true, re_self]
    --> ⊢ … * ‖x i‖ ^ 2 = …
    split_ifs <;> ring
  simp only [SS, add_mul _ _ (Complex.re _), sum_add_distrib, e1, e2]
  --> ⊢ ∑ t ∈ range (L + 2), 2 * (↑n + 2 * ↑t + 2) * ‖∑ i ∈ range (t + 1), x i‖ ^ 2 - (↑n + 2 * ↑(L + 2) + 1) * ‖∑ i ∈ range (L + 2), x i‖ ^ 2 + ((κ - C) * ∑ j ∈ range (L + 2), ‖x j‖ ^ 2 / (2 * (↑n + 2 * ↑j + 1)) + C * ∑ j ∈ range L, ‖x j‖ ^ 2 / (2 * (↑n + 2 * ↑j + 1))) ≤ …
  have h4 : 0 ≤ ∑ j ∈ range (L + 2), ‖x j‖ ^ 2 / (2 * (n + 2 * j + 1)) := by positivity
  have h5 := mul_nonneg (sq_nonneg k) (sq_nonneg ‖a - Pr n (L + 2) a‖)
  --> h5 : 0 ≤ k ^ 2 * ‖a - Pr n (L + 2) a‖ ^ 2
  rw [h2] at h1 h5; rw [h3]
  --> h1 : … + C * (‖a‖ ^ 2 - ∑ j ∈ range (L + 2), ‖x j‖ ^ 2 / (2 * (↑n + 2 * ↑j + 1))) ≤ ‖A‖ ^ 2
  --> h5 : 0 ≤ k ^ 2 * (‖a‖ ^ 2 - ∑ j ∈ range (L + 2), ‖x j‖ ^ 2 / (2 * (↑n + 2 * ↑j + 1)))
  --> ⊢ … ≤ ‖A‖ ^ 2 + k ^ 2 * ‖a‖ ^ 2 - C * (‖a‖ ^ 2 - ∑ j ∈ range L, ‖x j‖ ^ 2 / (2 * (↑n + 2 * ↑j + 1)))
  linarith [mul_le_mul_of_nonneg_right hk h4]

def KK (f : ℝ) (m n i j : ℕ) : ℝ :=
  ∑ l ∈ range (i + 1), zc m i l * (2 * (1 - f) * mom n j (m + 2 * l + 1) + 4 * f * mom n j (m + 2 * l + 3))

lemma Z_GG (f m i) (a : H) : ⟪Z m i, GG f a⟫_ℂ = ∑ l ∈ range (i + 1), zc m i l *
    (2 * (1 - f) * ⟪ee (m + 2 * l + 1), a⟫_ℂ + 4 * f * ⟪ee (m + 2 * l + 3), a⟫_ℂ) := by
  rw [Z_inner]; /-> ⊢ ∑ l ∈ range (i + 1), ↑(zc m i l) * ⟪ee (m + 2 * l), (GG f) a⟫_ℂ = … -/ simp only [GG_apply, inner_add_right, inner_smul_right, rho_adj, rho_ee]

lemma Pr_GG_tail (f) {m n} (L) (h : n = m + 1 ∨ m = n + 1) (w a : H) :
    ⟪Pr m L w, GG f (a - Pr n (L + 2) a)⟫_ℂ = 0 := by
  rw [Pr, sum_inner]
  --> ⊢ ∑ i ∈ range L, ⟪cf m w i • Z m i, (GG f) (a - Pr n (L + 2) a)⟫_ℂ = 0
  refine sum_eq_zero fun i hi => ?_
  --> i : ℕ;  hi : i ∈ range L
  rw [inner_smul_left, Z_GG, sum_eq_zero, mul_zero]
  --> ⊢ ∀ x ∈ range (i + 1), ↑(zc m i x) * (2 * (1 - ↑f) * ⟪ee (m + 2 * x + 1), a - Pr n (L + 2) a⟫_ℂ + 4 * ↑f * ⟪ee (m + 2 * x + 3), a - Pr n (L + 2) a⟫_ℂ) = 0
  intro l hl
  --> l : ℕ;  hl : l ∈ range (i + 1)
  --> ⊢ ↑(zc m i l) * (2 * (1 - ↑f) * ⟪ee (m + 2 * l + 1), a - Pr n (L + 2) a⟫_ℂ + 4 * ↑f * ⟪ee (m + 2 * l + 3), a - Pr n (L + 2) a⟫_ℂ) = 0
  rw [mem_range] at hi hl
  --> hi : i < L;  hl : l < i + 1
  rw [show m + 2 * l + 1 = n + 2 * ((m + 2 * l + 1 - n) / 2) by omega,
    show m + 2 * l + 3 = n + 2 * ((m + 2 * l + 3 - n) / 2) by omega, ee_Pr a _ (by omega), ee_Pr a _ (by omega)]
  --> ⊢ ↑(zc m i l) * (2 * (1 - ↑f) * 0 + 4 * ↑f * 0) = 0
  simp

def KT (f : ℝ) (m n N i j : ℕ) : ℝ := if i + 2 < N ∨ j + 2 < N then KK f m n i j else 0

lemma pair_bound (f) {m n} (L) (h : n = m + 1 ∨ m = n + 1) (w a : H) :
    rp w (Complex.I • GG f a) + ∑ i ∈ range (L + 2), ∑ j ∈ range (L + 2),
      KT f m n (L + 2) i j * (conj (cf m w i) * cf n a j).im
      ≤ gm f / 2 * (‖w - Pr m L w‖ ^ 2 + ‖a - Pr n L a‖ ^ 2) := by
  have h1 := Pr_GG_tail f L h w a
  --> h1 : ⟪Pr m L w, (GG f) (a - Pr n (L + 2) a)⟫_ℂ = 0
  have h2 := Pr_GG_tail f L h.symm a w
  --> h2 : ⟪Pr n L a, (GG f) (w - Pr m (L + 2) w)⟫_ℂ = 0
  rw [GG_adj, inner_eq_zero_symm] at h2
  --> h2 : ⟪w - Pr m (L + 2) w, (GG f) (Pr n L a)⟫_ℂ = 0
  have e (P Q) (hP : P ≤ L + 2) (hQ : Q ≤ L + 2) : ⟪Pr m P w, GG f (Pr n Q a)⟫_ℂ = ∑ i ∈ range (L + 2), ∑ j ∈ range (L + 2),
      if i < P ∧ j < Q then KK f m n i j * (conj (cf m w i) * cf n a j) else 0 := by
    have r (P) (hP : P ≤ L + 2) : range P = (range (L + 2)).filter (· < P) := by ext; simp; /-> ⊢ a✝ < P → a✝ < L + 2 -/ omega
    rw [Pr, Pr, r P hP, r Q hQ, sum_filter, sum_filter, map_sum, sum_inner]
    --> ⊢ ∑ i ∈ range (L + 2), ⟪if i < P then cf m w i • Z m i else 0, ∑ x ∈ range (L + 2), (GG f) (if x < Q then cf n a x • Z n x else 0)⟫_ℂ = …
    refine sum_congr rfl fun i _ => ?_
    --> i : ℕ;  x✝ : i ∈ range (L + 2)
    --> ⊢ ⟪if i < P then cf m w i • Z m i else 0, ∑ x ∈ range (L + 2), (GG f) (if x < Q then cf n a x • Z n x else 0)⟫_ℂ = ∑ j ∈ range (L + 2), if i < P ∧ j < Q then ↑(KK f m n i j) * ((starRingEnd ℂ) (cf m w i) * cf n a j) else 0
    rw [inner_sum]
    --> ⊢ ∑ i_1 ∈ range (L + 2), ⟪…, (GG f) (if i_1 < Q then cf n a i_1 • Z n i_1 else 0)⟫_ℂ = …
    refine sum_congr rfl fun j _ => ?_
    --> j : ℕ;  x✝ : j ∈ range (L + 2)  ⊢ ⟪…, (GG f) (if j < Q then cf n a j • Z n j else 0)⟫_ℂ = …
    by_cases hi : i < P <;> by_cases hj : j < Q <;> simp [hi, hj, inner_smul_left, inner_smul_right]
    --> hi : i < P;  hj : j < Q  ⊢ cf n a j * ((starRingEnd ℂ) (cf m w i) * ⟪Z m i, (GG f) (Z n j)⟫_ℂ) = …
    simp only [Z_GG, ee_Z, KK]; push_cast; /-> ⊢ cf n a j * ((starRingEnd ℂ) (cf m w i) * ∑ x ∈ range (i + 1), ↑(zc m i x) * (2 * (1 - ↑f) * ↑(mom n j (m + 2 * x + 1)) + 4 * ↑f * ↑(mom n j (m + 2 * x + 3)))) = (∑ x ∈ range (i + 1), ↑(zc m i x) * (2 * (1 - ↑f) * ↑(mom n j (m + 2 * x + 1)) + 4 * ↑f * ↑(mom n j (m + 2 * x + 3)))) * … -/ ring
  have h3 : ∑ i ∈ range (L + 2), ∑ j ∈ range (L + 2), KT f m n (L + 2) i j * (conj (cf m w i) * cf n a j)
      = ⟪Pr m L w, GG f (Pr n (L + 2) a)⟫_ℂ + ⟪Pr m (L + 2) w, GG f (Pr n L a)⟫_ℂ - ⟪Pr m L w, GG f (Pr n L a)⟫_ℂ := by
    rw [e _ _ (by omega) (by omega), e _ _ (by omega) (by omega), e _ _ (by omega) (by omega)]
    --> ⊢ … = ((∑ i ∈ range (L + 2), ∑ j ∈ range (L + 2), if i < L ∧ j < L + 2 then ↑(KK f m n i j) * ((starRingEnd ℂ) (cf m w i) * cf n a j) else 0) + ∑ i ∈ range (L + 2), ∑ j ∈ range (L + 2), if i < L + 2 ∧ j < L then ↑(KK f m n i j) * ((starRingEnd ℂ) (cf m w i) * cf n a j) else 0) - ∑ i ∈ range (L + 2), ∑ j ∈ range (L + 2), if i < L ∧ j < L then ↑(KK f m n i j) * ((starRingEnd ℂ) (cf m w i) * cf n a j) else 0
    simp only [← sum_add_distrib, ← sum_sub_distrib]
    --> ⊢ … = ∑ x ∈ range (L + 2), ∑ x_1 ∈ range (L + 2), (((if x < L ∧ x_1 < L + 2 then ↑(KK f m n x x_1) * ((starRingEnd ℂ) (cf m w x) * cf n a x_1) else 0) + if x < L + 2 ∧ x_1 < L then ↑(KK f m n x x_1) * ((starRingEnd ℂ) (cf m w x) * cf n a x_1) else 0) - if x < L ∧ x_1 < L then ↑(KK f m n x x_1) * ((starRingEnd ℂ) (cf m w x) * cf n a x_1) else 0)
    refine sum_congr rfl fun i hi' => sum_congr rfl fun j hj' => ?_
    --> i : ℕ;  hi' : i ∈ range (L + 2);  j : ℕ;  hj' : j ∈ range (L + 2)
    --> ⊢ … = ((if i < L ∧ j < L + 2 then ↑(KK f m n i j) * ((starRingEnd ℂ) (cf m w i) * cf n a j) else 0) + if i < L + 2 ∧ j < L then ↑(KK f m n i j) * ((starRingEnd ℂ) (cf m w i) * cf n a j) else 0) - if i < L ∧ j < L then ↑(KK f m n i j) * ((starRingEnd ℂ) (cf m w i) * cf n a j) else 0
    by_cases hi : i < L <;> by_cases hj : j < L <;> simp [KT, hi, hj, mem_range.1 hi', mem_range.1 hj']
  have h4 : ⟪w - Pr m L w, GG f (a - Pr n L a)⟫_ℂ = ⟪w, GG f a⟫_ℂ -
      ∑ i ∈ range (L + 2), ∑ j ∈ range (L + 2), KT f m n (L + 2) i j * (conj (cf m w i) * cf n a j) := by
    rw [h3]; simp only [map_sub, inner_sub_left, inner_sub_right] at h1 h2 ⊢
    --> h1 : ⟪Pr m L w, (GG f) a⟫_ℂ - ⟪Pr m L w, (GG f) (Pr n (L + 2) a)⟫_ℂ = 0
    --> h2 : ⟪w, (GG f) (Pr n L a)⟫_ℂ - ⟪Pr m (L + 2) w, (GG f) (Pr n L a)⟫_ℂ = 0
    --> ⊢ ⟪w, (GG f) a⟫_ℂ - ⟪Pr m L w, (GG f) a⟫_ℂ - (⟪w, (GG f) (Pr n L a)⟫_ℂ - ⟪Pr m L w, (GG f) (Pr n L a)⟫_ℂ) = ⟪w, (GG f) a⟫_ℂ - (⟪Pr m L w, (GG f) (Pr n (L + 2) a)⟫_ℂ + ⟪Pr m (L + 2) w, (GG f) (Pr n L a)⟫_ℂ - ⟪Pr m L w, (GG f) (Pr n L a)⟫_ℂ)
    linear_combination -h1 - h2
  have h5 := (Complex.abs_im_le_norm _).trans ((norm_inner_le_norm (𝕜 := ℂ) (w - Pr m L w) _).trans
    (mul_le_mul_of_nonneg_left (GG_norm f (a - Pr n L a)) (norm_nonneg _)))
  --> h5 : |(⟪w - Pr m L w, (GG f) (a - Pr n L a)⟫_ℂ).im| ≤ ‖w - Pr m L w‖ * (gm f * ‖a - Pr n L a‖)
  simp only [h4, Complex.sub_im, Complex.im_sum, Complex.im_ofReal_mul] at h5
  --> h5 : |(⟪w, (GG f) a⟫_ℂ).im - ∑ x ∈ range (L + 2), ∑ x_1 ∈ range (L + 2), KT f m n (L + 2) x x_1 * ((starRingEnd ℂ) (cf m w x) * cf n a x_1).im| ≤ …
  rw [rp, inner_smul_right, Complex.I_mul_re]
  --> ⊢ -(⟪w, (GG f) a⟫_ℂ).im + … ≤ …
  linarith [(abs_le.1 h5).1, mul_nonneg (gm_nonneg f) (sq_nonneg (‖w - Pr m L w‖ - ‖a - Pr n L a‖))]

end Pipe
end

/-! ## From the matrices of `numerics.py` to all wavenumbers away from the critical one -/
noncomputable section
namespace Pipe
open Finset ComplexConjugate
open scoped InnerProductSpace
open Numerics (fl Rp base hole mc modes kmax cells cm cL edge point idx QR QI divergence cR cmu mid MR MI)

lemma stable_far {f R : ℝ} {m : ℕ} {k : ℝ} (hR : 0 ≤ R) (h : R * gm f / 2 ≤ m ^ 2 + k ^ 2) : Stable f R m k := by
  intro x hx
  --> x : Fld;  hx : Adm m k x  ⊢ R * PP f x x ≤ DD k x x
  have t {n a A} (hd : Der n a A) (hn : m ≤ n + 1) : R * gm f / 2 * ‖a‖ ^ 2 ≤ ‖A‖ ^ 2 + k ^ 2 * ‖a‖ ^ 2 := by
    have := hd.tail 0 (m ^ 2) (by positivity) (by gcongr; /-> ⊢ ↑m ≤ ↑n + 2 * ↑0 + 1 -/ exact_mod_cast hn)
    --> this : ∑ t ∈ range 0, 2 * (↑n + 2 * ↑t + 2) * ‖∑ i ∈ range (t + 1), cf n a i‖ ^ 2 - (↑n + 2 * ↑0 + 1) * ‖∑ i ∈ range 0, cf n a i‖ ^ 2 + ↑m ^ 2 * ‖a - Pr n 0 a‖ ^ 2 ≤ ‖A‖ ^ 2
    simp [Pr] at this
    --> this : ↑m ^ 2 * ‖a‖ ^ 2 ≤ ‖A‖ ^ 2
    linarith [mul_le_mul_of_nonneg_right h (sq_nonneg ‖a‖)]
  have p (a : H) : R * rp (x 2) (Complex.I • GG f a) ≤ R * (gm f / 2 * (‖x 2‖ ^ 2 + ‖a‖ ^ 2)) := by
    gcongr
    --> ⊢ rp (x 2) (Complex.I • (GG f) a) ≤ gm f / 2 * (‖x 2‖ ^ 2 + ‖a‖ ^ 2)
    have := (le_abs_self _).trans (rp_bd (le_refl ‖x 2‖) (y := Complex.I • GG f a) (b := gm f * ‖a‖)
      (by simpa [norm_smul] using GG_norm f a))
    --> this : rp (x 2) (Complex.I • (GG f) a) ≤ ‖x 2‖ * (gm f * ‖a‖)
    linarith [mul_nonneg (gm_nonneg f) (sq_nonneg (‖x 2‖ - ‖a‖))]
  simp only [PP, DD, EE, MM, rp_self, map_add, smul_add, rp_add_r]
  --> ⊢ R * ((rp (x 2) (Complex.I • (GG f) (x 0)) + rp (x 2) (Complex.I • (GG f) (x 1)) + (rp (x 2) (Complex.I • (GG f) (x 0)) + rp (x 2) (Complex.I • (GG f) (x 1)))) / 2) ≤ ‖x 3‖ ^ 2 + ‖x 4‖ ^ 2 + 2 * ‖x 5‖ ^ 2 + k ^ 2 * (‖x 0‖ ^ 2 + ‖x 1‖ ^ 2 + 2 * ‖x 2‖ ^ 2)
  linarith [t hx.a (by omega), t hx.b (by unfold nb; split_ifs <;> omega), t hx.w (by omega), p (x 0), p (x 1)]

def form (N : ℕ) (A B : ℕ → ℕ → ℕ → ℕ → ℝ) (x : ℕ → ℕ → ℂ) : ℝ :=
  ∑ i ∈ range N, ∑ j ∈ range N, ∑ c ∈ range 3, ∑ d ∈ range 3,
    (A c i d j * (conj (x c i) * x d j).re + B c i d j * (conj (x c i) * x d j).im)

lemma sum_split (N b : ℕ) (F : ℕ → ℝ) : ∑ u ∈ range (N * b), F u = ∑ i ∈ range N, ∑ c ∈ range b, F (i * b + c) := by
  induction N with
  | zero => simp
  | succ n ih => rw [add_one_mul, sum_range_add, ih, sum_range_succ]

lemma form_psd {N t e} (h : Numerics.psd (N * 3 * 2) fun u v => Numerics.entry t e u v) (x) :
    0 ≤ form N (MR t e) (MI t e) x := by
  refine (h fun u => if u % 2 = 0 then (x (u / 2 % 3) (u / 2 / 3)).re else (x (u / 2 % 3) (u / 2 / 3)).im).trans_eq ?_
  --> ⊢ (∑ i ∈ range (N * 3 * 2), ∑ j ∈ range (N * 3 * 2), (if i % 2 = 0 then (x (i / 2 % 3) (i / 2 / 3)).re else (x (i / 2 % 3) (i / 2 / 3)).im) * (fun u v => Numerics.entry t e u v) i j * if j % 2 = 0 then (x (j / 2 % 3) (j / 2 / 3)).re else (x (j / 2 % 3) (j / 2 / 3)).im) = form N (MR t e) (MI t e) x
  trans ∑ u ∈ range (N * 3), ∑ v ∈ range (N * 3),
    (MR t e (u % 3) (u / 3) (v % 3) (v / 3) * (conj (x (u % 3) (u / 3)) * x (v % 3) (v / 3)).re +
     MI t e (u % 3) (u / 3) (v % 3) (v / 3) * (conj (x (u % 3) (u / 3)) * x (v % 3) (v / 3)).im)
  --> ⊢ … = ∑ u ∈ range (N * 3), ∑ v ∈ range (N * 3), (MR t e (u % 3) (u / 3) (v % 3) (v / 3) * ((starRingEnd ℂ) (x (u % 3) (u / 3)) * x (v % 3) (v / 3)).re + MI t e (u % 3) (u / 3) (v % 3) (v / 3) * ((starRingEnd ℂ) (x (u % 3) (u / 3)) * x (v % 3) (v / 3)).im)
  · simp only [sum_split _ 2]
    refine sum_congr rfl fun u _ => sum_comm.trans (sum_congr rfl fun v _ => ?_)
    --> u : ℕ;  x✝¹ : u ∈ range (N * 3);  v : ℕ;  x✝ : v ∈ range (N * 3)
    --> ⊢ (∑ x_1 ∈ range 2, ∑ c ∈ range 2, (if (u * 2 + x_1) % 2 = 0 then (x ((u * 2 + x_1) / 2 % 3) ((u * 2 + x_1) / 2 / 3)).re else (x ((u * 2 + x_1) / 2 % 3) ((u * 2 + x_1) / 2 / 3)).im) * Numerics.entry t e (u * 2 + x_1) (v * 2 + c) * if (v * 2 + c) % 2 = 0 then (x ((v * 2 + c) / 2 % 3) ((v * 2 + c) / 2 / 3)).re else (x ((v * 2 + c) / 2 % 3) ((v * 2 + c) / 2 / 3)).im) = … + …
    have h1 (u : ℕ) : (u * 2 + 1) / 2 = u := by omega
    simp [sum_range_succ, Numerics.entry, h1]; ring
  --> ⊢ ∑ u ∈ range (N * 3), ∑ v ∈ range (N * 3), (MR t e (u % 3) (u / 3) (v % 3) (v / 3) * ((starRingEnd ℂ) (x (u % 3) (u / 3)) * x (v % 3) (v / 3)).re + MI t e (u % 3) (u / 3) (v % 3) (v / 3) * ((starRingEnd ℂ) (x (u % 3) (u / 3)) * x (v % 3) (v / 3)).im) = form N (MR t e) (MI t e) x
  · simp only [sum_split _ 3]
    refine sum_congr rfl fun u _ => sum_comm.trans (sum_congr rfl fun v _ => sum_congr rfl fun c hc => sum_congr rfl fun d hd => ?_)
    --> u : ℕ;  x✝¹ : u ∈ range N;  v : ℕ;  x✝ : v ∈ range N;  c : ℕ;  hc : c ∈ range 3;  d : ℕ
    --> hd : d ∈ range 3  ⊢ (long)
    rw [mem_range] at hc hd
    --> hc : c < 3;  hd : d < 3  ⊢ (long)
    rw [show (u * 3 + c) % 3 = c by omega, show (u * 3 + c) / 3 = u by omega,
      show (v * 3 + d) % 3 = d by omega, show (v * 3 + d) / 3 = v by omega]

def coefs (m : ℕ) (x : Fld) (c : ℕ) : ℕ → ℂ :=
  if c = 0 then cf (m + 1) (x 0) else if c = 1 then cf (nb m) (x 1) else cf m (x 2)
lemma idx0 (m) : idx m 0 = m + 1 := rfl
lemma idx1 (m) : idx m 1 = nb m := rfl
lemma idx2 (m) : idx m 2 = m := rfl
lemma zc_num : Numerics.zc = zc := rfl
lemma gm_num : Numerics.gmax = gm fl := rfl
lemma mom_num (n j p) : Numerics.mom n j p = mom n j p := by simp [Numerics.mom, mom, zc_num]
lemma KK_num (m c i j) : Numerics.KK m c i j = KK fl m (idx m c) i j := by simp [Numerics.KK, KK, zc_num, mom_num]
lemma SS_num (n N κ C i j) : Numerics.SS n N κ C i j = SS n N κ C i j := by simp [Numerics.SS, SS, stiff]

lemma Adm.constraint {m k x} (hx : Adm m k x) {N l} (hl : l < N) :
    ∑ j ∈ range N, ∑ d ∈ range 3, divergence m k l d j * coefs m x d j = 0 := by
  have h0 : l * ⟪ee (m + 2 * l - 1), x 0⟫_ℂ = l * ∑ j ∈ range N, mom (m + 1) j (m + 2 * l - 1) * cf (m + 1) (x 0) j := by
    by_cases h : l = 0
    --> h : l = 0
    · simp [h]
    --> h : ¬l = 0
    · rw [ee_mom (n := m + 1) (N := N) _ (l - 1) (by omega) (by omega)]
  have h1 : (m + l) * ⟪ee (m + 2 * l - 1), x 1⟫_ℂ = (m + l) * ∑ j ∈ range N, mom (nb m) j (m + 2 * l - 1) * cf (nb m) (x 1) j := by
    by_cases h : l = 0 ∧ m = 0
    --> h : l = 0 ∧ m = 0
    · simp [h.1, h.2]
    --> h : ¬(l = 0 ∧ m = 0)
    · rw [ee_mom (n := nb m) (N := N) _ (if m = 0 then l - 1 else l) (by split_ifs <;> omega) (by unfold nb; /-> ⊢ m + 2 * l - 1 = (if m = 0 then 1 else m - 1) + 2 * if m = 0 then l - 1 else l -/ split_ifs <;> omega)]
  have := sub_eq_zero.2 (hx.d l)
  --> this : ↑l * ⟪ee (m + 2 * l - 1), x 0⟫_ℂ + (↑m + ↑l) * ⟪ee (m + 2 * l - 1), x 1⟫_ℂ - ↑k * ⟪ee (m + 2 * l), x 2⟫_ℂ = 0
  rw [h0, h1, ee_mom (x 2) l hl rfl] at this
  --> this : ↑l * ∑ j ∈ range N, ↑(mom (m + 1) j (m + 2 * l - 1)) * cf (m + 1) (x 0) j + (↑m + ↑l) * ∑ j ∈ range N, ↑(mom (nb m) j (m + 2 * l - 1)) * cf (nb m) (x 1) j - ↑k * ∑ j ∈ range N, ↑(mom m j (m + 2 * l)) * cf m (x 2) j = 0
  simp only [mul_sum, ← sum_add_distrib, ← sum_sub_distrib] at this
  --> this : ∑ x_1 ∈ range N, (↑l * (↑(mom (m + 1) x_1 (m + 2 * l - 1)) * cf (m + 1) (x 0) x_1) + (↑m + ↑l) * (↑(mom (nb m) x_1 (m + 2 * l - 1)) * cf (nb m) (x 1) x_1) - ↑k * (↑(mom m x_1 (m + 2 * l)) * cf m (x 2) x_1)) = 0
  refine (sum_congr rfl fun j _ => ?_).trans this
  --> j : ℕ;  x✝ : j ∈ range N
  --> ⊢ … = ↑l * (↑(mom (m + 1) j (m + 2 * l - 1)) * cf (m + 1) (x 0) j) + (↑m + ↑l) * (↑(mom (nb m) j (m + 2 * l - 1)) * cf (nb m) (x 1) j) - ↑k * (↑(mom m j (m + 2 * l)) * cf m (x 2) j)
  simp [sum_range_succ, divergence, coefs, mom_num, idx0, idx1, idx2]; /-> ⊢ ↑l * ↑(mom (m + 1) j (m + 2 * l - 1)) * cf (m + 1) (x 0) j + (↑m + ↑l) * ↑(mom (nb m) j (m + 2 * l - 1)) * cf (nb m) (x 1) j + -(↑k * ↑(mom m j (m + 2 * l)) * cf m (x 2) j) = … -/ ring

lemma Adm.form_le {m k x} (hx : Adm m k x) (L : ℕ) {R : ℝ} (μ κ : ℝ) (hR : 0 ≤ R)
    (hC : R * gm fl / 2 ≤ ((m + 2 * L + 4 : ℕ) : ℝ) ^ 2) (hk : κ ≤ k ^ 2) :
    form (L + 2) (QR m (L + 2) R μ κ) (QI m (L + 2) R) (coefs m x) ≤
      DD k x x - R * PP fl x x + μ * ‖cf m (x 2) 0‖ ^ 2 := by
  have hg := gm_nonneg fl
  --> hg : 0 ≤ gm fl
  have t {n a A} (hd : Der n a A) (hn : m ≤ n + 1) := hd.lower L (R * gm fl / 2) κ k (by positivity)
    (hC.trans (by norm_cast; apply Nat.pow_le_pow_left; omega)) hk
  --> t : ∀ {n : ℕ} {a A : H}, Der n a A → m ≤ n + 1 → ∑ i ∈ range (L + 2), ∑ j ∈ range (L + 2), SS n (L + 2) κ (R * gm fl / 2) i j * ((starRingEnd ℂ) (cf n a i) * cf n a j).re ≤ ‖A‖ ^ 2 + k ^ 2 * ‖a‖ ^ 2 - R * gm fl / 2 * ‖a - Pr n L a‖ ^ 2
  have t0 := t hx.a (by omega)
  --> t0 : ∑ i ∈ range (L + 2), ∑ j ∈ range (L + 2), SS (m + 1) (L + 2) κ (R * gm fl / 2) i j * ((starRingEnd ℂ) (cf (m + 1) (x 0) i) * cf (m + 1) (x 0) j).re ≤ ‖x 3‖ ^ 2 + k ^ 2 * ‖x 0‖ ^ 2 - R * gm fl / 2 * ‖x 0 - Pr (m + 1) L (x 0)‖ ^ 2
  have t1 := t hx.b (by unfold nb; /-> ⊢ m ≤ (if m = 0 then 1 else m - 1) + 1 -/ split_ifs <;> omega)
  --> t1 : ∑ i ∈ range (L + 2), ∑ j ∈ range (L + 2), SS (nb m) (L + 2) κ (R * gm fl / 2) i j * ((starRingEnd ℂ) (cf (nb m) (x 1) i) * cf (nb m) (x 1) j).re ≤ ‖x 4‖ ^ 2 + k ^ 2 * ‖x 1‖ ^ 2 - R * gm fl / 2 * ‖x 1 - Pr (nb m) L (x 1)‖ ^ 2
  have t2 := t hx.w (by omega)
  --> t2 : ∑ i ∈ range (L + 2), ∑ j ∈ range (L + 2), SS m (L + 2) κ (R * gm fl / 2) i j * ((starRingEnd ℂ) (cf m (x 2) i) * cf m (x 2) j).re ≤ ‖x 5‖ ^ 2 + k ^ 2 * ‖x 2‖ ^ 2 - R * gm fl / 2 * ‖x 2 - Pr m L (x 2)‖ ^ 2
  have p0 := mul_le_mul_of_nonneg_left (pair_bound fl (m := m) L (Or.inl rfl) (x 2) (x 0)) hR
  --> p0 : R * (rp (x 2) (Complex.I • (GG fl) (x 0)) + ∑ i ∈ range (L + 2), ∑ j ∈ range (L + 2), KT fl m (m + 1) (L + 2) i j * ((starRingEnd ℂ) (cf m (x 2) i) * cf (m + 1) (x 0) j).im) ≤ R * (gm fl / 2 * (‖x 2 - Pr m L (x 2)‖ ^ 2 + ‖x 0 - Pr (m + 1) L (x 0)‖ ^ 2))
  have p1 := mul_le_mul_of_nonneg_left (pair_bound fl (m := m) (n := nb m) L (by unfold nb; split_ifs <;> omega) (x 2) (x 1)) hR
  --> p1 : R * (rp (x 2) (Complex.I • (GG fl) (x 1)) + ∑ i ∈ range (L + 2), ∑ j ∈ range (L + 2), KT fl m (nb m) (L + 2) i j * ((starRingEnd ℂ) (cf m (x 2) i) * cf (nb m) (x 1) j).im) ≤ R * (gm fl / 2 * (‖x 2 - Pr m L (x 2)‖ ^ 2 + ‖x 1 - Pr (nb m) L (x 1)‖ ^ 2))
  have e0 : ∑ i ∈ range (L + 2), ∑ j ∈ range (L + 2), (if i = 0 ∧ j = 0 then (conj (cf m (x 2) i) * cf m (x 2) j).re else 0)
      = ‖cf m (x 2) 0‖ ^ 2 := by
    rw [← re_self]; /-> ⊢ … = ((starRingEnd ℂ) (cf m (x 2) 0) * cf m (x 2) 0).re -/ simp [ite_and]
  have e : form (L + 2) (QR m (L + 2) R μ κ) (QI m (L + 2) R) (coefs m x) = ∑ i ∈ range (L + 2), ∑ j ∈ range (L + 2),
      (SS (m + 1) (L + 2) κ (R * gm fl / 2) i j * (conj (cf (m + 1) (x 0) i) * cf (m + 1) (x 0) j).re
      + SS (nb m) (L + 2) κ (R * gm fl / 2) i j * (conj (cf (nb m) (x 1) i) * cf (nb m) (x 1) j).re
      + 2 * (SS m (L + 2) κ (R * gm fl / 2) i j * (conj (cf m (x 2) i) * cf m (x 2) j).re)
      + R * (KT fl m (m + 1) (L + 2) i j * (conj (cf m (x 2) i) * cf (m + 1) (x 0) j).im)
      + R * (KT fl m (nb m) (L + 2) i j * (conj (cf m (x 2) i) * cf (nb m) (x 1) j).im)
      + μ * (if i = 0 ∧ j = 0 then (conj (cf m (x 2) i) * cf m (x 2) j).re else 0)) := by
    refine sum_congr rfl fun i _ => sum_congr rfl fun j _ => ?_
    --> i : ℕ;  x✝¹ : i ∈ range (L + 2);  j : ℕ;  x✝ : j ∈ range (L + 2)
    --> ⊢ ∑ c ∈ range 3, ∑ d ∈ range 3, (QR m (L + 2) R μ κ c i d j * ((starRingEnd ℂ) (coefs m x c i) * coefs m x d j).re + QI m (L + 2) R c i d j * ((starRingEnd ℂ) (coefs m x c i) * coefs m x d j).im) = … + …
    simp [sum_range_succ, QR, QI, coefs, SS_num, KK_num, gm_num, idx0, idx1, idx2, KT, -Complex.mul_re, -Complex.mul_im]
    split_ifs <;> ring
  simp only [sum_add_distrib, ← mul_sum, e0] at e
  simp only [PP, DD, EE, MM, rp_self, map_add, smul_add, rp_add_r]
  --> ⊢ … ≤ ‖x 3‖ ^ 2 + ‖x 4‖ ^ 2 + 2 * ‖x 5‖ ^ 2 + k ^ 2 * (‖x 0‖ ^ 2 + ‖x 1‖ ^ 2 + 2 * ‖x 2‖ ^ 2) - R * ((rp (x 2) (Complex.I • (GG fl) (x 0)) + rp (x 2) (Complex.I • (GG fl) (x 1)) + (rp (x 2) (Complex.I • (GG fl) (x 0)) + rp (x 2) (Complex.I • (GG fl) (x 1)))) / 2) + μ * ‖cf m (x 2) 0‖ ^ 2
  linarith

lemma cell (hF : Facts) {t} (ht : t < cells) {k : ℝ} (h0 : base + edge t 0 ≤ k) (h1 : k < base + edge t 1)
    {x} (hx : Adm (cm t) k x) : cR t * PP fl x x ≤ DD k x x + cmu t * ‖cf (cm t) (x 2) 0‖ ^ 2 := by
  obtain ⟨⟨hR, -⟩, -, -, -, -, hC, hP, -⟩ := hF
  --> hR : 0 < Rp;  hC : ∀ t < cells, cR t * Numerics.gmax / 2 ≤ ↑(cm t + 2 * cL t + 4) ^ 2
  --> hP : ∀ t < cells, ∀ e < 2, Numerics.psd ((cL t + 2) * 3 * 2) fun u v => Numerics.entry t e u v
  obtain ⟨a, b, ha, hb, hab, hk⟩ := Icc_subset_segment (𝕜 := ℝ) ⟨h0, h1.le⟩
  --> a b : ℝ;  ha : 0 ≤ a;  hb : 0 ≤ b;  hab : a + b = 1
  --> hk : a • (base + edge t 0) + b • (base + edge t 1) = k
  obtain rfl : a = 1 - b := by linarith
  simp only [smul_eq_mul] at hk
  --> hk : (1 - b) * (base + edge t 0) + b * (base + edge t 1) = k
  have h2 := hx.form_le (cL t) (cmu t) (2 * mid t * k - mid t ^ 2) (R := cR t)
    (by unfold cR; split_ifs <;> positivity) (hC t ht) (by linarith [sq_nonneg (k - mid t)])
  --> h2 : form (cL t + 2) (QR (cm t) (cL t + 2) (cR t) (cmu t) (2 * mid t * k - mid t ^ 2)) (QI (cm t) (cL t + 2) (cR t)) (coefs (cm t) x) ≤ DD k x x - cR t * PP fl x x + cmu t * ‖cf (cm t) (x 2) 0‖ ^ 2
  have h3 := add_nonneg (mul_nonneg ha (form_psd (hP t ht 0 (by omega)) (coefs (cm t) x)))
    (mul_nonneg hb (form_psd (hP t ht 1 (by omega)) (coefs (cm t) x)))
  --> h3 : 0 ≤ (1 - b) * form (cL t + 2) (MR t 0) (MI t 0) (coefs (cm t) x) + b * form (cL t + 2) (MR t 1) (MI t 1) (coefs (cm t) x)
  have h4 := fun l => hx.constraint (N := cL t + 2) (l := l)
  --> h4 : ∀ l < cL t + 2, ∑ j ∈ range (cL t + 2), ∑ d ∈ range 3, ↑(divergence (cm t) k l d j) * coefs (cm t) x d j = 0
  generalize coefs (cm t) x = y at *
  --> y : ℕ → ℕ → ℂ;  h2 : form (cL t + 2) … (QI (cm t) (cL t + 2) (cR t)) y ≤ …
  --> h3 : 0 ≤ (1 - b) * form (cL t + 2) (MR t 0) (MI t 0) y + b * form (cL t + 2) (MR t 1) (MI t 1) y
  --> h4 : ∀ l < cL t + 2, ∑ j ∈ range (cL t + 2), ∑ d ∈ range 3, ↑(divergence (cm t) k l d j) * y d j = 0
  let Λ (s c i d j : ℕ) : ℝ := ∑ l ∈ range (cL t + 2), Numerics.multiplier t s l c i * divergence (cm t) k l d j
  have h5 (s c i) : ∑ j ∈ range (cL t + 2), ∑ d ∈ range 3, (Λ s c i d j : ℂ) * (conj (y c i) * y d j) = 0 := by
    simp only [Λ, Complex.ofReal_sum, sum_mul]
    --> ⊢ ∑ x ∈ range (cL t + 2), ∑ x_1 ∈ range 3, ∑ i_1 ∈ range (cL t + 2), ↑(Numerics.multiplier t s i_1 c i * divergence (cm t) k i_1 x_1 x) * ((starRingEnd ℂ) (y c i) * y x_1 x) = 0
    rw [sum_congr rfl fun _ _ => sum_comm, sum_comm]
    --> ⊢ ∑ y_1 ∈ range (cL t + 2), ∑ x ∈ range (cL t + 2), ∑ x_1 ∈ range 3, ↑(Numerics.multiplier t s y_1 c i * divergence (cm t) k y_1 x_1 x) * ((starRingEnd ℂ) (y c i) * y x_1 x) = 0
    refine sum_eq_zero fun l hl => ?_
    --> l : ℕ;  hl : l ∈ range (cL t + 2)
    --> ⊢ ∑ x ∈ range (cL t + 2), ∑ x_1 ∈ range 3, ↑(Numerics.multiplier t s l c i * divergence (cm t) k l x_1 x) * ((starRingEnd ℂ) (y c i) * y x_1 x) = 0
    rw [← mul_zero (Numerics.multiplier t s l c i * conj (y c i)), ← h4 l (mem_range.1 hl)]
    --> ⊢ … = ↑(Numerics.multiplier t s l c i) * (starRingEnd ℂ) (y c i) * ∑ j ∈ range (cL t + 2), ∑ d ∈ range 3, ↑(divergence (cm t) k l d j) * y d j
    simp only [mul_sum]
    --> ⊢ … = ∑ x ∈ range (cL t + 2), ∑ i_1 ∈ range 3, … * (↑(divergence (cm t) k l i_1 x) * y i_1 x)
    exact sum_congr rfl fun _ _ => sum_congr rfl fun _ _ => by push_cast; /-> x✝² : x✝³ ∈ range (cL t + 2);  x✝ : x✝¹ ∈ range 3  ⊢ ↑(Numerics.multiplier t s l c i) * ↑(divergence (cm t) k l x✝¹ x✝³) * ((starRingEnd ℂ) (y c i) * y x✝¹ x✝³) = … * (↑(divergence (cm t) k l x✝¹ x✝³) * y x✝¹ x✝³) -/ ring
  have h6 : form (cL t + 2) (Λ 0) (Λ 1) y = 0 := by
    refine sum_eq_zero fun i _ => sum_comm.trans (sum_eq_zero fun c _ => ?_)
    --> i : ℕ;  x✝¹ : i ∈ range (cL t + 2);  c : ℕ;  x✝ : c ∈ range 3
    --> ⊢ ∑ x ∈ range (cL t + 2), ∑ d ∈ range 3, (Λ 0 c i d x * ((starRingEnd ℂ) (y c i) * y d x).re + Λ 1 c i d x * ((starRingEnd ℂ) (y c i) * y d x).im) = 0
    have e0 := congrArg Complex.re (h5 0 c i)
    --> e0 : (∑ j ∈ range (cL t + 2), ∑ d ∈ range 3, ↑(Λ 0 c i d j) * ((starRingEnd ℂ) (y c i) * y d j)).re = Complex.re 0
    have e1 := congrArg Complex.im (h5 1 c i)
    --> e1 : (∑ j ∈ range (cL t + 2), ∑ d ∈ range 3, ↑(Λ 1 c i d j) * ((starRingEnd ℂ) (y c i) * y d j)).im = Complex.im 0
    simp only [Complex.re_sum, Complex.im_sum, Complex.re_ofReal_mul, Complex.im_ofReal_mul] at e0 e1
    --> e0 : ∑ x ∈ range (cL t + 2), ∑ x_1 ∈ range 3, Λ 0 c i x_1 x * ((starRingEnd ℂ) (y c i) * y x_1 x).re = Complex.re 0
    --> e1 : ∑ x ∈ range (cL t + 2), ∑ x_1 ∈ range 3, Λ 1 c i x_1 x * ((starRingEnd ℂ) (y c i) * y x_1 x).im = Complex.im 0
    simp only [sum_add_distrib, e0, e1]; /-> ⊢ Complex.re 0 + Complex.im 0 = 0 -/ simp
  have h7 (s c i d j) : Λ s c i d j =
      (1 - b) * ∑ l ∈ range (cL t + 2), Numerics.multiplier t s l c i * Numerics.constraint t 0 l d j +
      b * ∑ l ∈ range (cL t + 2), Numerics.multiplier t s l c i * Numerics.constraint t 1 l d j := by
    simp only [mul_sum, ← sum_add_distrib]
    --> ⊢ Λ s c i d j = ∑ x ∈ range (cL t + 2), ((1 - b) * (Numerics.multiplier t s x c i * Numerics.constraint t 0 x d j) + b * (Numerics.multiplier t s x c i * Numerics.constraint t 1 x d j))
    refine sum_congr rfl fun l _ => ?_
    --> l : ℕ;  x✝ : l ∈ range (cL t + 2)
    --> ⊢ Numerics.multiplier t s l c i * divergence (cm t) k l d j = (1 - b) * (Numerics.multiplier t s l c i * Numerics.constraint t 0 l d j) + b * (Numerics.multiplier t s l c i * Numerics.constraint t 1 l d j)
    simp only [Numerics.constraint, divergence, ← hk]; split_ifs <;> ring
  have h8 : (1 - b) * form (cL t + 2) (MR t 0) (MI t 0) y + b * form (cL t + 2) (MR t 1) (MI t 1) y =
      form (cL t + 2) (QR (cm t) (cL t + 2) (cR t) (cmu t) (2 * mid t * k - mid t ^ 2)) (QI (cm t) (cL t + 2) (cR t)) y
      + form (cL t + 2) (Λ 0) (Λ 1) y := by
    simp only [form, mul_sum, ← sum_add_distrib]
    refine sum_congr rfl fun i _ => sum_congr rfl fun j _ => sum_congr rfl fun c _ => sum_congr rfl fun d _ => ?_
    --> i : ℕ;  x✝³ : i ∈ range (cL t + 2);  j : ℕ;  x✝² : j ∈ range (cL t + 2);  c : ℕ;  x✝¹ : c ∈ range 3
    --> d : ℕ;  x✝ : d ∈ range 3  ⊢ (long)
    simp only [MR, MI, h7, QR, SS_num, SS, ← hk]
    by_cases h : c = d <;> by_cases h' : i = j <;> simp only [h, h', if_true, if_false] <;> ring
  linarith

lemma gap_near (hF : Facts) (k : ℝ) (hk : |k - base| < 0.000001) : Gap fl (1.1 * Rp) mc k := by
  obtain ⟨h0, h1, h2, h3⟩ := hF.2.1
  --> h0 : 0 < cells;  h1 : cm 0 = mc;  h2 : edge 0 0 ≤ -1e-6;  h3 : 1e-6 ≤ edge 0 1
  intro x hx hl
  --> x : Fld;  hx : Adm mc k x;  hl : ⟪ee mc, x 2⟫_ℂ = 0  ⊢ 1.1 * Rp * PP fl x x ≤ DD k x x
  rw [← h1] at hx hl
  --> hx : Adm (cm 0) k x;  hl : ⟪ee (cm 0), x 2⟫_ℂ = 0
  rw [abs_lt] at hk
  --> hk : -1e-6 < k - base ∧ k - base < 1e-6
  simpa [cR, cf, Z_inner, hl] using cell hF h0 (k := k) (by linarith) (by linarith) hx

lemma bulk (hF : Facts) (m : ℕ) (k : ℝ) (hk : 0 ≤ k) (h : m = mc → k < base - hole ∨ base + hole ≤ k) :
    Stable fl Rp m k := by
  obtain ⟨⟨hR, hK, hK2, hM⟩, -, hA, hB, hC, -⟩ := id hF
  --> hR : 0 < Rp;  hK : 0 ≤ kmax;  hK2 : Rp * Numerics.gmax / 2 ≤ kmax ^ 2
  --> hM : Rp * Numerics.gmax / 2 ≤ ↑modes ^ 2
  --> hA : ∀ q < modes, base + point q 0 ≤ 0 ∧ (if q = mc then base - hole else kmax) ≤ base + point q (Numerics.count q)
  --> hB : point modes 0 ≤ hole ∧ kmax ≤ base + point modes (Numerics.count modes)
  --> hC : ∀ q < modes + 1, ∀ s < Numerics.count q, 0 < Numerics.first q ∧ Numerics.first q + s < cells ∧ (cm (Numerics.first q + s) = if q < modes then q else mc) ∧ edge (Numerics.first q + s) 0 = point q s ∧ edge (Numerics.first q + s) 1 = point q (s + 1)
  rw [gm_num] at hK2 hM
  --> hK2 : Rp * gm fl / 2 ≤ kmax ^ 2;  hM : Rp * gm fl / 2 ≤ ↑modes ^ 2
  rcases le_or_gt kmax k with h1 | h1
  --> h1 : kmax ≤ k
  · exact stable_far hR.le (by nlinarith [sq_nonneg (m : ℝ)])
  --> h1 : k < kmax
  rcases le_or_gt modes m with h2 | h2
  --> h2 : modes ≤ m
  · exact stable_far hR.le (hM.trans (le_add_of_le_of_nonneg (by gcongr) (sq_nonneg k)))
  --> h2 : m < modes
  have chain (q) (hq : q < modes + 1) (h0 : base + point q 0 ≤ k) (s) : s ≤ Numerics.count q → k < base + point q s →
      Stable fl Rp (if q < modes then q else mc) k := by
    induction s with
    --> ⊢ 0 ≤ Numerics.count q → k < base + point q 0 → Stable fl Rp (if q < modes then q else mc) k
    | zero => intro _ _; /-> a✝¹ : 0 ≤ Numerics.count q;  a✝ : k < base + point q 0 -/ linarith
    | succ s ih =>
      --> ih : s ≤ Numerics.count q → k < base + point q s → Stable fl Rp (if q < modes then q else mc) k
      --> ⊢ s + 1 ≤ Numerics.count q → k < base + point q (s + 1) → Stable fl Rp (if q < modes then q else mc) k
      intro hs h3
      --> hs : s + 1 ≤ Numerics.count q;  h3 : k < base + point q (s + 1)
      rcases lt_or_ge k (base + point q s) with h4 | h4
      --> h4 : k < base + point q s
      · exact ih (by omega) h4
      --> h4 : base + point q s ≤ k
      obtain ⟨c0, c1, c2, c3, c4⟩ := hC q hq s hs
      --> c0 : 0 < Numerics.first q;  c1 : Numerics.first q + s < cells
      --> c2 : cm (Numerics.first q + s) = if q < modes then q else mc
      --> c3 : edge (Numerics.first q + s) 0 = point q s;  c4 : edge (Numerics.first q + s) 1 = point q (s + 1)
      intro x hx
      --> x : Fld;  hx : Adm (if q < modes then q else mc) k x  ⊢ Rp * PP fl x x ≤ DD k x x
      rw [← c2] at hx
      --> hx : Adm (cm (Numerics.first q + s)) k x
      simpa [cR, cmu, c0.ne'] using cell hF c1 (k := k) (by linarith) (by linarith) hx
  by_cases h3 : m = mc ∧ base + hole ≤ k
  --> h3 : m = mc ∧ base + hole ≤ k
  · simpa [h3.1] using chain modes (by omega) (by linarith [hB.1, h3.2]) _ le_rfl (by linarith [hB.2])
  --> h3 : ¬(m = mc ∧ base + hole ≤ k)
  · have := hA m h2
    --> this : base + point m 0 ≤ 0 ∧ (if m = mc then base - hole else kmax) ≤ base + point m (Numerics.count m)
    simpa [h2] using chain m (by omega) (by linarith [this.1]) _ le_rfl (lt_of_lt_of_le (by split_ifs <;> tauto) this.2)

end Pipe
end

/-! ## Calculus in the pipe: partial derivatives and cylindrical coordinates -/
noncomputable section
namespace Pipe
open ComplexConjugate Real

def cyl (r θ z : ℝ) : Space := !₂[r * cos θ, r * sin θ, z]
@[simp] lemma cyl0 (r θ z) : cyl r θ z 0 = r * cos θ := rfl
@[simp] lemma cyl1 (r θ z) : cyl r θ z 1 = r * sin θ := rfl
@[simp] lemma cyl2 (r θ z) : cyl r θ z 2 = z := rfl
@[fun_prop] lemma cyl_cont {X} [TopologicalSpace X] {a b c : X → ℝ} (ha : Continuous a) (hb : Continuous b)
    (hc : Continuous c) : Continuous fun x => cyl (a x) (b x) (c x) := by unfold cyl; /-> ⊢ Continuous fun x => !₂[a x * cos (b x), a x * sin (b x), c x] -/ fun_prop
def rs (x : Space) : ℝ := x 0 ^ 2 + x 1 ^ 2
@[simp] lemma rs_cyl (r θ z) : rs (cyl r θ z) = r ^ 2 := by
  simp only [rs, cyl0, cyl1]; /-> ⊢ (r * cos θ) ^ 2 + (r * sin θ) ^ 2 = r ^ 2 -/ linear_combination r ^ 2 * sin_sq_add_cos_sq θ

/-- Vanishing outside a finite piece of the pipe. -/
def Sup {E} [Zero E] (L : ℝ) (F : Space → E) : Prop := ∀ x, 1 < rs x ∨ L ≤ |x 2| → F x = 0

lemma Sup.compact {E} [Zero E] {L} {F : Space → E} (h : Sup L F) : HasCompactSupport F := by
  refine HasCompactSupport.intro (isCompact_closedBall 0 (|L| + 1)) fun x hx => h x ?_
  --> x : Space;  hx : x ∉ Metric.closedBall 0 (|L| + 1)  ⊢ 1 < rs x ∨ L ≤ |x.ofLp 2|
  contrapose! hx
  --> hx : rs x ≤ 1 ∧ |x.ofLp 2| < L  ⊢ x ∈ Metric.closedBall 0 (|L| + 1)
  rw [mem_closedBall_zero_iff]
  --> ⊢ ‖x‖ ≤ |L| + 1
  apply le_of_sq_le_sq _ (by positivity)
  --> ⊢ ‖x‖ ^ 2 ≤ (|L| + 1) ^ 2
  rw [EuclideanSpace.norm_sq_eq, Fin.sum_univ_three]
  --> ⊢ ‖x.ofLp 0‖ ^ 2 + ‖x.ofLp 1‖ ^ 2 + ‖x.ofLp 2‖ ^ 2 ≤ (|L| + 1) ^ 2
  simp only [Real.norm_eq_abs, sq_abs (x 0), sq_abs (x 1), rs] at *
  --> hx : x.ofLp 0 ^ 2 + x.ofLp 1 ^ 2 ≤ 1 ∧ |x.ofLp 2| < L
  --> ⊢ x.ofLp 0 ^ 2 + x.ofLp 1 ^ 2 + |x.ofLp 2| ^ 2 ≤ (|L| + 1) ^ 2
  nlinarith [hx.1, hx.2, le_abs_self L, abs_nonneg (x 2)]

lemma integral_cyl {E} [NormedAddCommGroup E] [NormedSpace ℝ E] {L} (hL : 0 < L) {F : Space → E}
    (hc : Continuous F) (hs : Sup L F) :
    ∫ x, F x = ∫ r in (0:ℝ)..1, r • ∫ θ in -π..π, ∫ z in -L..L, F (cyl r θ z) := by
  let e : ℝ × ℝ × ℝ ≃ᵐ Space := (((MeasurableEquiv.refl ℝ).prodCongr MeasurableEquiv.finTwoArrow.symm).trans
    (MeasurableEquiv.piFinSuccAbove (fun _ : Fin 3 => ℝ) 2).symm).trans (MeasurableEquiv.toLp 2 _)
  have he : MeasurePreserving e :=
    (PiLp.volume_preserving_toLp (Fin 3)).comp ((volume_preserving_piFinSuccAbove (fun _ : Fin 3 => ℝ) 2).symm.comp
      ((MeasurePreserving.id volume).prod (volume_preserving_finTwoArrow ℝ).symm))
  have e1 (z p) : e (z, p) = !₂[p.1, p.2, z] := by ext i; /-> i : Fin 3  ⊢ (e (z, p)).ofLp i = !₂[p.1, p.2, z].ofLp i -/ fin_cases i <;> rfl
  have hi : Integrable (fun p => F (e p)) :=
    (he.integrable_comp_emb e.measurableEmbedding).2 (hc.integrable_of_hasCompactSupport hs.compact)
  have e2 (p : ℝ × ℝ) : ∫ z, F (e (z, polarCoord.symm p)) = ∫ z in -L..L, F (cyl p.1 p.2 z) := by
    simp only [e1]
    --> ⊢ ∫ (z : ℝ), F !₂[(↑polarCoord.symm p).1, (↑polarCoord.symm p).2, z] = ∫ (z : ℝ) in -L..L, F (cyl p.1 p.2 z)
    refine (intervalIntegral.integral_eq_integral_of_support_subset (f := fun z => F (cyl p.1 p.2 z)) fun z hz => ?_).symm
    --> z : ℝ;  hz : z ∈ Function.support fun z => F (cyl p.1 p.2 z)  ⊢ z ∈ Set.Ioc (-L) L
    have := abs_lt.1 (not_le.1 fun h => hz (hs _ (Or.inr h)))
    --> this : -L < (cyl p.1 p.2 z).ofLp 2 ∧ (cyl p.1 p.2 z).ofLp 2 < L
    exact ⟨this.1, this.2.le⟩
  rw [← he.integral_comp', Measure.volume_eq_prod, integral_prod_symm _ hi, ← integral_comp_polarCoord_symm]
  --> ⊢ ∫ (p : ℝ × ℝ) in polarCoord.target, p.1 • ∫ (x : ℝ), F (e (x, ↑polarCoord.symm p)) = …
  simp only [e2]
  --> ⊢ ∫ (p : ℝ × ℝ) in polarCoord.target, p.1 • ∫ (z : ℝ) in -L..L, F (cyl p.1 p.2 z) = …
  rw [setIntegral_eq_of_subset_of_forall_sdiff_eq_zero (s := Set.Ioc 0 1 ×ˢ Set.Ioo (-π) π)
    polarCoord.open_target.measurableSet (Set.prod_mono Set.Ioc_subset_Ioi_self le_rfl),
    Measure.volume_eq_prod, setIntegral_prod]
  --> ⊢ ∫ (x : ℝ) in Set.Ioc 0 1, ∫ (y : ℝ) in Set.Ioo (-π) π, (x, y).1 • ∫ (z : ℝ) in -L..L, F (cyl (x, y).1 (x, y).2 z) = …
  · simp only [intervalIntegral.integral_of_le zero_le_one, intervalIntegral.integral_of_le (neg_le_self pi_pos.le),
      integral_smul, integral_Ioc_eq_integral_Ioo]
  --> ⊢ IntegrableOn (fun x => x.1 • ∫ (z : ℝ) in -L..L, F (cyl x.1 x.2 z)) (Set.Ioc 0 1 ×ˢ Set.Ioo (-π) π) (volume.prod volume)
  · exact (ContinuousOn.integrableOn_compact (isCompact_Icc.prod isCompact_Icc) (Continuous.continuousOn (by fun_prop))).mono_set
      (Set.prod_mono Set.Ioc_subset_Icc_self Set.Ioo_subset_Icc_self)
  --> ⊢ ∀ x ∈ polarCoord.target \ Set.Ioc 0 1 ×ˢ Set.Ioo (-π) π, x.1 • ∫ (z : ℝ) in -L..L, F (cyl x.1 x.2 z) = 0
  · rintro p ⟨⟨h1, h2⟩, h3⟩
    --> p : ℝ × ℝ;  h3 : p ∉ Set.Ioc 0 1 ×ˢ Set.Ioo (-π) π;  h1 : p.1 ∈ Set.Ioi 0;  h2 : p.2 ∈ Set.Ioo (-π) π
    --> ⊢ p.1 • ∫ (z : ℝ) in -L..L, F (cyl p.1 p.2 z) = 0
    have : 1 < p.1 := not_le.1 fun h => h3 ⟨⟨h1, h⟩, h2⟩
    have hz (z) := hs (cyl p.1 p.2 z) (Or.inl (by rw [rs_cyl]; /-> z : ℝ  ⊢ 1 < p.1 ^ 2 -/ nlinarith))
    --> hz : ∀ (z : ℝ), F (cyl p.1 p.2 z) = 0
    simp [hz]

def pd (k : Fin 3) (F : Space → ℂ) (x : Space) : ℂ := fderiv ℝ F x (EuclideanSpace.single k 1)

/-- `F` has gradient `g` at `x`. -/
def Grad (F : Space → ℂ) (x : Space) (g : Fin 3 → ℂ) : Prop :=
  ∃ D : Space →L[ℝ] ℂ, HasFDerivAt F D x ∧ ∀ k, D (EuclideanSpace.single k 1) = g k
section
variable {F G : Space → ℂ} {x : Space} {f g : Fin 3 → ℂ}
lemma Grad.pd (h : Grad F x f) (k) : pd k F x = f k := by obtain ⟨D, h, h'⟩ := h; /-> D : Space →L[ℝ] ℂ;  h : HasFDerivAt F D x;  h' : ∀ (k : Fin 3), D (EuclideanSpace.single k 1) = f k -/ rw [Pipe.pd, h.fderiv, h']
lemma Grad.const (c : ℂ) (x) : Grad (fun _ => c) x fun _ => 0 := ⟨0, hasFDerivAt_const _ _, by simp⟩
lemma Grad.add (h : Grad F x f) (h' : Grad G x g) : Grad (fun x => F x + G x) x fun k => f k + g k := by
  obtain ⟨D, h, e⟩ := h; obtain ⟨D', h', e'⟩ := h'; /-> D : Space →L[ℝ] ℂ;  h : HasFDerivAt F D x;  e : ∀ (k : Fin 3), D (EuclideanSpace.single k 1) = f k;  D' : Space →L[ℝ] ℂ;  h' : HasFDerivAt G D' x;  e' : ∀ (k : Fin 3), D' (EuclideanSpace.single k 1) = g k -/ exact ⟨_, h.add h', by simp [e, e']⟩
lemma Grad.mul (h : Grad F x f) (h' : Grad G x g) : Grad (fun x => F x * G x) x fun k => F x * g k + G x * f k := by
  obtain ⟨D, h, e⟩ := h; obtain ⟨D', h', e'⟩ := h'; exact ⟨_, h.mul h', by simp [e, e']⟩
lemma Grad.pow (h : Grad F x f) (n : ℕ) : Grad (fun x => F x ^ n) x fun k => n * F x ^ (n - 1) * f k := by
  obtain ⟨D, h, e⟩ := h; /-> D : Space →L[ℝ] ℂ;  h : HasFDerivAt F D x;  e : ∀ (k : Fin 3), D (EuclideanSpace.single k 1) = f k -/ exact ⟨_, h.pow n, by simp [e]⟩
lemma Grad.exp (h : Grad F x f) : Grad (fun x => Complex.exp (F x)) x fun k => Complex.exp (F x) * f k := by
  obtain ⟨D, h, e⟩ := h; exact ⟨_, h.cexp, by simp [e]⟩
lemma Grad.real {u : Space → ℝ} (h : DifferentiableAt ℝ u x) : Grad (fun x => u x) x fun k => partialDeriv k u x :=
  ⟨_, Complex.ofRealCLM.hasFDerivAt.comp x h.hasFDerivAt, fun _ => rfl⟩
lemma coord_deriv (i : Fin 3) (x : Space) : HasFDerivAt (fun x : Space => x i) (EuclideanSpace.proj (𝕜 := ℝ) i) x :=
  (EuclideanSpace.proj (𝕜 := ℝ) i).hasFDerivAt
lemma Grad.comp {φ : ℝ → ℂ} {d} (i) (h : HasDerivAt φ d (x i)) : Grad (fun x => φ (x i)) x fun k => if i = k then d else 0 :=
  ⟨_, h.hasFDerivAt.comp x (coord_deriv i x), by simp⟩
lemma Grad.coord (i) (x : Space) : Grad (fun x => x i) x fun k => if i = k then 1 else 0 :=
  Grad.comp (φ := fun t => t) i (hasDerivAt_id _).ofReal_comp
lemma Grad.rad {φ : ℝ → ℂ} {d} (h : HasDerivAt φ d (rs x)) : Grad (fun x => φ (rs x)) x ![2 * x 0 * d, 2 * x 1 * d, 0] :=
  ⟨_, h.hasFDerivAt.comp x (((coord_deriv 0 x).pow 2).add ((coord_deriv 1 x).pow 2)), fun k => by fin_cases k <;> simp <;> ring⟩
end

def zeta (σ : ℤ) (x : Space) : ℂ := x 0 + σ * Complex.I * x 1
lemma zeta_grad (σ x) : Grad (zeta σ) x ![1, σ * Complex.I, 0] := by
  convert (Grad.coord 0 x).add ((Grad.const (σ * Complex.I) x).mul (Grad.coord 1 x)) using 1
  --> ⊢ zeta σ = fun x => ↑(x.ofLp 0) + ↑σ * Complex.I * ↑(x.ofLp 1)
  · rfl
  --> ⊢ ![1, ↑σ * Complex.I, 0] = fun k => (if 0 = k then 1 else 0) + ((↑σ * Complex.I * if 1 = k then 1 else 0) + ↑(x.ofLp 1) * 0)
  · ext k; /-> k : Fin (Nat.succ 2)  ⊢ ![1, ↑σ * Complex.I, 0] k = … -/ fin_cases k <;> simp
@[fun_prop] lemma ofReal_smooth {n} : ContDiff ℝ n Complex.ofReal := Complex.ofRealCLM.contDiff
@[fun_prop] lemma zeta_smooth (σ) {n} : ContDiff ℝ n (zeta σ) := by unfold zeta; /-> ⊢ ContDiff ℝ n fun x => ↑(x.ofLp 0) + ↑σ * Complex.I * ↑(x.ofLp 1) -/ fun_prop
@[fun_prop] lemma rs_smooth {n} : ContDiff ℝ n rs := by unfold rs; /-> ⊢ ContDiff ℝ n fun x => x.ofLp 0 ^ 2 + x.ofLp 1 ^ 2 -/ fun_prop
@[fun_prop] lemma zeta_cont (σ) : Continuous (zeta σ) := by unfold zeta; /-> ⊢ Continuous fun x => ↑(x.ofLp 0) + ↑σ * Complex.I * ↑(x.ofLp 1) -/ fun_prop
@[fun_prop] lemma rs_cont : Continuous rs := by unfold rs; fun_prop
lemma pd_cont {F} (h : ContDiff ℝ (⊤ : ℕ∞) F) (k) : Continuous (pd k F) :=
  (h.continuous_fderiv (by simp)).clm_apply continuous_const
lemma partial_cont {F} (h : ContDiff ℝ (⊤ : ℕ∞) F) (k) : Continuous (partialDeriv k F) :=
  (h.continuous_fderiv (by simp)).clm_apply continuous_const

def shear (s : ℝ) : ℝ := 2 * (1 - flattening) + 4 * flattening * s
@[fun_prop] lemma shear_cont : Continuous shear := by unfold shear; /-> ⊢ Continuous fun s => 2 * (1 - flattening) + 4 * flattening * s -/ fun_prop

lemma production_eq (u) : production u = ∫ x, u 2 x * (shear (rs x) * (x 0 * u 0 x + x 1 * u 1 x)) := by
  rw [production, ← integral_neg]; congr 1; ext x
  --> x : Space  ⊢ -(u 2 x * ∑ k, u k x * partialDeriv k laminar x) = …
  have h := ((coord_deriv 0 x).pow 2).add ((coord_deriv 1 x).pow 2)
  --> h : HasFDerivAt ((fun x => x.ofLp 0 ^ 2) + fun x => x.ofLp 1 ^ 2) ((2 • x.ofLp 0 ^ (2 - 1)) • EuclideanSpace.proj 0 + (2 • x.ofLp 1 ^ (2 - 1)) • EuclideanSpace.proj 1) x
  have : HasFDerivAt laminar _ x := (h.const_sub 1).mul ((h.const_mul flattening).const_add 1)
  --> this : HasFDerivAt laminar ((1 - ((fun x => x.ofLp 0 ^ 2) + fun x => x.ofLp 1 ^ 2) x) • flattening • ((2 • x.ofLp 0 ^ (2 - 1)) • EuclideanSpace.proj 0 + (2 • x.ofLp 1 ^ (2 - 1)) • EuclideanSpace.proj 1) + (1 + flattening * (x.ofLp 0 ^ 2 + x.ofLp 1 ^ 2)) • -((2 • x.ofLp 0 ^ (2 - 1)) • EuclideanSpace.proj 0 + (2 • x.ofLp 1 ^ (2 - 1)) • EuclideanSpace.proj 1)) x
  simp [Fin.sum_univ_three, partialDeriv, this.fderiv, shear, rs]; /-> ⊢ -(u 2 x * (u 0 x * ((1 - (x.ofLp 0 ^ 2 + x.ofLp 1 ^ 2)) * (flattening * (2 * x.ofLp 0)) + -((1 + flattening * (x.ofLp 0 ^ 2 + x.ofLp 1 ^ 2)) * (2 * x.ofLp 0))) + u 1 x * ((1 - (x.ofLp 0 ^ 2 + x.ofLp 1 ^ 2)) * (flattening * (2 * x.ofLp 1)) + -((1 + flattening * (x.ofLp 0 ^ 2 + x.ofLp 1 ^ 2)) * (2 * x.ofLp 1))))) = u 2 x * ((2 * (1 - flattening) + 4 * flattening * (x.ofLp 0 ^ 2 + x.ofLp 1 ^ 2)) * …) -/ ring

end Pipe
end

/-! ## Fourier series in θ and z reduce the claim to the radial problems -/
noncomputable section
namespace Pipe
open ComplexConjugate Real
open scoped InnerProductSpace

def ex (t : ℝ) : ℂ := Complex.exp (-Complex.I * t)
@[fun_prop] lemma ex_cont : Continuous ex := by unfold ex; /-> ⊢ Continuous fun t => Complex.exp (-Complex.I * ↑t) -/ fun_prop

lemma parseval1 {L : ℝ} (hL : 0 < L) {f : ℝ → ℂ} (hf : Continuous f) :
    HasSum (fun l : ℤ => ‖∫ z in -L..L, ex (l * π / L * z) * f z‖ ^ 2) (2 * L * ∫ z in -L..L, ‖f z‖ ^ 2) := by
  have h := (hasSum_sq_fourierCoeffOn (neg_lt_self hL) (f := f) ((memLp_two_iff_integrable_sq_norm hf.aestronglyMeasurable).2
    (Continuous.integrableOn_Ioc (by fun_prop)))).mul_left ((2 * L) ^ 2)
  --> h : HasSum (fun i => (2 * L) ^ 2 * ‖fourierCoeffOn ⋯ f i‖ ^ 2) ((2 * L) ^ 2 * (L - -L)⁻¹ • ∫ (x : ℝ) in -L..L, ‖f x‖ ^ 2)
  have hL' : (L : ℂ) ≠ 0 := by simpa using hL.ne'
  have e (l : ℤ) (z : ℝ) : fourier (-l) (z : AddCircle (L - -L)) = ex (l * π / L * z) := by
    rw [fourier_coe_apply, ex]; congr 1; push_cast; field_simp; /-> ⊢ -(2 * ↑l * ↑z) = -(↑l * ↑z * (1 - -1)) -/ ring
  simp only [fourierCoeffOn_eq_integral, e, norm_smul, mul_pow, Real.norm_eq_abs, sq_abs, smul_eq_mul] at h
  --> h : HasSum (fun i => 2 ^ 2 * L ^ 2 * ((1 / (L - -L)) ^ 2 * ‖∫ (x : ℝ) in -L..L, ex (↑i * π / L * x) * f x‖ ^ 2)) (2 ^ 2 * L ^ 2 * ((L - -L)⁻¹ * ∫ (x : ℝ) in -L..L, ‖f x‖ ^ 2))
  have e1 (t : ℝ) : 2 ^ 2 * L ^ 2 * ((1 / (L - -L)) ^ 2 * t) = t := by field_simp; /-> ⊢ 2 ^ 2 * t = (1 - -1) ^ 2 * t -/ ring
  have e2 (t : ℝ) : 2 ^ 2 * L ^ 2 * ((L - -L)⁻¹ * t) = 2 * L * t := by field_simp; /-> ⊢ 2 * t = (1 - -1) * t -/ ring
  simpa only [e1, e2] using h

lemma hasSum_int {ι} [Countable ι] {a b : ℝ} (hab : a ≤ b) {f : ι → ℝ → ℝ} {g : ℝ → ℝ}
    (h : ∀ x, HasSum (fun i => f i x) (g x)) (hf : ∀ i, Continuous (f i)) (hg : Continuous g) (h0 : ∀ i x, a < x → 0 ≤ f i x) :
    HasSum (fun i => ∫ x in a..b, f i x) (∫ x in a..b, g x) :=
  intervalIntegral.hasSum_integral_of_dominated_convergence f (fun i => (hf i).aestronglyMeasurable)
    (fun i => ae_of_all _ fun x hx => (abs_of_nonneg (h0 i x (Set.uIoc_of_le hab ▸ hx).1)).le)
    (ae_of_all _ fun x _ => (h x).summable) (by simp only [(h _).tsum_eq]; /-> ⊢ IntervalIntegrable (fun t => g t) volume a b -/ exact hg.intervalIntegrable _ _)
    (ae_of_all _ fun x _ => h x)

open Classical in
def co (L k : ℝ) (F : Space → ℂ) (n : ℤ) : H := if h : Continuous F then
  H.mk (fun r => ∫ θ in -π..π, ex (n * θ) * ∫ z in -L..L, ex (k * z) * F (cyl r θ z)) (by fun_prop) else 0
lemma co_v {F} (h : Continuous F) (L k n r) :
    (co L k F n).v r = ∫ θ in -π..π, ex (n * θ) * ∫ z in -L..L, ex (k * z) * F (cyl r θ z) := by rw [co, dif_pos h]; /-> ⊢ (H.mk (fun r => …) ⋯).v r = ∫ (θ : ℝ) in -π..π, ex (↑n * θ) * ∫ (z : ℝ) in -L..L, ex (k * z) * F (cyl r θ z) -/ rfl

section
variable {L k : ℝ} {F G : Space → ℂ} {σ : ℤ}

lemma co_add (hF : Continuous F) (hG : Continuous G) (n) : co L k (fun x => F x + G x) n = co L k F n + co L k G n := by
  ext r
  --> r : ℝ  ⊢ (co L k (fun x => F x + G x) n).v r = (co L k F n + co L k G n).v r
  rw [H.add_v, co_v hF, co_v hG, co_v (by fun_prop), ← intervalIntegral.integral_add
    (Continuous.intervalIntegrable (by fun_prop) _ _) (Continuous.intervalIntegrable (by fun_prop) _ _)]
  --> ⊢ ∫ (θ : ℝ) in -π..π, ex (↑n * θ) * ∫ (z : ℝ) in -L..L, ex (k * z) * (F (cyl r θ z) + G (cyl r θ z)) = ∫ (x : ℝ) in -π..π, (ex (↑n * x) * ∫ (z : ℝ) in -L..L, ex (k * z) * F (cyl r x z)) + ex (↑n * x) * ∫ (z : ℝ) in -L..L, ex (k * z) * G (cyl r x z)
  congr 1; ext θ
  --> θ : ℝ
  --> ⊢ … = (ex (↑n * θ) * ∫ (z : ℝ) in -L..L, ex (k * z) * F (cyl r θ z)) + ex (↑n * θ) * ∫ (z : ℝ) in -L..L, ex (k * z) * G (cyl r θ z)
  rw [← mul_add, ← intervalIntegral.integral_add
    (Continuous.intervalIntegrable (by fun_prop) _ _) (Continuous.intervalIntegrable (by fun_prop) _ _)]
  --> ⊢ … = ex (↑n * θ) * ∫ (x : ℝ) in -L..L, ex (k * x) * F (cyl r θ x) + ex (k * x) * G (cyl r θ x)
  simp only [mul_add]

lemma parseval (hL : 0 < L) (hF : Continuous F) (hs : Sup L F) (s : ℤ) :
    HasSum (fun p : ℤ × ℤ => ‖co L (p.1 * π / L) F (p.2 + s)‖ ^ 2) (4 * π * L * ∫ x, ‖F x‖ ^ 2) := by
  suffices h : HasSum (fun p : ℤ × ℤ => ‖co L (p.1 * π / L) F p.2‖ ^ 2) (4 * π * L * ∫ x, ‖F x‖ ^ 2) from
    ((Equiv.refl ℤ).prodCongr (Equiv.addRight s)).hasSum_iff.2 h
  rw [integral_cyl hL (by fun_prop) (fun x hx => by simp [hs x hx]), ← intervalIntegral.integral_const_mul]
  --> ⊢ HasSum … (∫ (x : ℝ) in 0..1, 4 * π * L * x • ∫ (θ : ℝ) in -π..π, ∫ (z : ℝ) in -L..L, ‖F (cyl x θ z)‖ ^ 2)
  simp only [norm_def]
  --> ⊢ HasSum (fun p => ∫ (r : ℝ) in 0..1, ‖(co L (↑p.1 * π / L) F p.2).v r‖ ^ 2 * r) …
  refine hasSum_int zero_le_one (fun r => ?_) (fun _ => by fun_prop) (by fun_prop) (fun _ _ _ => by positivity)
  --> r : ℝ
  --> ⊢ HasSum (fun i => ‖(co L (↑i.1 * π / L) F i.2).v r‖ ^ 2 * r) (4 * π * L * r • ∫ (θ : ℝ) in -π..π, ∫ (z : ℝ) in -L..L, ‖F (cyl r θ z)‖ ^ 2)
  have h1 := (hasSum_int (neg_le_self pi_pos.le) (fun θ => parseval1 hL (f := fun z => F (cyl r θ z)) (by fun_prop))
    (fun _ => by fun_prop) (by fun_prop) (fun _ _ _ => by positivity)).mul_left (2 * π)
  --> h1 : HasSum (fun i => 2 * π * ∫ (x : ℝ) in -π..π, ‖∫ (z : ℝ) in -L..L, ex (↑i * π / L * z) * F (cyl r x z)‖ ^ 2) (2 * π * ∫ (x : ℝ) in -π..π, 2 * L * ∫ (z : ℝ) in -L..L, ‖F (cyl r x z)‖ ^ 2)
  have h2 (l : ℤ) := parseval1 pi_pos (f := fun θ => ∫ z in -L..L, ex (l * π / L * z) * F (cyl r θ z)) (by fun_prop)
  --> h2 : ∀ (l : ℤ), HasSum (fun l_1 => ‖∫ (z : ℝ) in -π..π, ex (↑l_1 * π / π * z) * ∫ (z_1 : ℝ) in -L..L, ex (↑l * π / L * z_1) * F (cyl r z z_1)‖ ^ 2) (2 * π * ∫ (z : ℝ) in -π..π, ‖∫ (z_1 : ℝ) in -L..L, ex (↑l * π / L * z_1) * F (cyl r z z_1)‖ ^ 2)
  simp only [mul_div_cancel_right₀ _ pi_ne_zero, ← co_v hF] at h2
  --> h2 : ∀ (l : ℤ), HasSum (fun l_1 => ‖(co L (↑l * π / L) F l_1).v r‖ ^ 2) …
  have h3 : Summable fun p : ℤ × ℤ => ‖(co L (p.1 * π / L) F p.2).v r‖ ^ 2 :=
    (summable_prod_of_nonneg fun _ => sq_nonneg _).2 ⟨fun l => (h2 l).summable, by simp only [(h2 _).tsum_eq]; /-> ⊢ Summable fun x => 2 * π * ∫ (z : ℝ) in -π..π, ‖∫ (z_1 : ℝ) in -L..L, ex (↑x * π / L * z_1) * F (cyl r z z_1)‖ ^ 2 -/ exact h1.summable⟩
  have h4 := h3.hasSum.mul_right r
  --> h4 : HasSum (fun i => ‖(co L (↑i.1 * π / L) F i.2).v r‖ ^ 2 * r) ((∑' (b : ℤ × ℤ), ‖(co L (↑b.1 * π / L) F b.2).v r‖ ^ 2) * r)
  rw [(h3.hasSum.prod_fiberwise h2).unique h1, intervalIntegral.integral_const_mul] at h4
  --> h4 : HasSum … (2 * π * (2 * L * ∫ (x : ℝ) in -π..π, ∫ (z : ℝ) in -L..L, ‖F (cyl r x z)‖ ^ 2) * r)
  have e (t : ℝ) : 4 * π * L * r • t = 2 * π * (2 * L * t) * r := by rw [smul_eq_mul]; /-> ⊢ 4 * π * L * (r * t) = 2 * π * (2 * L * t) * r -/ ring
  rwa [e]

lemma parseval2 (hL : 0 < L) (hF : Continuous F) (sF : Sup L F) (hG : Continuous G) (sG : Sup L G) :
    HasSum (fun p : ℤ × ℤ => rp (co L (p.1 * π / L) F p.2) (co L (p.1 * π / L) G p.2))
      (4 * π * L * ∫ x, (conj (F x) * G x).re) := by
  have s : Sup L fun x => F x + G x := fun x hx => by simp [sF x hx, sG x hx]
  have h := (((parseval hL (by fun_prop) s 0).sub (parseval hL hF sF 0)).sub (parseval hL hG sG 0)).div_const 2
  --> h : HasSum (fun i => (‖co L (↑i.1 * π / L) (fun x => F x + G x) (i.2 + 0)‖ ^ 2 - ‖co L (↑i.1 * π / L) F (i.2 + 0)‖ ^ 2 - ‖co L (↑i.1 * π / L) G (i.2 + 0)‖ ^ 2) / 2) ((((4 * π * L * ∫ (x : Space), ‖F x + G x‖ ^ 2) - 4 * π * L * ∫ (x : Space), ‖F x‖ ^ 2) - 4 * π * L * ∫ (x : Space), ‖G x‖ ^ 2) / 2)
  have i {F : Space → ℂ} (s : Sup L F) (hF : Continuous F) : Integrable fun x => ‖F x‖ ^ 2 :=
    Continuous.integrable_of_hasCompactSupport (by fun_prop) (Sup.compact (L := L) fun x hx => by simp [s x hx])
  have e1 (x y : H) : rp x y = (‖x + y‖ ^ 2 - ‖x‖ ^ 2 - ‖y‖ ^ 2) / 2 := by
    simp only [← rp_self, rp_add_l, rp_add_r, rp_comm y x]; /-> ⊢ rp x y = (rp x x + rp x y + (rp x y + rp y y) - rp x x - rp y y) / 2 -/ ring
  have e2 (x y : ℂ) : (conj x * y).re = (‖x + y‖ ^ 2 - ‖x‖ ^ 2 - ‖y‖ ^ 2) / 2 := by
    simp [Complex.sq_norm, Complex.normSq_apply]; /-> ⊢ x.re * y.re + x.im * y.im = ((x.re + y.re) * (x.re + y.re) + (x.im + y.im) * (x.im + y.im) - (x.re * x.re + x.im * x.im) - (y.re * y.re + y.im * y.im)) / 2 -/ ring
  simp only [e1, e2]
  --> ⊢ HasSum (fun p => (‖co L (↑p.1 * π / L) F p.2 + co L (↑p.1 * π / L) G p.2‖ ^ 2 - ‖co L (↑p.1 * π / L) F p.2‖ ^ 2 - ‖co L (↑p.1 * π / L) G p.2‖ ^ 2) / 2) (4 * π * L * ∫ (x : Space), (‖F x + G x‖ ^ 2 - ‖F x‖ ^ 2 - ‖G x‖ ^ 2) / 2)
  rw [integral_div, integral_sub (by exact (i s (by fun_prop)).sub (i sF hF)) (i sG hG), integral_sub (i s (by fun_prop)) (i sF hF)]
  --> ⊢ HasSum … (4 * π * L * ((((∫ (a : Space), ‖F a + G a‖ ^ 2) - ∫ (a : Space), ‖F a‖ ^ 2) - ∫ (a : Space), ‖G a‖ ^ 2) / 2))
  simpa only [add_zero, co_add hF hG, mul_div_assoc', mul_sub] using h

lemma zeta_cyl (hσ : σ = 1 ∨ σ = -1) (r θ z) : zeta σ (cyl r θ z) = r * ex (-σ * θ) := by
  rcases hσ with rfl | rfl <;> apply Complex.ext <;>
    simp [zeta, ex, Complex.exp_re, Complex.exp_im, -Complex.ofReal_cos, -Complex.ofReal_sin]
lemma ex_add (a b) : ex (a + b) = ex a * ex b := by simp only [ex, Complex.ofReal_add, mul_add, Complex.exp_add]
lemma ex_pow (n : ℕ) (a) : ex (n * a) = ex a ^ n := by rw [ex, ex, ← Complex.exp_nat_mul]; congr 1; push_cast; /-> ⊢ -Complex.I * (↑n * ↑a) = ↑n * (-Complex.I * ↑a) -/ ring

def tst (σ : ℤ) (p q : ℕ) (k : ℝ) (x : Space) : ℂ := zeta (-σ) x ^ p * zeta σ x ^ q * Complex.exp (-Complex.I * k * x 2)
lemma tst_smooth (σ p q k) : ContDiff ℝ (⊤ : ℕ∞) (tst σ p q k) := by unfold tst; /-> ⊢ ContDiff ℝ ↑⊤ fun x => zeta (-σ) x ^ p * zeta σ x ^ q * Complex.exp (-Complex.I * ↑k * ↑(x.ofLp 2)) -/ fun_prop
lemma tst_pd (σ p q k x j) : pd j (tst σ p q k) x = p * tst σ (p - 1) q k x * ![1, -σ * Complex.I, 0] j
    + q * tst σ p (q - 1) k x * ![1, σ * Complex.I, 0] j + tst σ p q k x * ![0, 0, -Complex.I * k] j := by
  refine (((((zeta_grad (-σ) x).pow p).mul ((zeta_grad σ x).pow q)).mul ((Grad.const _ x).mul (Grad.coord 2 x)).exp).pd j).trans ?_
  --> ⊢ zeta (-σ) x ^ p * zeta σ x ^ q * (Complex.exp (-Complex.I * ↑k * ↑(x.ofLp 2)) * ((-Complex.I * ↑k * if 2 = j then 1 else 0) + ↑(x.ofLp 2) * 0)) + Complex.exp (-Complex.I * ↑k * ↑(x.ofLp 2)) * (zeta (-σ) x ^ p * (↑q * zeta σ x ^ (q - 1) * ![1, ↑σ * Complex.I, 0] j) + zeta σ x ^ q * (↑p * zeta (-σ) x ^ (p - 1) * ![1, ↑(-σ) * Complex.I, 0] j)) = …
  fin_cases j <;> simp [tst] <;> ring

lemma mom_co (hL : 0 < L) (hF : Continuous F) (hs : Sup L F) (hσ : σ = 1 ∨ σ = -1) (p q : ℕ) {N n}
    (hN : N = p + q) (hn : n = σ * (p - q)) : ⟪ee N, co L k F n⟫_ℂ = ∫ x, tst σ p q k x * F x := by
  have := (tst_smooth σ p q k).continuous
  --> this : Continuous (tst σ p q k)
  rw [integral_cyl hL (by fun_prop) (fun x hx => by simp [hs x hx]), inner_def]
  --> ⊢ ∫ (r : ℝ) in 0..1, (starRingEnd ℂ) ((ee N).v r) * (co L k F n).v r * ↑r = ∫ (r : ℝ) in 0..1, r • ∫ (θ : ℝ) in -π..π, ∫ (z : ℝ) in -L..L, tst σ p q k (cyl r θ z) * F (cyl r θ z)
  congr 1; ext r
  --> r : ℝ
  --> ⊢ (starRingEnd ℂ) ((ee N).v r) * (co L k F n).v r * ↑r = r • ∫ (θ : ℝ) in -π..π, ∫ (z : ℝ) in -L..L, tst σ p q k (cyl r θ z) * F (cyl r θ z)
  rw [co_v hF, mul_comm, Complex.real_smul]
  --> ⊢ ↑r * ((starRingEnd ℂ) ((ee N).v r) * ∫ (θ : ℝ) in -π..π, ex (↑n * θ) * ∫ (z : ℝ) in -L..L, ex (k * z) * F (cyl r θ z)) = ↑r * …
  congr 1
  --> ⊢ (starRingEnd ℂ) ((ee N).v r) * … = …
  simp only [← intervalIntegral.integral_const_mul]
  --> ⊢ ∫ (x : ℝ) in -π..π, ∫ (x_1 : ℝ) in -L..L, (starRingEnd ℂ) ((ee N).v r) * (ex (↑n * x) * (ex (k * x_1) * F (cyl r x x_1))) = …
  congr 1; ext θ; congr 1; ext z
  --> θ z : ℝ  ⊢ (starRingEnd ℂ) ((ee N).v r) * (ex (↑n * θ) * (ex (k * z) * F (cyl r θ z))) = …
  rw [tst, zeta_cyl hσ, zeta_cyl (by omega), show (n : ℝ) * θ = p * (-((-σ : ℤ) : ℝ) * θ) + q * (-σ * θ) by rw [hn]; push_cast; /-> ⊢ ↑σ * (↑p - ↑q) * θ = ↑p * (- -↑σ * θ) + ↑q * (-↑σ * θ) -/ ring,
    ex_add, ex_pow, ex_pow, hN, ee_v, map_pow, Complex.conj_ofReal, cyl2, ex.eq_1 (k * z), Complex.ofReal_mul, mul_assoc _ (k : ℂ)]
  --> ⊢ ↑r ^ (p + q) * (ex (-↑(-σ) * θ) ^ p * ex (-↑σ * θ) ^ q * (Complex.exp (-Complex.I * (↑k * ↑z)) * F (cyl r θ z))) = (↑r * ex (-↑(-σ) * θ)) ^ p * (↑r * ex (-↑σ * θ)) ^ q * Complex.exp (-Complex.I * (↑k * ↑z)) * F (cyl r θ z)
  ring

structure Nice (L : ℝ) (F : Space → ℂ) : Prop where
  pos : 0 < L
  sm : ContDiff ℝ (⊤ : ℕ∞) F
  s : Sup L F
  ds : ∀ j, Sup L (pd j F)

lemma Sup.int (h : Sup L F) (hF : Continuous F) (hG : Continuous G) : Integrable fun x => G x * F x :=
  Continuous.integrable_of_hasCompactSupport (by fun_prop) (Sup.compact (L := L) fun x hx => by simp [h x hx])

lemma Nice.parts (h : Nice L F) (hG : ContDiff ℝ (⊤ : ℕ∞) G) (j) : ∫ x, G x * pd j F x = -∫ x, pd j G x * F x :=
  integral_mul_fderiv_eq_neg_fderiv_mul_of_integrable (h.s.int h.sm.continuous (pd_cont hG j))
    ((h.ds j).int (pd_cont h.sm j) hG.continuous) (h.s.int h.sm.continuous hG.continuous)
    (fun x _ => hG.differentiable (by simp) x) (fun x _ => h.sm.differentiable (by simp) x)

def Dp (σ : ℤ) (F : Space → ℂ) (x : Space) : ℂ := pd 0 F x + σ * Complex.I * pd 1 F x
lemma Nice.dc (h : Nice L F) (σ) : Continuous (Dp σ F) := (pd_cont h.sm 0).add (continuous_const.mul (pd_cont h.sm 1))
lemma Nice.dsup (h : Nice L F) (σ) : Sup L (Dp σ F) := fun x hx => by simp [Dp, h.ds _ x hx]

lemma Nice.m1 (h : Nice L F) (hσ : σ = 1 ∨ σ = -1) (p q : ℕ) {N n} (hN : N = p + q) (hn : n + σ = σ * (p - q)) :
    ⟪ee N, co L k (Dp σ F) (n + σ)⟫_ℂ = -2 * p * ⟪ee (N - 1), co L k F n⟫_ℂ := by
  have t := tst_smooth σ p q k
  --> t : ContDiff ℝ (↑⊤) (tst σ p q k)
  have : ∫ x, tst σ p q k x * Dp σ F x = -2 * p * ∫ x, tst σ (p - 1) q k x * F x := by
    simp only [Dp, mul_add, mul_left_comm _ (σ * Complex.I)]
    --> ⊢ ∫ (x : Space), tst σ p q k x * pd 0 F x + ↑σ * Complex.I * (tst σ p q k x * pd 1 F x) = …
    rw [integral_add ((h.ds 0).int (pd_cont h.sm 0) t.continuous) (((h.ds 1).int (pd_cont h.sm 1) t.continuous).const_mul _),
      integral_const_mul, h.parts t, h.parts t, mul_neg, ← neg_add, ← integral_const_mul, ← integral_add
      (h.s.int h.sm.continuous (pd_cont t 0)) ((h.s.int h.sm.continuous (pd_cont t 1)).const_mul _), ← integral_neg, ← integral_const_mul]
    --> ⊢ ∫ (a : Space), -(pd 0 (tst σ p q k) a * F a + ↑σ * Complex.I * (pd 1 (tst σ p q k) a * F a)) = ∫ (a : Space), -2 * ↑p * (tst σ (p - 1) q k a * F a)
    congr 1; ext x
    --> x : Space
    --> ⊢ -(pd 0 (tst σ p q k) x * F x + ↑σ * Complex.I * (pd 1 (tst σ p q k) x * F x)) = -2 * ↑p * (tst σ (p - 1) q k x * F x)
    rcases hσ with rfl | rfl <;> simp [tst_pd] <;> ring_nf <;> simp <;> ring
  rw [mom_co h.pos (h.dc σ) (h.dsup σ) hσ p q hN hn, this]
  --> ⊢ -2 * ↑p * ∫ (x : Space), tst σ (p - 1) q k x * F x = -2 * ↑p * ⟪ee (N - 1), co L k F n⟫_ℂ
  rcases p with _ | p
  --> hN : N = 0 + q;  hn : n + σ = σ * (↑0 - ↑q);  t : ContDiff ℝ (↑⊤) (tst σ 0 q k)
  --> this : ∫ (x : Space), tst σ 0 q k x * Dp σ F x = -2 * ↑0 * ∫ (x : Space), tst σ (0 - 1) q k x * F x
  --> ⊢ -2 * ↑0 * ∫ (x : Space), tst σ (0 - 1) q k x * F x = -2 * ↑0 * ⟪ee (N - 1), co L k F n⟫_ℂ
  · simp
  --> hN : N = p + 1 + q;  hn : n + σ = σ * (↑(p + 1) - ↑q);  t : ContDiff ℝ (↑⊤) (tst σ (p + 1) q k)
  --> this : ∫ (x : Space), tst σ (p + 1) q k x * Dp σ F x = -2 * ↑(p + 1) * ∫ (x : Space), tst σ (p + 1 - 1) q k x * F x
  --> ⊢ -2 * ↑(p + 1) * ∫ (x : Space), tst σ (p + 1 - 1) q k x * F x = -2 * ↑(p + 1) * ⟪ee (N - 1), co L k F n⟫_ℂ
  · rw [mom_co h.pos h.sm.continuous h.s hσ p q (by omega) (by push_cast at hn; linarith)]; /-> ⊢ … = -2 * ↑(p + 1) * ∫ (x : Space), tst σ p q k x * F x -/ rfl

lemma Nice.m2 (h : Nice L F) (hσ : σ = 1 ∨ σ = -1) (n l : ℕ) :
    ⟪ee (n + 2 * l), co L k (pd 2 F) (σ * n)⟫_ℂ = Complex.I * k * ⟪ee (n + 2 * l), co L k F (σ * n)⟫_ℂ := by
  rw [mom_co h.pos (pd_cont h.sm 2) (h.ds 2) hσ (n + l) l (by omega) (by simp),
    mom_co h.pos h.sm.continuous h.s hσ (n + l) l (by omega) (by simp), h.parts (tst_smooth _ _ _ _), ← integral_neg, ← integral_const_mul]
  --> ⊢ ∫ (a : Space), -(pd 2 (tst σ (n + l) l k) a * F a) = ∫ (a : Space), Complex.I * ↑k * (tst σ (n + l) l k a * F a)
  congr 1; ext x; simp [tst_pd]; /-> x : Space  ⊢ tst σ (n + l) l k x * (Complex.I * ↑k) * F x = Complex.I * ↑k * (tst σ (n + l) l k x * F x) -/ ring

def En (L k : ℝ) (F : Space → ℂ) (n : ℤ) : ℝ :=
  (‖co L k (Dp 1 F) (n + 1)‖ ^ 2 + ‖co L k (Dp (-1) F) (n + -1)‖ ^ 2) / 2 + ‖co L k (pd 2 F) (n + 0)‖ ^ 2

lemma Nice.mode (h : Nice L F) (k) (N : ℤ) (n : ℕ) (hn : N.natAbs = n) :
    ∃ A, Der n (co L k F N) A ∧ ‖A‖ ^ 2 + k ^ 2 * ‖co L k F N‖ ^ 2 ≤ En L k F N := by
  obtain ⟨σ, hσ, rfl⟩ : ∃ σ : ℤ, (σ = 1 ∨ σ = -1) ∧ N = σ * n := by
    rcases le_total 0 N with h | h
    --> h : 0 ≤ N
    exacts [⟨1, by omega, by omega⟩, ⟨-1, by omega, by omega⟩]
  --> ⊢ ∃ A, Der n (co L k F (σ * ↑n)) A ∧ ‖A‖ ^ 2 + k ^ 2 * ‖co L k F (σ * ↑n)‖ ^ 2 ≤ En L k F (σ * ↑n)
  have hd : Der n (co L k F (σ * n)) (co L k (Dp σ F) (σ * n + σ)) := fun l => by
    --> l : ℕ
    --> ⊢ ⟪ee (n + 1 + 2 * l), co L k (Dp σ F) (σ * ↑n + σ)⟫_ℂ = -2 * (↑n + ↑l + 1) * ⟪ee (n + 2 * l), co L k F (σ * ↑n)⟫_ℂ
    rw [h.m1 hσ (n + l + 1) l (by omega) (by push_cast; ring), show n + 1 + 2 * l - 1 = n + 2 * l by omega]; /-> ⊢ -2 * ↑(n + l + 1) * … = -2 * (↑n + ↑l + 1) * ⟪ee (n + 2 * l), co L k F (σ * ↑n)⟫_ℂ -/ simp
  refine ⟨_, hd, ?_⟩
  --> ⊢ ‖co L k (Dp σ F) (σ * ↑n + σ)‖ ^ 2 + k ^ 2 * ‖co L k F (σ * ↑n)‖ ^ 2 ≤ En L k F (σ * ↑n)
  have h1 : ‖(Complex.I * k) • co L k F (σ * n)‖ ≤ ‖co L k (pd 2 F) (σ * n)‖ := by
    refine norm_le_dual n _ _ (norm_nonneg _) fun N c => le_of_eq_of_le ?_ (norm_inner_le_norm (𝕜 := ℂ) _ _)
    --> N : ℕ;  c : ℕ → ℂ
    --> ⊢ ‖⟪∑ l ∈ Finset.range N, c l • ee (n + 2 * l), …⟫_ℂ‖ = ‖⟪∑ l ∈ Finset.range N, c l • ee (n + 2 * l), co L k (pd 2 F) (σ * ↑n)⟫_ℂ‖
    simp only [sum_inner]; simp only [inner_smul_left]; /-> ⊢ ‖∑ x ∈ Finset.range N, (starRingEnd ℂ) (c x) * ⟪ee (n + 2 * x), …⟫_ℂ‖ = ‖∑ x ∈ Finset.range N, (starRingEnd ℂ) (c x) * ⟪ee (n + 2 * x), co L k (pd 2 F) (σ * ↑n)⟫_ℂ‖ -/ simp only [inner_smul_right, h.m2 hσ]
  have h2 : ‖co L k (Dp σ F) (σ * n + σ)‖ ≤ ‖co L k (Dp (-σ) F) (σ * n + -σ)‖ := by
    let t (l : ℕ) : H := (l + 1 : ℂ)⁻¹ • ((n + l + 1 : ℂ) • ee (n + 1 + 2 * l) - (n : ℂ) • ee (n - 1))
    have hl (l : ℕ) : (l + 1 : ℂ) ≠ 0 := by norm_cast
    have t0 : n * ⟪ee (n - 1), co L k (Dp (-σ) F) (σ * n + -σ)⟫_ℂ = 0 := by
      rcases n with _ | n
      --> hn : (σ * ↑0).natAbs = 0;  hd : Der 0 (co L k F (σ * ↑0)) (co L k (Dp σ F) (σ * ↑0 + σ))
      --> h1 : ‖(Complex.I * ↑k) • co L k F (σ * ↑0)‖ ≤ ‖co L k (pd 2 F) (σ * ↑0)‖
      --> ⊢ ↑0 * ⟪ee (0 - 1), co L k (Dp (-σ) F) (σ * ↑0 + -σ)⟫_ℂ = 0
      · simp
      --> hn : (σ * ↑(n + 1)).natAbs = n + 1
      --> hd : Der (n + 1) (co L k F (σ * ↑(n + 1))) (co L k (Dp σ F) (σ * ↑(n + 1) + σ))
      --> h1 : ‖(Complex.I * ↑k) • co L k F (σ * ↑(n + 1))‖ ≤ ‖co L k (pd 2 F) (σ * ↑(n + 1))‖
      --> ⊢ ↑(n + 1) * ⟪ee (n + 1 - 1), co L k (Dp (-σ) F) (σ * ↑(n + 1) + -σ)⟫_ℂ = 0
      · rw [h.m1 (by omega) 0 n (by omega) (by push_cast; ring)]; /-> ⊢ ↑(n + 1) * (-2 * ↑0 * ⟪ee (n + 1 - 1 - 1), co L k F (σ * ↑(n + 1))⟫_ℂ) = 0 -/ simp
    have t1 (l) : ⟪ee (n + 1 + 2 * l), co L k (Dp σ F) (σ * n + σ)⟫_ℂ = ⟪t l, co L k (Dp (-σ) F) (σ * n + -σ)⟫_ℂ := by
      simp only [t, inner_smul_left, inner_sub_left, map_inv₀, map_add, map_one, map_natCast, t0]
      --> ⊢ … = (↑l + 1)⁻¹ * ((↑n + ↑l + 1) * ⟪ee (n + 1 + 2 * l), co L k (Dp (-σ) F) (σ * ↑n + -σ)⟫_ℂ - 0)
      rw [hd l, h.m1 (σ := -σ) (by omega) (l + 1) (n + l) (by omega) (by push_cast; ring), show n + 1 + 2 * l - 1 = n + 2 * l by omega]
      --> ⊢ -2 * (↑n + ↑l + 1) * ⟪ee (n + 2 * l), co L k F (σ * ↑n)⟫_ℂ = (↑l + 1)⁻¹ * ((↑n + ↑l + 1) * (-2 * ↑(l + 1) * ⟪ee (n + 2 * l), co L k F (σ * ↑n)⟫_ℂ) - 0)
      have := hl l; push_cast; field_simp; /-> this : ↑l + 1 ≠ 0  ⊢ -(2 * (↑n + ↑l + 1) * … * (↑l + 1)) = -(2 * (↑n + ↑l + 1) * … * (↑l + 1)) - 0 -/ ring
    have t2 (l j) : ⟪t l, t j⟫_ℂ = ⟪ee (n + 1 + 2 * l), ee (n + 1 + 2 * j)⟫_ℂ := by
      simp only [t, inner_smul_left, inner_sub_left, inner_smul_right, inner_sub_right, map_inv₀, map_add, map_one, map_natCast, ee_inner]
      --> ⊢ (↑j + 1)⁻¹ * ((↑n + ↑j + 1) * ((↑l + 1)⁻¹ * ((↑n + ↑l + 1) * (1 / (↑(n + 1 + 2 * l) + ↑(n + 1 + 2 * j) + 2)) - ↑n * (1 / (↑(n - 1) + ↑(n + 1 + 2 * j) + 2)))) - ↑n * ((↑l + 1)⁻¹ * ((↑n + ↑l + 1) * (1 / (↑(n + 1 + 2 * l) + ↑(n - 1) + 2)) - ↑n * (1 / (↑(n - 1) + ↑(n - 1) + 2))))) = 1 / (↑(n + 1 + 2 * l) + ↑(n + 1 + 2 * j) + 2)
      simp only [← Complex.ofReal_natCast, ← Complex.ofReal_one, ← Complex.ofReal_ofNat, ← Complex.ofReal_add, ← Complex.ofReal_mul,
        ← Complex.ofReal_div, ← Complex.ofReal_inv, ← Complex.ofReal_sub, Complex.ofReal_inj]
      rcases n with _ | n <;> simp <;> field_simp <;> ring
    refine norm_le_dual (n + 1) _ _ (norm_nonneg _) fun N c => ?_
    --> N : ℕ;  c : ℕ → ℂ
    --> ⊢ ‖⟪∑ l ∈ Finset.range N, c l • ee (n + 1 + 2 * l), co L k (Dp σ F) (σ * ↑n + σ)⟫_ℂ‖ ≤ ‖∑ l ∈ Finset.range N, c l • ee (n + 1 + 2 * l)‖ * ‖co L k (Dp (-σ) F) (σ * ↑n + -σ)‖
    have : ‖∑ l ∈ Finset.range N, c l • ee (n + 1 + 2 * l)‖ = ‖∑ l ∈ Finset.range N, c l • t l‖ := by
      simp only [norm_eq_sqrt_re_inner (𝕜 := ℂ), sum_inner, inner_sum, inner_smul_left, inner_smul_right, t2]
    rw [this]
    --> ⊢ … ≤ ‖∑ l ∈ Finset.range N, c l • t l‖ * ‖co L k (Dp (-σ) F) (σ * ↑n + -σ)‖
    refine le_of_eq_of_le ?_ (norm_inner_le_norm (𝕜 := ℂ) _ _)
    --> ⊢ … = ‖⟪∑ l ∈ Finset.range N, c l • t l, co L k (Dp (-σ) F) (σ * ↑n + -σ)⟫_ℂ‖
    simp only [sum_inner, inner_smul_left, t1]
  replace h1 := pow_le_pow_left₀ (norm_nonneg _) h1 2
  --> h1 : ‖(Complex.I * ↑k) • co L k F (σ * ↑n)‖ ^ 2 ≤ ‖co L k (pd 2 F) (σ * ↑n)‖ ^ 2
  replace h2 := pow_le_pow_left₀ (norm_nonneg _) h2 2
  --> h2 : ‖co L k (Dp σ F) (σ * ↑n + σ)‖ ^ 2 ≤ ‖co L k (Dp (-σ) F) (σ * ↑n + -σ)‖ ^ 2
  rw [norm_smul, norm_mul, Complex.norm_I, one_mul, Complex.norm_real, mul_pow, Real.norm_eq_abs, sq_abs] at h1
  --> h1 : k ^ 2 * ‖co L k F (σ * ↑n)‖ ^ 2 ≤ ‖co L k (pd 2 F) (σ * ↑n)‖ ^ 2
  rw [En, add_zero]
  --> ⊢ … ≤ (‖co L k (Dp 1 F) (σ * ↑n + 1)‖ ^ 2 + ‖co L k (Dp (-1) F) (σ * ↑n + -1)‖ ^ 2) / 2 + ‖co L k (pd 2 F) (σ * ↑n)‖ ^ 2
  rcases hσ with rfl | rfl
  --> hn : (1 * ↑n).natAbs = n;  hd : Der n (co L k F (1 * ↑n)) (co L k (Dp 1 F) (1 * ↑n + 1))
  --> h1 : k ^ 2 * ‖co L k F (1 * ↑n)‖ ^ 2 ≤ ‖co L k (pd 2 F) (1 * ↑n)‖ ^ 2
  --> h2 : ‖co L k (Dp 1 F) (1 * ↑n + 1)‖ ^ 2 ≤ ‖co L k (Dp (-1) F) (1 * ↑n + -1)‖ ^ 2
  --> ⊢ ‖co L k (Dp 1 F) (1 * ↑n + 1)‖ ^ 2 + k ^ 2 * ‖co L k F (1 * ↑n)‖ ^ 2 ≤ (‖co L k (Dp 1 F) (1 * ↑n + 1)‖ ^ 2 + ‖co L k (Dp (-1) F) (1 * ↑n + -1)‖ ^ 2) / 2 + ‖co L k (pd 2 F) (1 * ↑n)‖ ^ 2
  · linarith
  --> hn : (-1 * ↑n).natAbs = n;  hd : Der n (co L k F (-1 * ↑n)) (co L k (Dp (-1) F) (-1 * ↑n + -1))
  --> h1 : k ^ 2 * ‖co L k F (-1 * ↑n)‖ ^ 2 ≤ ‖co L k (pd 2 F) (-1 * ↑n)‖ ^ 2
  --> h2 : ‖co L k (Dp (-1) F) (-1 * ↑n + -1)‖ ^ 2 ≤ ‖co L k (Dp (- -1) F) (-1 * ↑n + - -1)‖ ^ 2
  --> ⊢ ‖co L k (Dp (-1) F) (-1 * ↑n + -1)‖ ^ 2 + k ^ 2 * ‖co L k F (-1 * ↑n)‖ ^ 2 ≤ (‖co L k (Dp 1 F) (-1 * ↑n + 1)‖ ^ 2 + ‖co L k (Dp (-1) F) (-1 * ↑n + -1)‖ ^ 2) / 2 + ‖co L k (pd 2 F) (-1 * ↑n)‖ ^ 2
  · rw [neg_neg] at h2; /-> h2 : ‖co L k (Dp (-1) F) (-1 * ↑n + -1)‖ ^ 2 ≤ ‖co L k (Dp 1 F) (-1 * ↑n + 1)‖ ^ 2 -/ linarith

lemma Nice.sum (h : Nice L F) :
    HasSum (fun p : ℤ × ℤ => En L (p.1 * π / L) F p.2) (4 * π * L * ∫ x, ∑ j, ‖pd j F x‖ ^ 2) := by
  have h1 := (((parseval h.pos (h.dc 1) (h.dsup 1) 1).add (parseval h.pos (h.dc (-1)) (h.dsup _) (-1))).div_const 2).add
    (parseval h.pos (pd_cont h.sm 2) (h.ds 2) 0)
  --> h1 : HasSum (fun b => (‖co L (↑b.1 * π / L) (Dp 1 F) (b.2 + 1)‖ ^ 2 + ‖co L (↑b.1 * π / L) (Dp (-1) F) (b.2 + -1)‖ ^ 2) / 2 + ‖co L (↑b.1 * π / L) (pd 2 F) (b.2 + 0)‖ ^ 2) (((4 * π * L * ∫ (x : Space), ‖Dp 1 F x‖ ^ 2) + 4 * π * L * ∫ (x : Space), ‖Dp (-1) F x‖ ^ 2) / 2 + 4 * π * L * ∫ (x : Space), ‖pd 2 F x‖ ^ 2)
  have i {F : Space → ℂ} (s : Sup L F) (hF : Continuous F) : Integrable fun x => ‖F x‖ ^ 2 :=
    Continuous.integrable_of_hasCompactSupport (by fun_prop) (Sup.compact (L := L) fun x hx => by simp [s x hx])
  have e (x) : ∑ j, ‖pd j F x‖ ^ 2 = (‖Dp 1 F x‖ ^ 2 + ‖Dp (-1) F x‖ ^ 2) / 2 + ‖pd 2 F x‖ ^ 2 := by
    simp [Fin.sum_univ_three, Dp, Complex.sq_norm, Complex.normSq_apply]; /-> ⊢ (pd 0 F x).re * (pd 0 F x).re + (pd 0 F x).im * (pd 0 F x).im + ((pd 1 F x).re * (pd 1 F x).re + (pd 1 F x).im * (pd 1 F x).im) = (((pd 0 F x).re + -(pd 1 F x).im) * ((pd 0 F x).re + -(pd 1 F x).im) + ((pd 0 F x).im + (pd 1 F x).re) * ((pd 0 F x).im + (pd 1 F x).re) + (((pd 0 F x).re + (pd 1 F x).im) * ((pd 0 F x).re + (pd 1 F x).im) + ((pd 0 F x).im + -(pd 1 F x).re) * ((pd 0 F x).im + -(pd 1 F x).re))) / 2 -/ ring
  have i' (σ) := i (h.dsup σ) (h.dc σ)
  --> i' : ∀ (σ : ℤ), Integrable (fun x => ‖Dp σ F x‖ ^ 2) volume
  simp only [e]
  --> ⊢ HasSum … (4 * π * L * ∫ (x : Space), (‖Dp 1 F x‖ ^ 2 + ‖Dp (-1) F x‖ ^ 2) / 2 + ‖pd 2 F x‖ ^ 2)
  rw [integral_add (by exact ((i' _).add (i' _)).div_const _) (i (h.ds 2) (pd_cont h.sm 2)), integral_div, integral_add (i' _) (i' _)]
  --> ⊢ HasSum … (4 * π * L * (((∫ (a : Space), ‖Dp 1 F a‖ ^ 2) + ∫ (a : Space), ‖Dp (-1) F a‖ ^ 2) / 2 + ∫ (a : Space), ‖pd 2 F a‖ ^ 2))
  simpa only [mul_add, mul_div_assoc', En] using h1

lemma co_shear (hF : Continuous F) (hσ : σ = 1 ∨ σ = -1) (n) :
    co L k (fun x => shear (rs x) * zeta σ x * F x) n = GG flattening (co L k F (n - σ)) := by
  ext r
  --> r : ℝ
  --> ⊢ (co L k (fun x => ↑(shear (rs x)) * zeta σ x * F x) n).v r = ((GG flattening) (co L k F (n - σ))).v r
  rw [GG_v, co_v hF, co_v (by fun_prop)]
  --> ⊢ ∫ (θ : ℝ) in -π..π, ex (↑n * θ) * ∫ (z : ℝ) in -L..L, ex (k * z) * (↑(shear (rs (cyl r θ z))) * zeta σ (cyl r θ z) * F (cyl r θ z)) = ↑((2 * (1 - flattening) + 4 * flattening * r ^ 2) * r) * ∫ (θ : ℝ) in -π..π, ex (↑(n - σ) * θ) * ∫ (z : ℝ) in -L..L, ex (k * z) * F (cyl r θ z)
  simp only [← intervalIntegral.integral_const_mul]
  --> ⊢ ∫ (θ : ℝ) in -π..π, ∫ (x : ℝ) in -L..L, ex (↑n * θ) * (ex (k * x) * (↑(shear (rs (cyl r θ x))) * zeta σ (cyl r θ x) * F (cyl r θ x))) = ∫ (x : ℝ) in -π..π, ∫ (x_1 : ℝ) in -L..L, … * (ex (↑(n - σ) * x) * (ex (k * x_1) * F (cyl r x x_1)))
  congr 1; ext θ; congr 1; ext z
  --> θ z : ℝ
  --> ⊢ ex (↑n * θ) * (ex (k * z) * (↑(shear (rs (cyl r θ z))) * zeta σ (cyl r θ z) * F (cyl r θ z))) = … * (ex (↑(n - σ) * θ) * (ex (k * z) * F (cyl r θ z)))
  rw [zeta_cyl hσ, rs_cyl, shear, show ((n - σ : ℤ) : ℝ) * θ = n * θ + -σ * θ by push_cast; ring, ex_add]; push_cast; /-> ⊢ ex (↑n * θ) * (ex (k * z) * ((2 * (1 - ↑flattening) + 4 * ↑flattening * ↑r ^ 2) * (↑r * ex (-↑σ * θ)) * F (cyl r θ z))) = (2 * (1 - ↑flattening) + 4 * ↑flattening * ↑r ^ 2) * ↑r * (ex (↑n * θ) * ex (-↑σ * θ) * (ex (k * z) * F (cyl r θ z))) -/ ring
end
attribute [irreducible] co

theorem claim_of_stable {R : ℝ} (hS : ∀ m k, 0 ≤ k → Stable flattening R m k) : Claim R := by
  replace hS (m k) : Stable flattening R m k := (le_total 0 k).elim (hS m k) fun h => (hS m (-k) (by linarith)).neg
  rintro u ⟨hu, hdiv⟩ -
  --> u : Fin 3 → Space → ℝ
  --> hu : ∀ (i : Fin 3), ContDiff ℝ (↑⊤) (u i) ∧ HasCompactSupport (u i) ∧ tsupport (u i) ⊆ pipe
  --> hdiv : ∀ (x : Space), ∑ i, partialDeriv i (u i) x = 0  ⊢ R * production u ≤ dissipation u
  obtain ⟨L, hL, hB⟩ := (isCompact_iUnion fun i => (hu i).2.1).isBounded.exists_pos_norm_lt
  --> L : ℝ;  hL : L > 0;  hB : ∀ x ∈ ⋃ i, tsupport (u i), ‖x‖ < L
  have out (i x) (hx : 1 < rs x ∨ L ≤ |x 2|) : x ∉ tsupport (u i) := fun h => by
    --> i : Fin 3;  x : Space;  hx : 1 < rs x ∨ L ≤ |x.ofLp 2|;  h : x ∈ tsupport (u i)  ⊢ False
    have h1 : rs x < 1 := (hu i).2.2 h
    have h2 : |x 2| < L := (PiLp.norm_apply_le x 2).trans_lt (hB x (Set.mem_iUnion.2 ⟨i, h⟩))
    rcases hx with h | h <;> linarith
  have s0 (i) : Sup L (u i) := fun x hx => image_eq_zero_of_notMem_tsupport (out i x hx)
  have s1 (i j) : Sup L (partialDeriv j (u i)) := fun x hx => by simp [partialDeriv, fderiv_of_notMem_tsupport ℝ (out i x hx)]
  have sm (i) := (hu i).1
  --> sm : ∀ (i : Fin 3), ContDiff ℝ (↑⊤) (u i)
  have gr (i x) := Grad.real ((sm i).differentiable (by simp) x)
  --> gr : ∀ (i : Fin 3) (x : Space), Grad (fun x => ↑(u i x)) x fun k => ↑(partialDeriv k (u i) x)
  let U (σ : ℤ) (x : Space) : ℂ := u 0 x + σ * Complex.I * u 1 x
  let W (x : Space) : ℂ := u 2 x
  have dU (σ j x) : pd j (U σ) x = partialDeriv j (u 0) x + σ * Complex.I * partialDeriv j (u 1) x :=
    (((gr 0 x).add ((Grad.const _ x).mul (gr 1 x))).pd j).trans (by simp)
  have dW (j x) : pd j W x = partialDeriv j (u 2) x := (gr 2 x).pd j
  have nU (σ) : Nice L (U σ) := ⟨hL, by simp only [U]; fun_prop, fun x hx => by simp [U, s0 _ x hx], fun j x hx => by simp [dU, s1 _ _ x hx]⟩
  have nW : Nice L W := ⟨hL, by simp only [W]; fun_prop, fun x hx => by simp [W, s0 _ x hx], fun j x hx => by simp [dW, s1 _ _ x hx]⟩
  have cU (σ) := (nU σ).sm.continuous
  --> cU : ∀ (σ : ℤ), Continuous (U σ)
  have hD (σ : ℤ) : HasSum (fun p : ℤ × ℤ => En L (p.1 * π / L) (U σ) (p.2 + σ)) _ :=
    ((Equiv.refl ℤ).prodCongr (Equiv.addRight σ)).hasSum_iff.2 (nU σ).sum
  --> hD : ∀ (σ : ℤ), HasSum (fun p => En L (↑p.1 * π / L) (U σ) (p.2 + σ)) (4 * π * L * ∫ (x : Space), ∑ j, ‖pd j (U σ) x‖ ^ 2)
  have hP := parseval2 hL nW.sm.continuous nW.s (G := fun x => shear (rs x) * zeta (-1) x * U 1 x + shear (rs x) * zeta 1 x * U (-1) x)
    (by fun_prop) (fun x hx => by simp [(nU _).s x hx])
  --> hP : HasSum (fun p => rp (co L (↑p.1 * π / L) W p.2) (co L (↑p.1 * π / L) (fun x => ↑(shear (rs x)) * zeta (-1) x * U 1 x + ↑(shear (rs x)) * zeta 1 x * U (-1) x) p.2)) (4 * π * L * ∫ (x : Space), ((starRingEnd ℂ) (W x) * (↑(shear (rs x)) * zeta (-1) x * U 1 x + ↑(shear (rs x)) * zeta 1 x * U (-1) x)).re)
  have key (k : ℝ) (σ : ℤ) (hσ : σ = 1 ∨ σ = -1) (m : ℕ) :
      R * rp (co L k W (σ * m)) (GG flattening (co L k (U σ) (σ * m + σ) + co L k (U (-σ)) (σ * m + -σ))) ≤
      En L k (U σ) (σ * m + σ) + En L k (U (-σ)) (σ * m + -σ) + 2 * En L k W (σ * m) := by
    obtain ⟨A, a1, a2⟩ := (nU σ).mode k (σ * m + σ) (m + 1) (by rcases hσ with rfl | rfl <;> omega)
    --> A : H;  a1 : Der (m + 1) (co L k (U σ) (σ * ↑m + σ)) A
    --> a2 : ‖A‖ ^ 2 + k ^ 2 * ‖co L k (U σ) (σ * ↑m + σ)‖ ^ 2 ≤ En L k (U σ) (σ * ↑m + σ)
    obtain ⟨B, b1, b2⟩ := (nU (-σ)).mode k (σ * m + -σ) (nb m) (by unfold nb; /-> ⊢ (σ * ↑m + -σ).natAbs = if m = 0 then 1 else m - 1 -/ split_ifs <;> rcases hσ with rfl | rfl <;> omega)
    --> B : H;  b1 : Der (nb m) (co L k (U (-σ)) (σ * ↑m + -σ)) B
    --> b2 : ‖B‖ ^ 2 + k ^ 2 * ‖co L k (U (-σ)) (σ * ↑m + -σ)‖ ^ 2 ≤ En L k (U (-σ)) (σ * ↑m + -σ)
    obtain ⟨C, c1, c2⟩ := nW.mode k (σ * m) m (by rcases hσ with rfl | rfl <;> omega)
    --> C : H;  c1 : Der m (co L k W (σ * ↑m)) C
    --> c2 : ‖C‖ ^ 2 + k ^ 2 * ‖co L k W (σ * ↑m)‖ ^ 2 ≤ En L k W (σ * ↑m)
    have := hS m k ![co L k (U σ) (σ * m + σ), co L k (U (-σ)) (σ * m + -σ), Complex.I • co L k W (σ * m), A, B, Complex.I • C] ⟨a1, b1, fun l => by
      --> l : ℕ
      --> ⊢ ⟪ee (m + 1 + 2 * l), ![co L k (U σ) (σ * ↑m + σ), co L k (U (-σ)) (σ * ↑m + -σ), Complex.I • co L k W (σ * ↑m), A, B, Complex.I • C] 5⟫_ℂ = -2 * (↑m + ↑l + 1) * ⟪ee (m + 2 * l), ![co L k (U σ) (σ * ↑m + σ), co L k (U (-σ)) (σ * ↑m + -σ), Complex.I • co L k W (σ * ↑m), A, B, Complex.I • C] 2⟫_ℂ
      simp only [Matrix.cons_val, inner_smul_right, c1 l]; ring, fun l => by
      --> l : ℕ  ⊢ (long)
      have e1 := (nU σ).m1 (k := k) (σ := -σ) (by omega) l (m + l) (N := m + 2 * l) (n := σ * m + σ) (by omega) (by push_cast; /-> ⊢ σ * ↑m + σ + -σ = -σ * (↑l - (↑m + ↑l)) -/ ring)
      --> e1 : ⟪ee (m + 2 * l), co L k (Dp (-σ) (U σ)) (σ * ↑m + σ + -σ)⟫_ℂ = -2 * ↑l * ⟪ee (m + 2 * l - 1), co L k (U σ) (σ * ↑m + σ)⟫_ℂ
      --> ⊢ (long)
      have e2 := (nU (-σ)).m1 (k := k) hσ (m + l) l (N := m + 2 * l) (n := σ * m + -σ) (by omega) (by push_cast; /-> ⊢ σ * ↑m + -σ + σ = σ * (↑m + ↑l - ↑l) -/ ring)
      --> e2 : ⟪ee (m + 2 * l), co L k (Dp σ (U (-σ))) (σ * ↑m + -σ + σ)⟫_ℂ = -2 * ↑(m + l) * ⟪ee (m + 2 * l - 1), co L k (U (-σ)) (σ * ↑m + -σ)⟫_ℂ
      --> ⊢ (long)
      have e3 := nW.m2 (k := k) hσ m l
      --> e3 : ⟪ee (m + 2 * l), co L k (pd 2 W) (σ * ↑m)⟫_ℂ = Complex.I * ↑k * ⟪ee (m + 2 * l), co L k W (σ * ↑m)⟫_ℂ
      --> ⊢ (long)
      have c1 := (nU σ).dc (-σ); have c2 := (nU (-σ)).dc σ; have c3 := pd_cont nW.sm 2
      --> c1 : Continuous (Dp (-σ) (U σ));  c2 : Continuous (Dp σ (U (-σ)));  c3 : Continuous (pd 2 W)
      --> ⊢ (long)
      have e4 : ⟪ee (m + 2 * l), co L k (fun x => Dp (-σ) (U σ) x + Dp σ (U (-σ)) x + pd 2 W x + pd 2 W x) (σ * m)⟫_ℂ = 0 := by
        have this (x) : Dp (-σ) (U σ) x + Dp σ (U (-σ)) x + pd 2 W x + pd 2 W x = 0 := by
          have := hdiv x
          --> this : ∑ i, partialDeriv i (u i) x = 0
          rw [Fin.sum_univ_three] at this
          --> this : partialDeriv 0 (u 0) x + partialDeriv 1 (u 1) x + partialDeriv 2 (u 2) x = 0
          rcases hσ with rfl | rfl <;> apply Complex.ext <;> simp [Dp, dU, dW] <;> linarith
        simp [this, inner_def, co_v continuous_const]
      rw [co_add (by fun_prop) c3, co_add (by fun_prop) c3, co_add c1 c2] at e4
      --> e4 : ⟪ee (m + 2 * l), co L k (Dp (-σ) (U σ)) (σ * ↑m) + co L k (Dp σ (U (-σ))) (σ * ↑m) + co L k (pd 2 W) (σ * ↑m) + co L k (pd 2 W) (σ * ↑m)⟫_ℂ = 0
      --> ⊢ (long)
      simp only [Matrix.cons_val, inner_smul_right, inner_add_right, add_neg_cancel_right, neg_add_cancel_right, Nat.cast_add] at e1 e2 e4 ⊢
      --> e1 : ⟪ee (m + 2 * l), co L k (Dp (-σ) (U σ)) (σ * ↑m)⟫_ℂ = …
      --> e2 : ⟪ee (m + 2 * l), co L k (Dp σ (U (-σ))) (σ * ↑m)⟫_ℂ = -2 * (↑m + ↑l) * …
      --> e4 : ⟪ee (m + 2 * l), co L k (Dp (-σ) (U σ)) (σ * ↑m)⟫_ℂ + ⟪ee (m + 2 * l), co L k (Dp σ (U (-σ))) (σ * ↑m)⟫_ℂ + ⟪ee (m + 2 * l), co L k (pd 2 W) (σ * ↑m)⟫_ℂ + ⟪ee (m + 2 * l), co L k (pd 2 W) (σ * ↑m)⟫_ℂ = 0
      --> ⊢ ↑l * ⟪ee (m + 2 * l - 1), co L k (U σ) (σ * ↑m + σ)⟫_ℂ + (↑m + ↑l) * ⟪ee (m + 2 * l - 1), co L k (U (-σ)) (σ * ↑m + -σ)⟫_ℂ = ↑k * (Complex.I * ⟪ee (m + 2 * l), co L k W (σ * ↑m)⟫_ℂ)
      linear_combination (e1 + e2 + 2 * e3 - e4) / 2⟩
    have e (x y : H) : rp (Complex.I • x) (Complex.I • y) = rp x y := by simp [rp_conj, smul_smul]
    simp only [PP, DD, EE, MM, Matrix.cons_val, e] at this
    simp only [rp_self] at this
    --> this : R * ((rp (co L k W (σ * ↑m)) ((GG flattening) (co L k (U σ) (σ * ↑m + σ) + co L k (U (-σ)) (σ * ↑m + -σ))) + rp (co L k W (σ * ↑m)) ((GG flattening) (co L k (U σ) (σ * ↑m + σ) + co L k (U (-σ)) (σ * ↑m + -σ)))) / 2) ≤ ‖A‖ ^ 2 + ‖B‖ ^ 2 + 2 * ‖C‖ ^ 2 + k ^ 2 * (‖co L k (U σ) (σ * ↑m + σ)‖ ^ 2 + ‖co L k (U (-σ)) (σ * ↑m + -σ)‖ ^ 2 + 2 * ‖co L k W (σ * ↑m)‖ ^ 2)
    linarith
  have fin := hasSum_le (fun p => ?_) (hP.mul_left R) (((hD 1).add (hD (-1))).add (nW.sum.mul_left 2))
  --> fin : R * (4 * π * L * ∫ (x : Space), ((starRingEnd ℂ) (W x) * (↑(shear (rs x)) * zeta (-1) x * U 1 x + ↑(shear (rs x)) * zeta 1 x * U (-1) x)).re) ≤ ((4 * π * L * ∫ (x : Space), ∑ j, ‖pd j (U 1) x‖ ^ 2) + 4 * π * L * ∫ (x : Space), ∑ j, ‖pd j (U (-1)) x‖ ^ 2) + 2 * (4 * π * L * ∫ (x : Space), ∑ j, ‖pd j W x‖ ^ 2)
  · have i {F} (h : Nice L F) : Integrable fun x => ∑ j, ‖pd j F x‖ ^ 2 := by
      have := pd_cont h.sm
      --> this : ∀ (k : Fin 3), Continuous (pd k F)
      exact Continuous.integrable_of_hasCompactSupport (by fun_prop) (Sup.compact (L := L) fun x hx => by simp [h.ds _ x hx])
    have e1 : 2 * dissipation u = (∫ x, ∑ j, ‖pd j (U 1) x‖ ^ 2) + (∫ x, ∑ j, ‖pd j (U (-1)) x‖ ^ 2) + 2 * ∫ x, ∑ j, ‖pd j W x‖ ^ 2 := by
      rw [dissipation, ← integral_const_mul, ← integral_const_mul, ← integral_add (i (nU _)) (i (nU _)),
        ← integral_add (by exact (i (nU _)).add (i (nU _))) ((i nW).const_mul _)]
      --> ⊢ ∫ (a : Space), 2 * ∑ i, ∑ k, partialDeriv k (u i) a ^ 2 = ∫ (a : Space), ∑ j, ‖pd j (U 1) a‖ ^ 2 + ∑ j, ‖pd j (U (-1)) a‖ ^ 2 + 2 * ∑ j, ‖pd j W a‖ ^ 2
      congr 1; ext x
      --> x : Space
      --> ⊢ 2 * ∑ i, ∑ k, partialDeriv k (u i) x ^ 2 = ∑ j, ‖pd j (U 1) x‖ ^ 2 + ∑ j, ‖pd j (U (-1)) x‖ ^ 2 + 2 * ∑ j, ‖pd j W x‖ ^ 2
      simp [Fin.sum_univ_three, dU, dW, Complex.sq_norm, Complex.normSq_apply]; ring
    have e2 : ∫ x, (conj (W x) * (shear (rs x) * zeta (-1) x * U 1 x + shear (rs x) * zeta 1 x * U (-1) x)).re = 2 * production u := by
      rw [production_eq, ← integral_const_mul]
      --> ⊢ … = ∫ (a : Space), 2 * (u 2 a * (shear (rs a) * (a.ofLp 0 * u 0 a + a.ofLp 1 * u 1 a)))
      congr 1; ext x; simp [W, U, zeta]; /-> x : Space  ⊢ u 2 x * (shear (rs x) * x.ofLp 0 * u 0 x + shear (rs x) * x.ofLp 1 * u 1 x + (shear (rs x) * x.ofLp 0 * u 0 x + shear (rs x) * x.ofLp 1 * u 1 x)) = 2 * (u 2 x * (shear (rs x) * (x.ofLp 0 * u 0 x + x.ofLp 1 * u 1 x))) -/ ring
    rw [e2] at fin
    --> fin : R * (4 * π * L * (2 * production u)) ≤ …
    apply le_of_mul_le_mul_left (a := 4 * π * L) _ (by positivity)
    --> ⊢ 4 * π * L * (R * production u) ≤ 4 * π * L * dissipation u
    linear_combination (fin - 4 * π * L * e1) / 2
  --> p : ℤ × ℤ
  --> ⊢ R * rp (co L (↑p.1 * π / L) W p.2) (co L (↑p.1 * π / L) (fun x => ↑(shear (rs x)) * zeta (-1) x * U 1 x + ↑(shear (rs x)) * zeta 1 x * U (-1) x) p.2) ≤ En L (↑p.1 * π / L) (U 1) (p.2 + 1) + En L (↑p.1 * π / L) (U (-1)) (p.2 + -1) + 2 * En L (↑p.1 * π / L) W p.2
  · rw [co_add (by fun_prop) (by fun_prop), co_shear (cU _) (by simp), co_shear (cU _) (by simp), ← map_add]
    --> ⊢ R * rp (co L (↑p.1 * π / L) W p.2) ((GG flattening) (co L (↑p.1 * π / L) (U 1) (p.2 - -1) + co L (↑p.1 * π / L) (U (-1)) (p.2 - 1))) ≤ …
    rcases Int.natAbs_eq p.2 with h | h
    --> h : p.2 = ↑p.2.natAbs
    · simpa only [one_mul, ← h, sub_eq_add_neg, neg_neg] using key (p.1 * π / L) 1 (by simp) p.2.natAbs
    --> h : p.2 = -↑p.2.natAbs
    · rw [add_comm (co _ _ _ _), add_comm (En _ _ _ _)]
      --> ⊢ R * rp (co L (↑p.1 * π / L) W p.2) ((GG flattening) (… + co L (↑p.1 * π / L) (U 1) (p.2 - -1))) ≤ … + En L (↑p.1 * π / L) (U 1) (p.2 + 1) + 2 * En L (↑p.1 * π / L) W p.2
      simpa only [neg_mul, one_mul, ← h, sub_eq_add_neg, neg_neg] using key (p.1 * π / L) (-1) (by simp) p.2.natAbs

end Pipe
end

/-! ## Near the critical wavenumber: second-order perturbation theory, from two approximate eigenfunctions -/
noncomputable section
namespace Pipe
open ComplexConjugate
open scoped InnerProductSpace

/-- A symmetric bilinear form of norm at most `K`. -/
structure Frm (B : Fld → Fld → ℝ) (K : ℝ) : Prop where
  symm : ∀ x y, B x y = B y x
  add : ∀ x y z, B (x + y) z = B x z + B y z
  smul : ∀ (t : ℝ) x y, B ((t : ℂ) • x) y = t * B x y
  bd : ∀ x y, |B x y| ≤ K * (‖x‖ * ‖y‖)

section
variable {B B' : Fld → Fld → ℝ} {K K' : ℝ}
lemma Frm.add' (h : Frm B K) (x y z) : B z (x + y) = B z x + B z y := by simp only [h.symm z, h.add]
lemma Frm.smul' (h : Frm B K) (t : ℝ) (x y) : B y ((t : ℂ) • x) = t * B y x := by simp only [h.symm y, h.smul]
lemma Frm.sub (h : Frm B K) (x y z) : B (x - y) z = B x z - B y z := by
  rw [eq_sub_iff_add_eq, ← h.add, sub_add_cancel]
lemma Frm.mono (h : Frm B K) (h' : K ≤ K') : Frm B K' :=
  ⟨h.symm, h.add, h.smul, fun x y => (h.bd x y).trans (by gcongr)⟩
lemma Frm.mbd (h : Frm B K) {c C : ℝ} (hc : |c| ≤ C) (x y) : |c * B x y| ≤ C * (K * (‖x‖ * ‖y‖)) := by
  rw [abs_mul]; /-> ⊢ |c| * |B x y| ≤ C * (K * (‖x‖ * ‖y‖)) -/ exact mul_le_mul hc (h.bd x y) (abs_nonneg _) ((abs_nonneg _).trans hc)
lemma Frm.comb (h : Frm B K) (h' : Frm B' K') {c C : ℝ} (hc : |c| ≤ C) :
    Frm (fun x y => B x y + c * B' x y) (K + C * K') :=
  ⟨fun x y => by rw [h.symm, h'.symm], fun x y z => by rw [h.add, h'.add]; /-> ⊢ B x z + B y z + c * (B' x z + B' y z) = B x z + c * B' x z + (B y z + c * B' y z) -/ ring,
    fun t x y => by rw [h.smul, h'.smul]; /-> ⊢ t * B x y + c * (t * B' x y) = t * (B x y + c * B' x y) -/ ring,
    fun x y => (abs_add_le _ _).trans (by linarith [h.bd x y, h'.mbd hc x y])⟩
end

lemma perturb (V : Fld → Prop) (hV : ∀ x y (c : ℂ), V x → V y → V (c • x + y))
    (B : ℝ → Fld → Fld → ℝ) (B1 B2 : Fld → Fld → ℝ) {K} (f0 : Frm (B 0) K) (f1 : Frm B1 1000) (f2 : Frm B2 1000)
    (rem : ∀ δ x y, |δ| ≤ 1 → |B δ x y - (B 0 x y + δ * B1 x y + δ ^ 2 * B2 x y)| ≤ |δ| ^ 3 * (1000 * (‖x‖ * ‖y‖)))
    (d : ℝ) (hd : 0 < d) (hd1 : d ≤ 1e-50) (ℓ : Fld → ℂ)
    (gap : ∀ x z, V x → V z → ℓ x = ℓ z → ‖x - z‖ ^ 2 / 20 ≤ B 0 (x - z) (x - z))
    (eig : ∀ δ, δ = 0 ∨ δ = d → ∀ x, ∃ z, V z ∧ ℓ x = ℓ z ∧ ∀ y, V y → |B δ z y| ≤ d ^ 2 * (‖z‖ * ‖y‖))
    (curv : ∀ x, V x → 1e-42 * ‖x‖ ^ 2 ≤ B 1e-19 x x)
    (δ : ℝ) (hδ : |δ| ≤ 1e-19) (x) (hx : V x) : -(1e33 * d ^ 2 * ‖x‖ ^ 2) ≤ B δ x x := by
  obtain ⟨z, hz, hl, hze⟩ := eig 0 (Or.inl rfl) x
  --> z : Fld;  hz : V z;  hl : ℓ x = ℓ z;  hze : ∀ (y : Fld), V y → |B 0 z y| ≤ d ^ 2 * (‖z‖ * ‖y‖)
  have hdd : d ^ 2 ≤ 1e-100 := by nlinarith
  have slope : |B1 z z| ≤ 1e9 * d * ‖z‖ ^ 2 := by
    obtain ⟨w, hw, hl, hwe⟩ := eig d (Or.inr rfl) z
    --> w : Fld;  hw : V w;  hl : ℓ z = ℓ w;  hwe : ∀ (y : Fld), V y → |B d w y| ≤ d ^ 2 * (‖w‖ * ‖y‖)
    have hy : V (z - w) := by simpa [neg_add_eq_sub] using hV w z (-1) hw hz
    have g := gap z w hz hw hl
    --> g : ‖z - w‖ ^ 2 / 20 ≤ B 0 (z - w) (z - w)
    have e (y) (hy : V y) : |B 0 w y + d * B1 w y| ≤ 2001 * d ^ 2 * (‖w‖ * ‖y‖) := by
      have h1 := abs_le.1 (hwe y hy)
      --> h1 : -(d ^ 2 * (‖w‖ * ‖y‖)) ≤ B d w y ∧ B d w y ≤ d ^ 2 * (‖w‖ * ‖y‖)
      have h2 := abs_le.1 ((rem d w y (by rw [abs_of_pos hd]; linarith)).trans
        (mul_le_mul_of_nonneg_right (show |d| ^ 3 ≤ d ^ 2 by
          rw [abs_of_pos hd]; exact pow_le_pow_of_le_one hd.le (by linarith) (by omega)) (by positivity)))
      --> h2 : -(d ^ 2 * (1000 * (‖w‖ * ‖y‖))) ≤ B d w y - (B 0 w y + d * B1 w y + d ^ 2 * B2 w y) ∧ B d w y - (B 0 w y + d * B1 w y + d ^ 2 * B2 w y) ≤ d ^ 2 * (1000 * (‖w‖ * ‖y‖))
      have h3 := abs_le.1 (f2.mbd (abs_of_nonneg (sq_nonneg d)).le w y)
      --> h3 : -(d ^ 2 * (1000 * (‖w‖ * ‖y‖))) ≤ d ^ 2 * B2 w y ∧ d ^ 2 * B2 w y ≤ d ^ 2 * (1000 * (‖w‖ * ‖y‖))
      rw [abs_le]; /-> ⊢ -(2001 * d ^ 2 * (‖w‖ * ‖y‖)) ≤ B 0 w y + d * B1 w y ∧ B 0 w y + d * B1 w y ≤ 2001 * d ^ 2 * (‖w‖ * ‖y‖) -/ constructor <;> linarith [h1.1, h1.2, h2.1, h2.2, h3.1, h3.2]
    have n1 : ‖w‖ ≤ ‖z‖ + ‖z - w‖ := by simpa using norm_sub_le z (z - w)
    have z0 := norm_nonneg z
    --> z0 : 0 ≤ ‖z‖
    have w0 := norm_nonneg w
    --> w0 : 0 ≤ ‖w‖
    have y0 := norm_nonneg (z - w)
    --> y0 : 0 ≤ ‖z - w‖
    have n2 : ‖z - w‖ ≤ 1e5 * d * ‖z‖ := by
      rw [f0.sub] at g
      --> g : ‖z - w‖ ^ 2 / 20 ≤ B 0 z (z - w) - B 0 w (z - w)
      have h1 : ‖z - w‖ ≤ 20 * (d ^ 2 * ‖z‖ + 2001 * d ^ 2 * ‖w‖ + 1000 * d * ‖w‖) := by
        rcases y0.eq_or_lt with h | h
        --> h : 0 = ‖z - w‖
        · rw [← h]; /-> ⊢ 0 ≤ 20 * (d ^ 2 * ‖z‖ + 2001 * d ^ 2 * ‖w‖ + 1000 * d * ‖w‖) -/ positivity
        --> h : 0 < ‖z - w‖
        apply le_of_mul_le_mul_right _ h
        --> ⊢ ‖z - w‖ * ‖z - w‖ ≤ 20 * (d ^ 2 * ‖z‖ + 2001 * d ^ 2 * ‖w‖ + 1000 * d * ‖w‖) * ‖z - w‖
        linarith [(abs_le.1 (hze _ hy)).2, (abs_le.1 (e _ hy)).1, (abs_le.1 (f1.mbd (abs_of_pos hd).le w (z - w))).2]
      linarith [mul_le_mul_of_nonneg_right hd1 (mul_nonneg hd.le z0), mul_le_mul_of_nonneg_right hd1 (mul_nonneg hd.le w0),
        mul_le_mul_of_nonneg_left n1 hd.le, mul_le_mul_of_nonneg_right hd1 y0, mul_nonneg hd.le z0]
    have n3 : ‖w‖ ≤ 2 * ‖z‖ := by linarith [mul_le_mul_of_nonneg_right hd1 z0]
    have h1 : |B1 w z| ≤ 2002 * d * (‖w‖ * ‖z‖) := by
      apply le_of_mul_le_mul_left _ (abs_pos.2 hd.ne')
      --> ⊢ |d| * |B1 w z| ≤ |d| * (2002 * d * (‖w‖ * ‖z‖))
      have h1 := abs_le.1 (e z hz)
      --> h1 : -(2001 * d ^ 2 * (‖w‖ * ‖z‖)) ≤ B 0 w z + d * B1 w z ∧ B 0 w z + d * B1 w z ≤ 2001 * d ^ 2 * (‖w‖ * ‖z‖)
      have h2 := abs_le.1 (hze w hw)
      --> h2 : -(d ^ 2 * (‖z‖ * ‖w‖)) ≤ B 0 z w ∧ B 0 z w ≤ d ^ 2 * (‖z‖ * ‖w‖)
      rw [f0.symm] at h2
      --> h2 : -(d ^ 2 * (‖z‖ * ‖w‖)) ≤ B 0 w z ∧ B 0 w z ≤ d ^ 2 * (‖z‖ * ‖w‖)
      rw [← abs_mul, abs_of_pos hd, abs_le]; /-> ⊢ -(d * (2002 * d * (‖w‖ * ‖z‖))) ≤ d * B1 w z ∧ d * B1 w z ≤ d * (2002 * d * (‖w‖ * ‖z‖)) -/ constructor <;> linarith [h1.1, h1.2, h2.1, h2.2]
    have h2 := f1.bd (z - w) z
    --> h2 : |B1 (z - w) z| ≤ 1000 * (‖z - w‖ * ‖z‖)
    rw [f1.sub] at h2
    --> h2 : |B1 z z - B1 w z| ≤ 1000 * (‖z - w‖ * ‖z‖)
    linarith [abs_sub_abs_le_abs_sub (B1 z z) (B1 w z), mul_le_mul_of_nonneg_right n2 z0,
      mul_le_mul_of_nonneg_right n3 (mul_nonneg hd.le z0), mul_nonneg hd.le (sq_nonneg ‖z‖)]
  have hy : V (x - z) := by simpa [neg_add_eq_sub] using hV z x (-1) hz hx
  have g := gap x z hx hz hl
  --> g : ‖x - z‖ ^ 2 / 20 ≤ B 0 (x - z) (x - z)
  obtain ⟨y, rfl⟩ : ∃ y, x = z + y := ⟨x - z, by simp⟩
  --> ⊢ -(1e33 * d ^ 2 * ‖z + y‖ ^ 2) ≤ B δ (z + y) (z + y)
  rw [add_sub_cancel_left] at hy g
  --> hy : V y;  g : ‖y‖ ^ 2 / 20 ≤ B 0 y y
  have expand (δ : ℝ) (hδ : |δ| ≤ 1e-19) (z : Fld) : |B δ (z + y) (z + y) - (B 0 z z + 2 * B 0 z y + δ * B1 z z) -
      (B 0 y y + 2 * (δ * B1 z y) + δ ^ 2 * B2 z z)| ≤ 3e-16 * (|δ| * ‖z‖ + ‖y‖) ^ 2 := by
    have δ0 := abs_nonneg δ
    --> δ0 : 0 ≤ |δ|
    have h0 : |δ| * ‖z + y‖ ≤ |δ| * ‖z‖ + ‖y‖ := by
      linarith [mul_le_mul_of_nonneg_left (norm_add_le z y) δ0, mul_le_mul_of_nonneg_right hδ (norm_nonneg y), norm_nonneg y]
    have h1 := abs_le.1 (rem δ (z + y) (z + y) (by linarith))
    --> h1 : -(|δ| ^ 3 * (1000 * (‖z + y‖ * ‖z + y‖))) ≤ B δ (z + y) (z + y) - (B 0 (z + y) (z + y) + δ * B1 (z + y) (z + y) + δ ^ 2 * B2 (z + y) (z + y)) ∧ B δ (z + y) (z + y) - (B 0 (z + y) (z + y) + δ * B1 (z + y) (z + y) + δ ^ 2 * B2 (z + y) (z + y)) ≤ |δ| ^ 3 * (1000 * (‖z + y‖ * ‖z + y‖))
    have h2 : |δ| * (|δ| * ‖z + y‖) ^ 2 ≤ 1e-19 * (|δ| * ‖z‖ + ‖y‖) ^ 2 := by gcongr
    have h3 : |δ ^ 2| ≤ 1e-19 * |δ| := by rw [abs_pow, sq]; /-> ⊢ |δ| * |δ| ≤ 1e-19 * |δ| -/ gcongr
    have h4 := abs_le.1 (f1.mbd hδ y y)
    --> h4 : -(1e-19 * (1000 * (‖y‖ * ‖y‖))) ≤ δ * B1 y y ∧ δ * B1 y y ≤ 1e-19 * (1000 * (‖y‖ * ‖y‖))
    have h5 := abs_le.1 (f2.mbd h3 z y)
    --> h5 : -(1e-19 * |δ| * (1000 * (‖z‖ * ‖y‖))) ≤ δ ^ 2 * B2 z y ∧ δ ^ 2 * B2 z y ≤ 1e-19 * |δ| * (1000 * (‖z‖ * ‖y‖))
    have h6 := abs_le.1 (f2.mbd (show |δ ^ 2| ≤ 1e-19 by linarith) y y)
    --> h6 : -(1e-19 * (1000 * (‖y‖ * ‖y‖))) ≤ δ ^ 2 * B2 y y ∧ δ ^ 2 * B2 y y ≤ 1e-19 * (1000 * (‖y‖ * ‖y‖))
    simp only [f0.add, f0.add', f1.add, f1.add', f2.add, f2.add', f0.symm y z, f1.symm y z, f2.symm y z] at h1
    --> h1 : … ≤ B δ (z + y) (z + y) - (B 0 z z + B 0 z y + (B 0 z y + B 0 y y) + δ * (B1 z z + B1 z y + (B1 z y + B1 y y)) + δ ^ 2 * (B2 z z + B2 z y + (B2 z y + B2 y y))) ∧ B δ (z + y) (z + y) - (B 0 z z + B 0 z y + (B 0 z y + B 0 y y) + δ * (B1 z z + B1 z y + (B1 z y + B1 y y)) + δ ^ 2 * (B2 z z + B2 z y + (B2 z y + B2 y y))) ≤ …
    have h7 : 0 ≤ |δ| * ‖z‖ * ‖y‖ := by positivity
    rw [abs_le]; /-> ⊢ -(3e-16 * (|δ| * ‖z‖ + ‖y‖) ^ 2) ≤ … ∧ B δ (z + y) (z + y) - (B 0 z z + 2 * B 0 z y + δ * B1 z z) - (B 0 y y + 2 * (δ * B1 z y) + δ ^ 2 * B2 z z) ≤ 3e-16 * (|δ| * ‖z‖ + ‖y‖) ^ 2 -/ constructor <;> linarith [h1.1, h1.2, h4.1, h4.2, h5.1, h5.2, h6.1, h6.2, sq_nonneg (|δ| * ‖z‖)]
  have e1 := (abs_le.1 (expand δ hδ z)).1
  --> e1 : -(3e-16 * (|δ| * ‖z‖ + ‖y‖) ^ 2) ≤ B δ (z + y) (z + y) - (B 0 z z + 2 * B 0 z y + δ * B1 z z) - (B 0 y y + 2 * (δ * B1 z y) + δ ^ 2 * B2 z z)
  have h19 : |(1e-19 : ℝ)| = 1e-19 := abs_of_pos (by norm_num)
  have e2 := (abs_le.1 (expand 1e-19 h19.le (((1e19 * δ : ℝ) : ℂ) • z))).2
  --> e2 : B 1e-19 (↑(1e19 * δ) • z + y) (↑(1e19 * δ) • z + y) - (B 0 (↑(1e19 * δ) • z) (↑(1e19 * δ) • z) + 2 * B 0 (↑(1e19 * δ) • z) y + 1e-19 * B1 (↑(1e19 * δ) • z) (↑(1e19 * δ) • z)) - (B 0 y y + 2 * (1e-19 * B1 (↑(1e19 * δ) • z) y) + 1e-19 ^ 2 * B2 (↑(1e19 * δ) • z) (↑(1e19 * δ) • z)) ≤ 3e-16 * (|1e-19| * ‖↑(1e19 * δ) • z‖ + ‖y‖) ^ 2
  have c1 := curv _ (hV z y (1e19 * δ : ℝ) hz hy)
  --> c1 : 1e-42 * ‖↑(1e19 * δ) • z + y‖ ^ 2 ≤ B 1e-19 (↑(1e19 * δ) • z + y) (↑(1e19 * δ) • z + y)
  have n1 : ‖((1e19 * δ : ℝ) : ℂ) • z‖ = 1e19 * (|δ| * ‖z‖) := by
    rw [norm_smul, Complex.norm_real, Real.norm_eq_abs, abs_mul, abs_of_pos (by norm_num), mul_assoc]
  have tri (u : Fld) : ‖u‖ ^ 2 ≤ 1.1 * ‖u + y‖ ^ 2 + 11 * ‖y‖ ^ 2 := by
    have : ‖u‖ ^ 2 ≤ (‖u + y‖ + ‖y‖) ^ 2 := by gcongr; /-> ⊢ ‖u‖ ≤ ‖u + y‖ + ‖y‖ -/ simpa using norm_sub_le (u + y) y
    linarith [sq_nonneg (‖u + y‖ - 10 * ‖y‖)]
  have n2 := tri (((1e19 * δ : ℝ) : ℂ) • z)
  --> n2 : ‖↑(1e19 * δ) • z‖ ^ 2 ≤ 1.1 * ‖↑(1e19 * δ) • z + y‖ ^ 2 + 11 * ‖y‖ ^ 2
  rw [n1] at n2
  --> n2 : (1e19 * (|δ| * ‖z‖)) ^ 2 ≤ 1.1 * ‖↑(1e19 * δ) • z + y‖ ^ 2 + 11 * ‖y‖ ^ 2
  simp only [f0.smul, f0.smul', f1.smul, f1.smul', f2.smul, f2.smul', n1, h19] at e2
  --> e2 : … - (1e19 * δ * (1e19 * δ * B 0 z z) + 2 * (1e19 * δ * B 0 z y) + 1e-19 * (1e19 * δ * (1e19 * δ * B1 z z))) - (B 0 y y + 2 * (1e-19 * (1e19 * δ * B1 z y)) + 1e-19 ^ 2 * (1e19 * δ * (1e19 * δ * B2 z z))) ≤ 3e-16 * (1e-19 * (1e19 * (|δ| * ‖z‖)) + ‖y‖) ^ 2
  have t1 := abs_le.1 (hze z hz)
  --> t1 : -(d ^ 2 * (‖z‖ * ‖z‖)) ≤ B 0 z z ∧ B 0 z z ≤ d ^ 2 * (‖z‖ * ‖z‖)
  have t2 := (abs_le.1 (hze y hy)).1
  --> t2 : -(d ^ 2 * (‖z‖ * ‖y‖)) ≤ B 0 z y
  have am {a A : ℝ} (h : |a| ≤ A) := abs_le.1 ((abs_mul δ a).trans_le (mul_le_mul_of_nonneg_left h (abs_nonneg δ)))
  --> am : ∀ {a A : ℝ}, |a| ≤ A → -(|δ| * A) ≤ δ * a ∧ δ * a ≤ |δ| * A
  have t3 := (am slope).1
  --> t3 : -(|δ| * (1e9 * d * ‖z‖ ^ 2)) ≤ δ * B1 z z
  have s1 := (am (abs_le.2 (am (hze z hz)))).2
  --> s1 : δ * (δ * B 0 z z) ≤ |δ| * (|δ| * (d ^ 2 * (‖z‖ * ‖z‖)))
  have s2 := (am (hze y hy)).2
  --> s2 : δ * B 0 z y ≤ |δ| * (d ^ 2 * (‖z‖ * ‖y‖))
  have s3 := (am (abs_le.2 (am slope))).2
  --> s3 : δ * (δ * B1 z z) ≤ |δ| * (|δ| * (1e9 * d * ‖z‖ ^ 2))
  have b1 := (am (f1.bd z y)).1
  --> b1 : -(|δ| * (1000 * (‖z‖ * ‖y‖))) ≤ δ * B1 z y
  have b2 := (am (abs_le.2 (am (f2.bd z z)))).1
  --> b2 : -(|δ| * (|δ| * (1000 * (‖z‖ * ‖z‖)))) ≤ δ * (δ * B2 z z)
  have q1 := sq_nonneg (|δ| * ‖z‖)
  --> q1 : 0 ≤ (|δ| * ‖z‖) ^ 2
  have q2 := sq_nonneg ‖y‖
  --> q2 : 0 ≤ ‖y‖ ^ 2
  have q3 := sq_nonneg (|δ| * ‖z‖ - ‖y‖)
  --> q3 : 0 ≤ (|δ| * ‖z‖ - ‖y‖) ^ 2
  have G1 : 8e-5 * (|δ| * ‖z‖) ^ 2 - 1e-15 * ‖y‖ ^ 2 ≤ B 0 y y + 2 * (δ * B1 z y) + δ ^ 2 * B2 z z := by
    linarith only [e2, c1, n2, s1, s2, s3, q1, q2, q3, mul_le_mul_of_nonneg_right hdd q1, mul_le_mul_of_nonneg_right hd1 q1,
      mul_le_mul_of_nonneg_right hdd (show 0 ≤ |δ| * ‖z‖ * ‖y‖ by positivity)]
  have G2 : 2e-14 * ((|δ| * ‖z‖) ^ 2 + ‖y‖ ^ 2) ≤ B 0 y y + 2 * (δ * B1 z y) + δ ^ 2 * B2 z z := by
    linarith only [G1, g, b1, b2, q1, q2, sq_nonneg (‖y‖ - 40000 * (|δ| * ‖z‖))]
  linarith only [e1, G2, t1.1, t2, t3, q1, q2, q3, sq_nonneg (d * ‖z‖ - d * ‖y‖), sq_nonneg (|δ| * ‖z‖ - 5e22 * d * ‖z‖),
    mul_le_mul_of_nonneg_right hdd q2, mul_le_mul_of_nonneg_left (tri z) (sq_nonneg d), sq_nonneg (d * ‖z + y‖)]

lemma Der.comb {n a A b B} (h : Der n a A) (h' : Der n b B) (c : ℂ) : Der n (c • a + b) (c • A + B) := fun l => by
  --> ⊢ ⟪ee (n + 1 + 2 * l), c • A + B⟫_ℂ = -2 * (↑n + ↑l + 1) * ⟪ee (n + 2 * l), c • a + b⟫_ℂ
  simp only [inner_add_right, inner_smul_right, h l, h' l]; /-> ⊢ c * (-2 * (↑n + ↑l + 1) * ⟪ee (n + 2 * l), a⟫_ℂ) + -2 * (↑n + ↑l + 1) * ⟪ee (n + 2 * l), b⟫_ℂ = -2 * (↑n + ↑l + 1) * (c * ⟪ee (n + 2 * l), a⟫_ℂ + ⟪ee (n + 2 * l), b⟫_ℂ) -/ ring
lemma Adm.comb {m k x y} (h : Adm m k x) (h' : Adm m k y) (c : ℂ) : Adm m k (c • x + y) :=
  ⟨h.a.comb h'.a c, h.b.comb h'.b c, h.w.comb h'.w c, fun l => by
    --> ⊢ ↑l * ⟪ee (m + 2 * l - 1), (c • x + y) 0⟫_ℂ + (↑m + ↑l) * ⟪ee (m + 2 * l - 1), (c • x + y) 1⟫_ℂ = ↑k * ⟪ee (m + 2 * l), (c • x + y) 2⟫_ℂ
    simp only [Pi.add_apply, Pi.smul_apply, inner_add_right, inner_smul_right]; /-> ⊢ ↑l * (c * ⟪ee (m + 2 * l - 1), x 0⟫_ℂ + ⟪ee (m + 2 * l - 1), y 0⟫_ℂ) + (↑m + ↑l) * (c * ⟪ee (m + 2 * l - 1), x 1⟫_ℂ + ⟪ee (m + 2 * l - 1), y 1⟫_ℂ) = ↑k * (c * ⟪ee (m + 2 * l), x 2⟫_ℂ + ⟪ee (m + 2 * l), y 2⟫_ℂ) -/ linear_combination c * h.d l + h'.d l⟩
lemma Adm.smul {m k x} (h : Adm m k x) (c : ℂ) : Adm m k (c • x) := by simpa [sub_smul] using h.comb h (c - 1)

/-- The change of swirl that keeps a field divergence-free when `k` changes. -/
def JJ (n : ℕ) : Fld →ₗ[ℂ] Fld := (n + 1 : ℂ)⁻¹ •
  { toFun := fun x => ![-rho (x 2), rho (x 2), 0, -rho (x 5), rho (x 5) + (2 : ℂ) • x 2, 0]
    map_add' := fun x y => by ext i r; /-> i : Fin (Nat.succ 5);  r : ℝ  ⊢ (![-rho ((x + y) 2), rho ((x + y) 2), 0, -rho ((x + y) 5), rho ((x + y) 5) + 2 • (x + y) 2, 0] i).v r = ((![-rho (x 2), rho (x 2), 0, -rho (x 5), rho (x 5) + 2 • x 2, 0] + ![-rho (y 2), rho (y 2), 0, -rho (y 5), rho (y 5) + 2 • y 2, 0]) i).v r -/ fin_cases i <;> simp <;> ring
    map_smul' := fun x y => by ext i r; fin_cases i <;> simp; ring }
def TT (n : ℕ) (δ : ℝ) (x : Fld) : Fld := x + (δ : ℂ) • JJ n x
lemma JJ_apply (n x) : JJ n x = (n + 1 : ℂ)⁻¹ • ![-rho (x 2), rho (x 2), 0, -rho (x 5), rho (x 5) + (2 : ℂ) • x 2, 0] := rfl
lemma TT_two (n δ x) : TT n δ x 2 = x 2 := by simp [TT, JJ_apply]
lemma TT_zero (n x) : TT n 0 x = x := by simp [TT]
lemma TT_inv (n δ x) : TT n δ (TT n (-δ) x) = x := by ext i r; /-> i : Fin 6;  r : ℝ  ⊢ (TT n δ (TT n (-δ) x) i).v r = (x i).v r -/ fin_cases i <;> simp [TT, JJ_apply, -Matrix.add_cons, -Matrix.smul_cons] <;> ring

lemma JJ_norm (n x) : ‖JJ n x‖ ≤ 3 * ‖x‖ := by
  rw [JJ_apply, norm_smul]
  --> ⊢ ‖(↑n + 1)⁻¹‖ * ‖![-rho (x 2), rho (x 2), 0, -rho (x 5), rho (x 5) + 2 • x 2, 0]‖ ≤ 3 * ‖x‖
  refine (mul_le_of_le_one_left (norm_nonneg _) ?_).trans ((pi_norm_le_iff_of_nonneg (by positivity)).2 fun i => ?_)
  --> ⊢ ‖(↑n + 1)⁻¹‖ ≤ 1
  · rw [norm_inv]; apply inv_le_one_of_one_le₀; norm_cast; /-> ⊢ 1 ≤ n + 1 -/ omega
  --> i : Fin (Nat.succ 0).succ.succ.succ.succ.succ
  --> ⊢ ‖![-rho (x 2), rho (x 2), 0, -rho (x 5), rho (x 5) + 2 • x 2, 0] i‖ ≤ 3 * ‖x‖
  have h1 := norm_add_le (rho (x 5)) ((2 : ℂ) • x 2)
  --> h1 : ‖rho (x 5) + 2 • x 2‖ ≤ ‖rho (x 5)‖ + ‖2 • x 2‖
  rw [norm_smul, Complex.norm_ofNat] at h1
  --> h1 : ‖rho (x 5) + 2 • x 2‖ ≤ ‖rho (x 5)‖ + 2 * ‖x 2‖
  fin_cases i <;> simp <;> linarith [rho_norm (x 2), rho_norm (x 5), norm_le_pi_norm x 2, norm_le_pi_norm x 5, norm_nonneg x]

lemma TT_norm (n) {δ} (h : |δ| ≤ 1e-19) (x) : ‖TT n δ x‖ ≤ 1.1 * ‖x‖ ∧ 0.9 * ‖x‖ ≤ ‖TT n δ x‖ := by
  have h1 : ‖TT n δ x - x‖ ≤ 1e-19 * (3 * ‖x‖) := by
    rw [TT, add_sub_cancel_left, norm_smul, Complex.norm_real]; gcongr; /-> ⊢ ‖δ‖ ≤ 1e-19 -/ exacts [h, JJ_norm n x]
  have := abs_le.1 ((abs_norm_sub_norm_le _ _).trans h1)
  --> this : -(1e-19 * (3 * ‖x‖)) ≤ ‖TT n δ x‖ - ‖x‖ ∧ ‖TT n δ x‖ - ‖x‖ ≤ 1e-19 * (3 * ‖x‖)
  constructor <;> linarith [this.1, this.2, norm_nonneg x]

lemma Adm.shift {n k x} (h : Adm (n + 1) k x) (δ : ℝ) : Adm (n + 1) (k + δ) (TT n δ x) := by
  have hn : (n + 1 : ℂ) ≠ 0 := by norm_cast
  have hb : nb (n + 1) = n := rfl
  have h0 := h.a; have h1 := h.b; have h2 := h.w
  --> h0 : Der (n + 1 + 1) (x 0) (x 3);  h1 : Der (nb (n + 1)) (x 1) (x 4);  h2 : Der (n + 1) (x 2) (x 5)
  rw [hb] at h1
  --> h1 : Der n (x 1) (x 4)
  refine ⟨fun l => ?_, fun l => ?_, fun l => ?_, fun l => ?_⟩ <;>
    simp only [TT, JJ_apply, Pi.add_apply, Pi.smul_apply, Matrix.cons_val, inner_add_right, inner_smul_right,
      inner_neg_right, inner_zero_right, rho_adj, rho_ee, hb]
  --> l : ℕ
  --> ⊢ ⟪ee (n + 1 + 1 + 1 + 2 * l), x 3⟫_ℂ + ↑δ * ((↑n + 1)⁻¹ * -⟪ee (n + 1 + 1 + 1 + 2 * l + 1), x 5⟫_ℂ) = -2 * (↑(n + 1 + 1) + ↑l + 1) * (⟪ee (n + 1 + 1 + 2 * l), x 0⟫_ℂ + ↑δ * ((↑n + 1)⁻¹ * -⟪ee (n + 1 + 1 + 2 * l + 1), x 2⟫_ℂ))
  · rw [h0 l, show n + 1 + 1 + 1 + 2 * l + 1 = n + 1 + 1 + 2 * (l + 1) by omega, h2 (l + 1),
      show n + 1 + 1 + 2 * l + 1 = n + 1 + 2 * (l + 1) by omega]; push_cast; /-> ⊢ -2 * (↑n + 1 + 1 + ↑l + 1) * ⟪ee (n + 1 + 1 + 2 * l), x 0⟫_ℂ + ↑δ * ((↑n + 1)⁻¹ * -(-2 * (↑n + 1 + (↑l + 1) + 1) * ⟪ee (n + 1 + 2 * (l + 1)), x 2⟫_ℂ)) = -2 * (↑n + 1 + 1 + ↑l + 1) * (⟪ee (n + 1 + 1 + 2 * l), x 0⟫_ℂ + ↑δ * ((↑n + 1)⁻¹ * -⟪ee (n + 1 + 2 * (l + 1)), x 2⟫_ℂ)) -/ ring
  --> l : ℕ
  --> ⊢ ⟪ee (n + 1 + 2 * l), x 4⟫_ℂ + ↑δ * ((↑n + 1)⁻¹ * (⟪ee (n + 1 + 2 * l + 1), x 5⟫_ℂ + 2 * ⟪ee (n + 1 + 2 * l), x 2⟫_ℂ)) = -2 * (↑n + ↑l + 1) * (⟪ee (n + 2 * l), x 1⟫_ℂ + ↑δ * ((↑n + 1)⁻¹ * ⟪ee (n + 2 * l + 1), x 2⟫_ℂ))
  · rw [h1 l, show n + 1 + 2 * l + 1 = n + 1 + 1 + 2 * l by omega, h2 l,
      show n + 2 * l + 1 = n + 1 + 2 * l by omega]; push_cast; /-> ⊢ -2 * (↑n + ↑l + 1) * ⟪ee (n + 2 * l), x 1⟫_ℂ + ↑δ * ((↑n + 1)⁻¹ * (-2 * (↑n + 1 + ↑l + 1) * ⟪ee (n + 1 + 2 * l), x 2⟫_ℂ + 2 * ⟪ee (n + 1 + 2 * l), x 2⟫_ℂ)) = -2 * (↑n + ↑l + 1) * (⟪ee (n + 2 * l), x 1⟫_ℂ + ↑δ * ((↑n + 1)⁻¹ * ⟪ee (n + 1 + 2 * l), x 2⟫_ℂ)) -/ ring
  --> l : ℕ
  --> ⊢ ⟪ee (n + 1 + 1 + 2 * l), x 5⟫_ℂ + ↑δ * ((↑n + 1)⁻¹ * 0) = -2 * (↑(n + 1) + ↑l + 1) * (⟪ee (n + 1 + 2 * l), x 2⟫_ℂ + ↑δ * ((↑n + 1)⁻¹ * 0))
  · rw [h2 l]; /-> ⊢ -2 * (↑(n + 1) + ↑l + 1) * ⟪ee (n + 1 + 2 * l), x 2⟫_ℂ + ↑δ * ((↑n + 1)⁻¹ * 0) = … -/ ring
  --> l : ℕ
  --> ⊢ ↑l * (⟪ee (n + 1 + 2 * l - 1), x 0⟫_ℂ + ↑δ * ((↑n + 1)⁻¹ * -⟪ee (n + 1 + 2 * l - 1 + 1), x 2⟫_ℂ)) + (↑(n + 1) + ↑l) * (⟪ee (n + 1 + 2 * l - 1), x 1⟫_ℂ + ↑δ * ((↑n + 1)⁻¹ * ⟪ee (n + 1 + 2 * l - 1 + 1), x 2⟫_ℂ)) = ↑(k + δ) * (⟪ee (n + 1 + 2 * l), x 2⟫_ℂ + ↑δ * ((↑n + 1)⁻¹ * 0))
  · have := h.d l
    --> this : ↑l * ⟪ee (n + 1 + 2 * l - 1), x 0⟫_ℂ + (↑(n + 1) + ↑l) * ⟪ee (n + 1 + 2 * l - 1), x 1⟫_ℂ = ↑k * ⟪ee (n + 1 + 2 * l), x 2⟫_ℂ
    rw [show n + 1 + 2 * l - 1 + 1 = n + 1 + 2 * l by omega]; push_cast at *
    --> this : … + (↑n + 1 + ↑l) * ⟪ee (n + 1 + 2 * l - 1), x 1⟫_ℂ = ↑k * ⟪ee (n + 1 + 2 * l), x 2⟫_ℂ
    --> ⊢ ↑l * (⟪ee (n + 1 + 2 * l - 1), x 0⟫_ℂ + ↑δ * ((↑n + 1)⁻¹ * -⟪ee (n + 1 + 2 * l), x 2⟫_ℂ)) + (↑n + 1 + ↑l) * (⟪ee (n + 1 + 2 * l - 1), x 1⟫_ℂ + ↑δ * ((↑n + 1)⁻¹ * ⟪ee (n + 1 + 2 * l), x 2⟫_ℂ)) = (↑k + ↑δ) * …
    linear_combination this + δ * ⟪ee (n + 1 + 2 * l), x 2⟫_ℂ * mul_inv_cancel₀ hn

lemma frm_rp (i : Fin 6) : Frm (fun x y => rp (x i) (y i)) 1 :=
  ⟨fun _ _ => rp_comm _ _, fun _ _ _ => rp_add_l _ _ _, fun _ _ _ => rp_smul_l _ _ _,
    fun x y => by simpa using rp_bd (norm_le_pi_norm x i) (norm_le_pi_norm y i)⟩
lemma frm_E : Frm EE 4 := by
  have := (((frm_rp 3).comb (frm_rp 4) abs_one.le).comb (frm_rp 5) abs_two.le).mono (K' := 4) (by norm_num)
  --> this : Frm (fun x y => rp (x 3) (y 3) + 1 * rp (x 4) (y 4) + 2 * rp (x 5) (y 5)) 4
  simp only [one_mul] at this; /-> this : Frm (fun x y => rp (x 3) (y 3) + rp (x 4) (y 4) + 2 * rp (x 5) (y 5)) 4 -/ exact this
lemma frm_M : Frm MM 4 := by
  have := (((frm_rp 0).comb (frm_rp 1) abs_one.le).comb (frm_rp 2) abs_two.le).mono (K' := 4) (by norm_num)
  --> this : Frm (fun x y => rp (x 0) (y 0) + 1 * rp (x 1) (y 1) + 2 * rp (x 2) (y 2)) 4
  simp only [one_mul] at this; /-> this : Frm (fun x y => rp (x 0) (y 0) + rp (x 1) (y 1) + 2 * rp (x 2) (y 2)) 4 -/ exact this
lemma frm_P (f) : Frm (PP f) (2 * gm f) := by
  refine ⟨fun x y => by simp only [PP]; ring, fun x y z => ?_, fun t x y => ?_, fun x y => ?_⟩
  --> x y z : Fld  ⊢ PP f (x + y) z = PP f x z + PP f y z
  · simp only [PP, Pi.add_apply, map_add, smul_add, rp_add_l, rp_add_r]; ring
  --> t : ℝ;  x y : Fld  ⊢ PP f (↑t • x) y = t * PP f x y
  · simp only [PP, Pi.smul_apply, ← smul_add, map_smul, smul_comm Complex.I (t : ℂ), rp_smul_l, rp_smul_r]; /-> ⊢ (t * rp (x 2) (Complex.I • (GG f) (y 0 + y 1)) + t * rp (y 2) (Complex.I • (GG f) (x 0 + x 1))) / 2 = t * ((rp (x 2) (Complex.I • (GG f) (y 0 + y 1)) + rp (y 2) (Complex.I • (GG f) (x 0 + x 1))) / 2) -/ ring
  --> x y : Fld  ⊢ |PP f x y| ≤ 2 * gm f * (‖x‖ * ‖y‖)
  · have h (x y : Fld) := abs_le.1 (rp_bd (norm_le_pi_norm x 2) (y := Complex.I • GG f (y 0 + y 1)) (b := gm f * (‖y‖ + ‖y‖)) (by
      --> ⊢ ‖Complex.I • (GG f) (y 0 + y 1)‖ ≤ gm f * (‖y‖ + ‖y‖)
      rw [norm_smul, Complex.norm_I, one_mul]
      --> ⊢ ‖(GG f) (y 0 + y 1)‖ ≤ gm f * (‖y‖ + ‖y‖)
      exact (GG_norm _ _).trans (mul_le_mul_of_nonneg_left (norm_add_le_of_le (norm_le_pi_norm y 0) (norm_le_pi_norm y 1)) (gm_nonneg f))))
    --> h : ∀ (x y : Fld), -(‖x‖ * (gm f * (‖y‖ + ‖y‖))) ≤ rp (x 2) (Complex.I • (GG f) (y 0 + y 1)) ∧ rp (x 2) (Complex.I • (GG f) (y 0 + y 1)) ≤ ‖x‖ * (gm f * (‖y‖ + ‖y‖))
    rw [PP, abs_le]; /-> ⊢ -(2 * gm f * (‖x‖ * ‖y‖)) ≤ (rp (x 2) (Complex.I • (GG f) (y 0 + y 1)) + rp (y 2) (Complex.I • (GG f) (x 0 + x 1))) / 2 ∧ (rp (x 2) (Complex.I • (GG f) (y 0 + y 1)) + rp (y 2) (Complex.I • (GG f) (x 0 + x 1))) / 2 ≤ 2 * gm f * (‖x‖ * ‖y‖) -/ constructor <;> linarith [(h x y).1, (h x y).2, (h y x).1, (h y x).2]
def QQ (f R k : ℝ) (x y : Fld) : ℝ := DD k x y - R * PP f x y
lemma frm_Q (f R k) : Frm (QQ f R k) (4 + k ^ 2 * 4 + |R| * (2 * gm f)) := by
  have := (frm_E.comb frm_M (abs_of_nonneg (sq_nonneg k)).le).comb (frm_P f) (abs_neg R).le
  --> this : Frm (fun x y => EE x y + k ^ 2 * MM x y + -R * PP f x y) (4 + k ^ 2 * 4 + |R| * (2 * gm f))
  simp only [neg_mul, ← sub_eq_add_neg] at this; /-> this : Frm (fun x y => EE x y + k ^ 2 * MM x y - R * PP f x y) (4 + k ^ 2 * 4 + |R| * (2 * gm f)) -/ exact this
lemma QQ_conj (f R k) (c : ℂ) (x y) : QQ f R k (c • x) y = QQ f R k x (conj c • y) := by
  simp only [QQ, DD, EE, MM, PP, Pi.smul_apply, ← smul_add, map_smul, rp_conj, Complex.conj_conj, smul_comm Complex.I]

lemma Frm.j1 {B} (h : Frm B 4) (n) : Frm (fun x y => B (JJ n x) y + B x (JJ n y)) 24 :=
  ⟨fun x y => by rw [h.symm x, h.symm y, add_comm], fun x y z => by simp only [map_add, h.add]; /-> ⊢ B ((JJ n) x) z + B ((JJ n) y) z + (B x ((JJ n) z) + B y ((JJ n) z)) = B ((JJ n) x) z + B x ((JJ n) z) + (B ((JJ n) y) z + B y ((JJ n) z)) -/ ring,
    fun t x y => by simp only [map_smul, h.smul]; ring, fun x y => (abs_add_le _ _).trans (by
      --> ⊢ |B ((JJ n) x) y| + |B x ((JJ n) y)| ≤ 24 * (‖x‖ * ‖y‖)
      nlinarith [h.bd (JJ n x) y, h.bd x (JJ n y), JJ_norm n x, JJ_norm n y, norm_nonneg x, norm_nonneg y])⟩
lemma Frm.j2 {B} (h : Frm B 4) (n) : Frm (fun x y => B (JJ n x) (JJ n y)) 36 :=
  ⟨fun x y => h.symm _ _, fun x y z => by simp only [map_add, h.add], fun t x y => by simp only [map_smul, h.smul],
    fun x y => (h.bd _ _).trans (by linarith [mul_le_mul (JJ_norm n x) (JJ_norm n y) (norm_nonneg _) (by positivity)])⟩

lemma margin {R R' P D η N : ℝ} (hR : 0 ≤ R) (hη : 0 ≤ η) (h1 : η ≤ 1) (h : R ≤ R' * (1 - η)) (hP : R' * P ≤ D) (hN : N ^ 2 ≤ D) :
    η * N ^ 2 ≤ D - R * P := by
  have := mul_le_mul_of_nonneg_left hN hη
  --> this : η * N ^ 2 ≤ η * D
  rcases le_total 0 P with h2 | h2
  --> h2 : 0 ≤ P
  · nlinarith
  --> h2 : P ≤ 0
  · nlinarith [sq_nonneg N]

lemma near {f R Rp Rl k d : ℝ} {n : ℕ} (hk : |k| ≤ 3) (hd : 0 < d) (hd1 : d ≤ 1e-50) (hR : 0 < R)
    (hRp : R ≤ Rp * (1 - 1e-41)) (hRl : 0 ≤ Rl) (hl : Rl * (1 + 1e34 * d ^ 2) ≤ R)
    (hgap : ∀ δ, δ = 0 ∨ δ = d → Gap f (1.1 * Rp) (n + 1) (k + δ))
    (heig : ∀ δ, δ = 0 ∨ δ = d → Eig f R (n + 1) (k + δ) (d ^ 2 / 2))
    (hcurv : Stable f Rp (n + 1) (k + 1e-19)) (δ : ℝ) (hδ : |δ| ≤ 1e-19) : Stable f Rl (n + 1) (k + δ) := by
  have k2 : |k ^ 2| ≤ 3 ^ 2 := by rw [abs_pow]; /-> ⊢ |k| ^ 2 ≤ 3 ^ 2 -/ gcongr
  have k1 : |2 * k| ≤ 2 * 3 := by rw [abs_mul, abs_two]; /-> ⊢ 2 * |k| ≤ 2 * 3 -/ gcongr
  have gap (δ) (h : δ = 0 ∨ δ = d) (x) (hx : Adm (n + 1) (k + δ) x) (hl : ⟪ee (n + 1), x 2⟫_ℂ = 0) :
      1 / 20 * ‖x‖ ^ 2 ≤ QQ f R (k + δ) x x :=
    margin hR.le (by norm_num) (by norm_num) (by linarith) (hgap δ h x hx hl) hx.norm_le
  have main := perturb (Adm (n + 1) k) (fun x y c h h' => h.comb h' c) (fun δ x y => QQ f R (k + δ) (TT n δ x) (TT n δ y)) _ _
    (by simpa only [TT_zero, add_zero] using frm_Q f R k)
    ((((frm_E.j1 n).comb (frm_M.j1 n) k2).comb frm_M k1).mono (by norm_num))
    (((((frm_E.j2 n).comb (frm_M.j2 n) k2).comb (frm_M.j1 n) k1).comb frm_M abs_one.le).mono (by norm_num))
    ?_ d hd hd1 (fun x => ⟪ee (n + 1), x 2⟫_ℂ) ?_ ?_ ?_ δ hδ
  --> main : ∀ (x : Fld), Adm (n + 1) k x → -(1e33 * d ^ 2 * ‖x‖ ^ 2) ≤ QQ f R (k + δ) (TT n δ x) (TT n δ x)
  · intro x hx
    --> x : Fld;  hx : Adm (n + 1) (k + δ) x  ⊢ Rl * PP f x x ≤ DD (k + δ) x x
    have h1 := main (TT n (-δ) x) (by simpa using hx.shift (-δ))
    --> h1 : -(1e33 * d ^ 2 * ‖TT n (-δ) x‖ ^ 2) ≤ QQ f R (k + δ) (TT n δ (TT n (-δ) x)) (TT n δ (TT n (-δ) x))
    simp only [TT_inv, QQ] at h1
    --> h1 : -(1e33 * d ^ 2 * ‖TT n (-δ) x‖ ^ 2) ≤ DD (k + δ) x x - R * PP f x x
    have h2 : ‖TT n (-δ) x‖ ^ 2 ≤ (1.1 * ‖x‖) ^ 2 := by gcongr; /-> ⊢ ‖TT n (-δ) x‖ ≤ 1.1 * ‖x‖ -/ exact (TT_norm n (by rwa [abs_neg]) x).1
    have h3 := DD_nonneg (k + δ) x
    --> h3 : 0 ≤ DD (k + δ) x x
    have h4 : ‖TT n (-δ) x‖ ^ 2 ≤ 10 * DD (k + δ) x x := by linarith [hx.norm_le]
    have h5 : R * PP f x x ≤ (1 + 1e34 * d ^ 2) * DD (k + δ) x x := by linarith [mul_le_mul_of_nonneg_left h4 (sq_nonneg d)]
    apply le_of_mul_le_mul_left _ hR
    --> ⊢ R * (Rl * PP f x x) ≤ R * DD (k + δ) x x
    linarith [mul_le_mul_of_nonneg_left h5 hRl, mul_le_mul_of_nonneg_right hl h3]
  --> ⊢ ∀ (δ : ℝ) (x y : Fld), |δ| ≤ 1 → |QQ f R (k + δ) (TT n δ x) (TT n δ y) - (QQ f R (k + 0) (TT n 0 x) (TT n 0 y) + δ * (EE ((JJ n) x) y + EE x ((JJ n) y) + k ^ 2 * (MM ((JJ n) x) y + MM x ((JJ n) y)) + 2 * k * MM x y) + δ ^ 2 * (EE ((JJ n) x) ((JJ n) y) + k ^ 2 * MM ((JJ n) x) ((JJ n) y) + 2 * k * (MM ((JJ n) x) y + MM x ((JJ n) y)) + 1 * MM x y))| ≤ |δ| ^ 3 * (1000 * (‖x‖ * ‖y‖))
  · intro δ x y hδ
    --> hδ✝ : |δ✝| ≤ 1e-19;  x y : Fld;  hδ : |δ| ≤ 1
    convert ((((frm_M.j1 n).comb (frm_M.j2 n) k1).comb (frm_M.j2 n) hδ).mono (K' := 1000) (by norm_num)).mbd (abs_pow δ 3).le x y using 2
    --> ⊢ … = δ ^ 3 * (MM ((JJ n) x) y + MM x ((JJ n) y) + 2 * k * MM ((JJ n) x) ((JJ n) y) + δ * MM ((JJ n) x) ((JJ n) y))
    have : PP f (TT n δ x) (TT n δ y) = PP f x y := by
      have (x : Fld) : TT n δ x 0 + TT n δ x 1 = x 0 + x 1 := by
        simp only [TT, JJ_apply, Pi.add_apply, Pi.smul_apply, Matrix.cons_val]; /-> ⊢ x 0 + ↑δ • (↑n + 1)⁻¹ • -rho (x 2) + (x 1 + ↑δ • (↑n + 1)⁻¹ • rho (x 2)) = x 0 + x 1 -/ module
      simp only [PP, TT_two, this]
    simp only [QQ, this, TT_zero]
    --> ⊢ DD (k + δ) (TT n δ x) (TT n δ y) - R * PP f x y - (DD (k + 0) x y - R * PP f x y + … + …) = …
    simp only [DD, TT, frm_E.add, frm_E.add', frm_E.smul, frm_E.smul', frm_M.add, frm_M.add', frm_M.smul, frm_M.smul']
    --> ⊢ EE x y + δ * EE x ((JJ n) y) + (δ * EE ((JJ n) x) y + δ * (δ * EE ((JJ n) x) ((JJ n) y))) + (k + δ) ^ 2 * (MM x y + δ * MM x ((JJ n) y) + (δ * MM ((JJ n) x) y + δ * (δ * MM ((JJ n) x) ((JJ n) y)))) - R * PP f x y - (EE x y + (k + 0) ^ 2 * MM x y - R * PP f x y + … + …) = …
    ring
  --> ⊢ ∀ (x z : Fld), Adm (n + 1) k x → Adm (n + 1) k z → ⟪ee (n + 1), x 2⟫_ℂ = ⟪ee (n + 1), z 2⟫_ℂ → ‖x - z‖ ^ 2 / 20 ≤ QQ f R (k + 0) (TT n 0 (x - z)) (TT n 0 (x - z))
  · intro x z hx hz h
    --> x z : Fld;  hx : Adm (n + 1) k x;  hz : Adm (n + 1) k z
    --> h : ⟪ee (n + 1), x 2⟫_ℂ = ⟪ee (n + 1), z 2⟫_ℂ
    have := gap 0 (Or.inl rfl) (x - z) (by simpa [neg_add_eq_sub] using hz.comb hx (-1)) (by simp [inner_sub_right, h])
    --> this : 1 / 20 * ‖x - z‖ ^ 2 ≤ QQ f R (k + 0) (x - z) (x - z)
    simp only [TT_zero]; /-> ⊢ ‖x - z‖ ^ 2 / 20 ≤ QQ f R (k + 0) (x - z) (x - z) -/ linarith
  --> ⊢ ∀ (δ : ℝ), δ = 0 ∨ δ = d → ∀ (x : Fld), ∃ z, Adm (n + 1) k z ∧ ⟪ee (n + 1), x 2⟫_ℂ = ⟪ee (n + 1), z 2⟫_ℂ ∧ ∀ (y : Fld), Adm (n + 1) k y → |QQ f R (k + δ) (TT n δ z) (TT n δ y)| ≤ d ^ 2 * (‖z‖ * ‖y‖)
  · intro δ h x
    --> hδ : |δ✝| ≤ 1e-19;  h : δ = 0 ∨ δ = d;  x : Fld
    obtain ⟨v, hv, h0, he⟩ := heig δ h
    --> v : Fld;  hv : Adm (n + 1) (k + δ) v;  h0 : 0 < ‖v‖
    --> he : ∀ (y : Fld), Adm (n + 1) (k + δ) y → |DD (k + δ) v y - R * PP f v y| ≤ d ^ 2 / 2 * (‖v‖ * ‖y‖)
    have hδ : |δ| ≤ 1e-19 := by rw [abs_le]; /-> ⊢ -1e-19 ≤ δ ∧ δ ≤ 1e-19 -/ rcases h with h | h <;> constructor <;> linarith
    have h1 : ⟪ee (n + 1), v 2⟫_ℂ ≠ 0 := fun h1 => by
      --> h1 : ⟪ee (n + 1), v 2⟫_ℂ = 0  ⊢ False
      have := (gap δ h v hv h1).trans ((le_abs_self _).trans (he v hv))
      --> this : 1 / 20 * ‖v‖ ^ 2 ≤ d ^ 2 / 2 * (‖v‖ * ‖v‖)
      have hdd : d ^ 2 ≤ 1e-100 := by nlinarith only [hd, hd1]
      nlinarith only [this, hdd, mul_pos h0 h0]
    obtain ⟨c, hc⟩ : ∃ c, ⟪ee (n + 1), x 2⟫_ℂ = c * ⟪ee (n + 1), v 2⟫_ℂ := ⟨_, (div_mul_cancel₀ _ h1).symm⟩
    refine ⟨TT n (-δ) (c • v), by simpa using (hv.smul c).shift (-δ), by rw [TT_two, Pi.smul_apply, inner_smul_right, hc], fun y hy => ?_⟩
    --> y : Fld;  hy : Adm (n + 1) k y
    --> ⊢ |QQ f R (k + δ) (TT n δ (TT n (-δ) (c • v))) (TT n δ y)| ≤ d ^ 2 * (‖TT n (-δ) (c • v)‖ * ‖y‖)
    have h2 := (TT_norm n hδ (TT n (-δ) (c • v))).1
    --> h2 : ‖TT n δ (TT n (-δ) (c • v))‖ ≤ 1.1 * ‖TT n (-δ) (c • v)‖
    rw [TT_inv, norm_smul] at h2
    --> h2 : ‖c‖ * ‖v‖ ≤ 1.1 * ‖TT n (-δ) (c • v)‖
    rw [TT_inv, QQ_conj]
    --> ⊢ |QQ f R (k + δ) v ((starRingEnd ℂ) c • TT n δ y)| ≤ d ^ 2 * (‖TT n (-δ) (c • v)‖ * ‖y‖)
    refine (he _ ((hy.shift δ).smul _)).trans ?_
    --> ⊢ d ^ 2 / 2 * (‖v‖ * ‖(starRingEnd ℂ) c • TT n δ y‖) ≤ d ^ 2 * (‖TT n (-δ) (c • v)‖ * ‖y‖)
    rw [norm_smul, RCLike.norm_conj]
    --> ⊢ d ^ 2 / 2 * (‖v‖ * (‖c‖ * ‖TT n δ y‖)) ≤ d ^ 2 * (‖TT n (-δ) (c • v)‖ * ‖y‖)
    have := mul_le_mul_of_nonneg_left (mul_le_mul h2 (TT_norm n hδ y).1 (norm_nonneg _) (by positivity)) (sq_nonneg d)
    --> this : d ^ 2 * (‖c‖ * ‖v‖ * ‖TT n δ y‖) ≤ d ^ 2 * (1.1 * ‖TT n (-δ) (c • v)‖ * (1.1 * ‖y‖))
    linarith [show 0 ≤ d ^ 2 * (‖TT n (-δ) (c • v)‖ * ‖y‖) by positivity]
  --> ⊢ ∀ (x : Fld), Adm (n + 1) k x → 1e-42 * ‖x‖ ^ 2 ≤ QQ f R (k + 1e-19) (TT n 1e-19 x) (TT n 1e-19 x)
  · intro x hx
    --> x : Fld;  hx : Adm (n + 1) k x
    have h1 := margin hR.le (by norm_num) (by norm_num) hRp (hcurv _ (hx.shift _)) (hx.shift _).norm_le
    --> h1 : 1e-41 * ‖TT n 1e-19 x‖ ^ 2 ≤ DD (k + 1e-19) (TT n 1e-19 x) (TT n 1e-19 x) - R * PP f (TT n 1e-19 x) (TT n 1e-19 x)
    have h2 : (0.9 * ‖x‖) ^ 2 ≤ ‖TT n 1e-19 x‖ ^ 2 := by gcongr; /-> ⊢ 0.9 * ‖x‖ ≤ ‖TT n 1e-19 x‖ -/ exact (TT_norm n (by norm_num [abs_le]) x).2
    rw [QQ]; /-> ⊢ 1e-42 * ‖x‖ ^ 2 ≤ DD (k + 1e-19) (TT n 1e-19 x) (TT n 1e-19 x) - R * PP f (TT n 1e-19 x) (TT n 1e-19 x) -/ linarith [sq_nonneg ‖x‖]

end Pipe
end

/-! ## An approximate solution of the power series recurrence is an approximate eigenfunction -/
noncomputable section
namespace Pipe
open Polynomial ComplexConjugate Finset
open scoped InnerProductSpace

def io (n : ℕ) : ℂ[X] →ₗ[ℂ] H where
  toFun p := H.mk (fun r => (r : ℂ) ^ n * p.eval ((r : ℂ) ^ 2)) (by fun_prop)
  map_add' x y := by ext; simp; /-> r✝ : ℝ  ⊢ ↑r✝ ^ n * (eval (↑r✝ ^ 2) x + eval (↑r✝ ^ 2) y) = ↑r✝ ^ n * eval (↑r✝ ^ 2) x + ↑r✝ ^ n * eval (↑r✝ ^ 2) y -/ ring
  map_smul' c x := by ext; simp; /-> r✝ : ℝ  ⊢ ↑r✝ ^ n * (c * eval (↑r✝ ^ 2) x) = c * (↑r✝ ^ n * eval (↑r✝ ^ 2) x) -/ ring
@[simp] lemma io_v (n p r) : (io n p).v r = (r : ℂ) ^ n * p.eval ((r : ℂ) ^ 2) := rfl
lemma io_mono (n j c) : io n (monomial j c) = c • ee (n + 2 * j) := by ext; simp; /-> r✝ : ℝ  ⊢ ↑r✝ ^ n * (c * (↑r✝ ^ 2) ^ j) = c * ↑r✝ ^ (n + 2 * j) -/ ring
/-- The Euler operator `s d/ds + c`. -/
def eu (c : ℂ) : ℂ[X] →ₗ[ℂ] ℂ[X] where
  toFun p := X * derivative p + c • p
  map_add' x y := by simp; /-> ⊢ X * (derivative x + derivative y) + (c • x + c • y) = X * derivative x + c • x + (X * derivative y + c • y) -/ ring
  map_smul' d x := by simp [smul_comm c]
@[simp] lemma eu_eval (c p s) : (eu c p).eval s = s * (derivative p).eval s + c * p.eval s := by simp [eu]
@[simp] lemma eu_coeff (c p j) : (eu c p).coeff j = (j + c) * p.coeff j := by
  rcases j with _ | j <;> simp [eu, coeff_derivative]; /-> ⊢ p.coeff (j + 1) * (↑j + 1) + c * p.coeff (j + 1) = (↑j + 1 + c) * p.coeff (j + 1) -/ ring
lemma eu_mono (c j x) : eu c (monomial j x) = monomial j ((j + c) * x) := by
  ext i; /-> i : ℕ  ⊢ ((eu c) ((monomial j) x)).coeff i = ((monomial j) ((↑j + c) * x)).coeff i -/ by_cases h : j = i <;> simp [coeff_monomial, h]

lemma io_parts (n l : ℕ) (p) : ⟪ee (n + 1 + 2 * l), io (n + 1) (derivative p)⟫_ℂ
    + (n + l + 1) * ⟪ee (n + 2 * l), io n p⟫_ℂ = p.eval 1 / 2 := by
  induction p using Polynomial.induction_on' with
  --> q : ℂ[X]
  --> hp : ⟪ee (n + 1 + 2 * l), (io (n + 1)) (derivative p)⟫_ℂ + (↑n + ↑l + 1) * ⟪ee (n + 2 * l), (io n) p⟫_ℂ = eval 1 p / 2
  --> hq : ⟪ee (n + 1 + 2 * l), (io (n + 1)) (derivative q)⟫_ℂ + (↑n + ↑l + 1) * ⟪ee (n + 2 * l), (io n) q⟫_ℂ = eval 1 q / 2
  --> ⊢ ⟪ee (n + 1 + 2 * l), (io (n + 1)) (derivative (p + q))⟫_ℂ + (↑n + ↑l + 1) * ⟪ee (n + 2 * l), (io n) (p + q)⟫_ℂ = eval 1 (p + q) / 2
  | add p q hp hq => simp only [map_add, inner_add_right, eval_add]; /-> ⊢ ⟪ee (n + 1 + 2 * l), (io (n + 1)) (derivative p)⟫_ℂ + ⟪ee (n + 1 + 2 * l), (io (n + 1)) (derivative q)⟫_ℂ + (↑n + ↑l + 1) * (⟪ee (n + 2 * l), (io n) p⟫_ℂ + ⟪ee (n + 2 * l), (io n) q⟫_ℂ) = (eval 1 p + eval 1 q) / 2 -/ linear_combination hp + hq
  | monomial j c =>
    --> j : ℕ;  c : ℂ
    --> ⊢ ⟪ee (n + 1 + 2 * l), (io (n + 1)) (derivative ((monomial j) c))⟫_ℂ + (↑n + ↑l + 1) * ⟪ee (n + 2 * l), (io n) ((monomial j) c)⟫_ℂ = eval 1 ((monomial j) c) / 2
    have : (j / ((n + 1 + 2 * l : ℕ) + (n + 1 + 2 * (j - 1) : ℕ) + 2) + (n + l + 1) / ((n + 2 * l : ℕ) + (n + 2 * j : ℕ) + 2) : ℝ) = 1 / 2 := by
      rcases j with _ | j <;> simp <;> field_simp <;> ring
    have := congrArg Complex.ofReal this
    --> this : ↑(… + …) = ↑(1 / 2)
    simp only [derivative_monomial, io_mono, inner_smul_right, ee_inner, eval_monomial, one_pow]
    --> ⊢ c * ↑j * (1 / (↑(n + 1 + 2 * l) + ↑(n + 1 + 2 * (j - 1)) + 2)) + (↑n + ↑l + 1) * (c * (1 / (↑(n + 2 * l) + ↑(n + 2 * j) + 2))) = c * 1 / 2
    push_cast at this ⊢; /-> this : ↑j / (↑n + 1 + 2 * ↑l + (↑n + 1 + 2 * ↑(j - 1)) + 2) + (↑n + ↑l + 1) / (↑n + 2 * ↑l + (↑n + 2 * ↑j) + 2) = 1 / 2  ⊢ c * ↑j * (1 / (↑n + 1 + 2 * ↑l + (↑n + 1 + 2 * ↑(j - 1)) + 2)) + (↑n + ↑l + 1) * (c * (1 / (↑n + 2 * ↑l + (↑n + 2 * ↑j) + 2))) = c * 1 / 2 -/ linear_combination c * this

lemma io_parts' (n l : ℕ) (p) : ⟪ee (n + 1 + 2 * l), io (n + 1) (eu (n + 2) p)⟫_ℂ
    + l * ⟪ee (n + 2 * l), io (n + 2) p⟫_ℂ = p.eval 1 / 2 := by
  induction p using Polynomial.induction_on' with
  --> q : ℂ[X]
  --> hp : ⟪ee (n + 1 + 2 * l), (io (n + 1)) ((eu (↑n + 2)) p)⟫_ℂ + ↑l * ⟪ee (n + 2 * l), (io (n + 2)) p⟫_ℂ = eval 1 p / 2
  --> hq : ⟪ee (n + 1 + 2 * l), (io (n + 1)) ((eu (↑n + 2)) q)⟫_ℂ + ↑l * ⟪ee (n + 2 * l), (io (n + 2)) q⟫_ℂ = eval 1 q / 2
  --> ⊢ ⟪ee (n + 1 + 2 * l), (io (n + 1)) ((eu (↑n + 2)) (p + q))⟫_ℂ + ↑l * ⟪ee (n + 2 * l), (io (n + 2)) (p + q)⟫_ℂ = eval 1 (p + q) / 2
  | add p q hp hq => simp only [map_add, inner_add_right, eval_add]; /-> ⊢ ⟪ee (n + 1 + 2 * l), (io (n + 1)) ((eu (↑n + 2)) p)⟫_ℂ + ⟪ee (n + 1 + 2 * l), (io (n + 1)) ((eu (↑n + 2)) q)⟫_ℂ + ↑l * (⟪ee (n + 2 * l), (io (n + 2)) p⟫_ℂ + ⟪ee (n + 2 * l), (io (n + 2)) q⟫_ℂ) = (eval 1 p + eval 1 q) / 2 -/ linear_combination hp + hq
  | monomial j c =>
    --> j : ℕ;  c : ℂ
    --> ⊢ ⟪ee (n + 1 + 2 * l), (io (n + 1)) ((eu (↑n + 2)) ((monomial j) c))⟫_ℂ + ↑l * ⟪ee (n + 2 * l), (io (n + 2)) ((monomial j) c)⟫_ℂ = eval 1 ((monomial j) c) / 2
    have : ((j + n + 2) / (n + 1 + 2 * l + (n + 1 + 2 * j) + 2) + l / (n + 2 * l + (n + 2 + 2 * j) + 2) : ℝ) = 1 / 2 := by
      field_simp; /-> ⊢ 2 * ((↑j + ↑n + 2) * (↑n + 2 * ↑l + (↑n + 2 + ↑j * 2) + 2) + ↑l * (↑n + 1 + 2 * ↑l + (↑n + 1 + ↑j * 2) + 2)) = (↑n + 1 + 2 * ↑l + (↑n + 1 + ↑j * 2) + 2) * (↑n + 2 * ↑l + (↑n + 2 + ↑j * 2) + 2) -/ ring
    have := congrArg Complex.ofReal this
    --> this : ↑(… + …) = ↑(1 / 2)
    simp only [eu_mono, io_mono, inner_smul_right, ee_inner, eval_monomial, one_pow]
    --> ⊢ (↑j + (↑n + 2)) * c * (1 / (↑(n + 1 + 2 * l) + ↑(n + 1 + 2 * j) + 2)) + ↑l * (c * (1 / (↑(n + 2 * l) + ↑(n + 2 + 2 * j) + 2))) = c * 1 / 2
    push_cast at this ⊢; /-> this : (↑j + ↑n + 2) / (↑n + 1 + 2 * ↑l + (↑n + 1 + 2 * ↑j) + 2) + ↑l / (↑n + 2 * ↑l + (↑n + 2 + 2 * ↑j) + 2) = 1 / 2  ⊢ (↑j + (↑n + 2)) * c * (1 / (↑n + 1 + 2 * ↑l + (↑n + 1 + 2 * ↑j) + 2)) + ↑l * (c * (1 / (↑n + 2 * ↑l + (↑n + 2 + 2 * ↑j) + 2))) = c * 1 / 2 -/ linear_combination c * this

lemma Der.poly {n a A} (h : Der n a A) (p) : ⟪io (n + 1) p, A⟫_ℂ = -2 * ⟪io n (eu (n + 1) p), a⟫_ℂ := by
  induction p using Polynomial.induction_on' with
  --> q : ℂ[X];  hp : ⟪(io (n + 1)) p, A⟫_ℂ = -2 * ⟪(io n) ((eu (↑n + 1)) p), a⟫_ℂ
  --> hq : ⟪(io (n + 1)) q, A⟫_ℂ = -2 * ⟪(io n) ((eu (↑n + 1)) q), a⟫_ℂ
  --> ⊢ ⟪(io (n + 1)) (p + q), A⟫_ℂ = -2 * ⟪(io n) ((eu (↑n + 1)) (p + q)), a⟫_ℂ
  | add p q hp hq => simp only [map_add, inner_add_left]; /-> ⊢ ⟪(io (n + 1)) p, A⟫_ℂ + ⟪(io (n + 1)) q, A⟫_ℂ = -2 * (⟪(io n) ((eu (↑n + 1)) p), a⟫_ℂ + ⟪(io n) ((eu (↑n + 1)) q), a⟫_ℂ) -/ linear_combination hp + hq
  --> j : ℕ;  c : ℂ
  --> ⊢ ⟪(io (n + 1)) ((monomial j) c), A⟫_ℂ = -2 * ⟪(io n) ((eu (↑n + 1)) ((monomial j) c)), a⟫_ℂ
  | monomial j c => simp only [eu_mono, io_mono, inner_smul_left, h j, map_mul, map_add, map_natCast, map_one]; /-> ⊢ (starRingEnd ℂ) c * (-2 * (↑n + ↑j + 1) * ⟪ee (n + 2 * j), a⟫_ℂ) = -2 * ((↑j + (↑n + 1)) * (starRingEnd ℂ) c * ⟪ee (n + 2 * j), a⟫_ℂ) -/ ring

lemma Adm.poly {n k y} (h : Adm (n + 1) k y) (p) :
    ⟪io (n + 2) (derivative p), y 0⟫_ℂ + ⟪io n (eu (n + 1) p), y 1⟫_ℂ = k * ⟪io (n + 1) p, y 2⟫_ℂ := by
  induction p using Polynomial.induction_on' with
  --> q : ℂ[X]
  --> hp : ⟪(io (n + 2)) (derivative p), y 0⟫_ℂ + ⟪(io n) ((eu (↑n + 1)) p), y 1⟫_ℂ = ↑k * ⟪(io (n + 1)) p, y 2⟫_ℂ
  --> hq : ⟪(io (n + 2)) (derivative q), y 0⟫_ℂ + ⟪(io n) ((eu (↑n + 1)) q), y 1⟫_ℂ = ↑k * ⟪(io (n + 1)) q, y 2⟫_ℂ
  --> ⊢ ⟪(io (n + 2)) (derivative (p + q)), y 0⟫_ℂ + ⟪(io n) ((eu (↑n + 1)) (p + q)), y 1⟫_ℂ = ↑k * ⟪(io (n + 1)) (p + q), y 2⟫_ℂ
  | add p q hp hq => simp only [map_add, inner_add_left]; /-> ⊢ ⟪(io (n + 2)) (derivative p), y 0⟫_ℂ + ⟪(io (n + 2)) (derivative q), y 0⟫_ℂ + (⟪(io n) ((eu (↑n + 1)) p), y 1⟫_ℂ + ⟪(io n) ((eu (↑n + 1)) q), y 1⟫_ℂ) = ↑k * (⟪(io (n + 1)) p, y 2⟫_ℂ + ⟪(io (n + 1)) q, y 2⟫_ℂ) -/ linear_combination hp + hq
  | monomial j c =>
    --> j : ℕ;  c : ℂ
    --> ⊢ ⟪(io (n + 2)) (derivative ((monomial j) c)), y 0⟫_ℂ + ⟪(io n) ((eu (↑n + 1)) ((monomial j) c)), y 1⟫_ℂ = ↑k * ⟪(io (n + 1)) ((monomial j) c), y 2⟫_ℂ
    have h1 := h.d j
    --> h1 : ↑j * ⟪ee (n + 1 + 2 * j - 1), y 0⟫_ℂ + (↑(n + 1) + ↑j) * ⟪ee (n + 1 + 2 * j - 1), y 1⟫_ℂ = ↑k * ⟪ee (n + 1 + 2 * j), y 2⟫_ℂ
    rw [show n + 1 + 2 * j - 1 = n + 2 * j by omega] at h1
    --> h1 : ↑j * ⟪ee (n + 2 * j), y 0⟫_ℂ + (↑(n + 1) + ↑j) * ⟪ee (n + 2 * j), y 1⟫_ℂ = ↑k * ⟪ee (n + 1 + 2 * j), y 2⟫_ℂ
    have h2 : j * ⟪ee (n + 2 + 2 * (j - 1)), y 0⟫_ℂ = j * ⟪ee (n + 2 * j), y 0⟫_ℂ := by
      by_cases hj : j = 0
      --> hj : j = 0
      · simp [hj]
      --> hj : ¬j = 0
      · rw [show n + 2 + 2 * (j - 1) = n + 2 * j by omega]
    simp only [eu_mono, derivative_monomial, io_mono, inner_smul_left, map_mul, map_add, map_natCast, map_one]
    --> ⊢ (starRingEnd ℂ) c * ↑j * ⟪ee (n + 2 + 2 * (j - 1)), y 0⟫_ℂ + (↑j + (↑n + 1)) * (starRingEnd ℂ) c * ⟪ee (n + 2 * j), y 1⟫_ℂ = ↑k * ((starRingEnd ℂ) c * ⟪ee (n + 1 + 2 * j), y 2⟫_ℂ)
    push_cast at h1; /-> h1 : ↑j * ⟪ee (n + 2 * j), y 0⟫_ℂ + (↑n + 1 + ↑j) * ⟪ee (n + 2 * j), y 1⟫_ℂ = ↑k * ⟪ee (n + 1 + 2 * j), y 2⟫_ℂ -/ linear_combination conj c * (h1 + h2)

def vec (n : ℕ) (a b w : ℂ[X]) : Fld := ![io (n + 2) a, io n b, io (n + 1) w,
  (2 : ℂ) • io (n + 2 + 1) (derivative a), (2 : ℂ) • io (n + 1) (derivative b), (2 : ℂ) • io (n + 1 + 1) (derivative w)]
def DivFree (n : ℕ) (k : ℝ) (a b w : ℂ[X]) : Prop := eu (n + 2) a + derivative b + (k : ℂ) • w = 0

lemma vec_adm {n k a b w} (h : DivFree n k a b w) (ha : a.eval 1 = 0) (hb : b.eval 1 = 0) (hw : w.eval 1 = 0) :
    Adm (n + 1) k (vec n a b w) := by
  have d (n) {p : ℂ[X]} (h : p.eval 1 = 0) : Der n (io n p) ((2 : ℂ) • io (n + 1) (derivative p)) := fun l => by
    --> h✝ : DivFree n✝ k a b w;  p : ℂ[X];  h : eval 1 p = 0;  l : ℕ
    --> ⊢ ⟪ee (n + 1 + 2 * l), 2 • (io (n + 1)) (derivative p)⟫_ℂ = -2 * (↑n + ↑l + 1) * ⟪ee (n + 2 * l), (io n) p⟫_ℂ
    rw [inner_smul_right]; /-> ⊢ 2 * ⟪ee (n + 1 + 2 * l), (io (n + 1)) (derivative p)⟫_ℂ = -2 * (↑n + ↑l + 1) * ⟪ee (n + 2 * l), (io n) p⟫_ℂ -/ linear_combination 2 * io_parts n l p + h
  refine ⟨d _ ha, d _ hb, d _ hw, fun l => ?_⟩
  --> l : ℕ
  --> ⊢ ↑l * ⟪ee (n + 1 + 2 * l - 1), vec n a b w 0⟫_ℂ + (↑(n + 1) + ↑l) * ⟪ee (n + 1 + 2 * l - 1), vec n a b w 1⟫_ℂ = ↑k * ⟪ee (n + 1 + 2 * l), vec n a b w 2⟫_ℂ
  have := congrArg (fun p => ⟪ee (n + 1 + 2 * l), io (n + 1) p⟫_ℂ) h
  --> this : ⟪ee (n + 1 + 2 * l), (io (n + 1)) ((eu (↑n + 2)) a + derivative b + ↑k • w)⟫_ℂ = ⟪ee (n + 1 + 2 * l), (io (n + 1)) 0⟫_ℂ
  simp only [map_add, map_smul, inner_add_right, inner_smul_right, map_zero, inner_zero_right] at this
  --> this : ⟪ee (n + 1 + 2 * l), (io (n + 1)) ((eu (↑n + 2)) a)⟫_ℂ + ⟪ee (n + 1 + 2 * l), (io (n + 1)) (derivative b)⟫_ℂ + ↑k * ⟪ee (n + 1 + 2 * l), (io (n + 1)) w⟫_ℂ = 0
  simp only [vec, Matrix.cons_val, show n + 1 + 2 * l - 1 = n + 2 * l by omega]
  --> ⊢ ↑l * ⟪ee (n + 2 * l), (io (n + 2)) a⟫_ℂ + (↑(n + 1) + ↑l) * ⟪ee (n + 2 * l), (io n) b⟫_ℂ = ↑k * ⟪ee (n + 1 + 2 * l), (io (n + 1)) w⟫_ℂ
  push_cast; /-> ⊢ … + (↑n + 1 + ↑l) * ⟪ee (n + 2 * l), (io n) b⟫_ℂ = … -/ linear_combination io_parts n l b + io_parts' n l a + (ha + hb) / 2 - this

/-- An approximate eigenfunction that is a polynomial. -/
def PolyEig (f R : ℝ) (n : ℕ) (k ε : ℝ) : Prop := ∃ a b w, DivFree n k a b w ∧ a.eval 1 = 0 ∧ b.eval 1 = 0 ∧ w.eval 1 = 0 ∧
  0 < ‖vec n a b w‖ ∧ ∀ y, Adm (n + 1) k y → |QQ f R k (vec n a b w) y| ≤ ε * (‖vec n a b w‖ * ‖y‖)
lemma PolyEig.mono {f R n k ε ε'} (h : PolyEig f R n k ε) (he : ε ≤ ε') : PolyEig f R n k ε' := by
  obtain ⟨a, b, w, h, ha, hb, hw, h0, h1⟩ := h
  --> a b w : ℂ[X];  h : DivFree n k a b w;  ha : eval 1 a = 0;  hb : eval 1 b = 0;  hw : eval 1 w = 0
  --> h0 : 0 < ‖vec n a b w‖
  --> h1 : ∀ (y : Fld), Adm (n + 1) k y → |QQ f R k (vec n a b w) y| ≤ ε * (‖vec n a b w‖ * ‖y‖)
  exact ⟨a, b, w, h, ha, hb, hw, h0, fun y hy => (h1 y hy).trans (by gcongr)⟩
lemma PolyEig.eig {f R n k ε} (h : PolyEig f R n k ε) : Eig f R (n + 1) k ε := by
  obtain ⟨a, b, w, h, ha, hb, hw, h0, h1⟩ := h
  --> a b w : ℂ[X];  h : DivFree n k a b w;  ha : eval 1 a = 0;  hb : eval 1 b = 0;  hw : eval 1 w = 0
  --> h0 : 0 < ‖vec n a b w‖
  --> h1 : ∀ (y : Fld), Adm (n + 1) k y → |QQ f R k (vec n a b w) y| ≤ ε * (‖vec n a b w‖ * ‖y‖)
  exact ⟨_, vec_adm h ha hb hw, h0, h1⟩

def gp (f R : ℝ) (p : ℂ[X]) : ℂ[X] := (Complex.I * R * (1 - f)) • p + (Complex.I * R * (2 * f)) • (X * p)
def hz (c : ℂ) (k : ℝ) (p : ℂ[X]) : ℂ[X] := (k ^ 2 : ℂ) • p - (4 : ℂ) • eu c (derivative p)

lemma residual {n k y} (h : Adm (n + 1) k y) (f R a b w p) : QQ f R k (vec n a b w) y =
    rp (io (n + 2) (hz (n + 2 + 1) k a + gp f R w + derivative p)) (y 0)
    + rp (io n (hz (n + 1) k b + X * gp f R w + eu (n + 1) p)) (y 1)
    + rp (io (n + 1) ((2 : ℂ) • hz (n + 1 + 1) k w - gp f R (X * a + b) - (k : ℂ) • p)) (y 2) := by
  have e0 : io (n + 2) (gp f R w) = (Complex.I * R / 2) • GG f (io (n + 1) w) := by ext; simp [gp]; /-> ⊢ Complex.I * ↑R * (1 - ↑f) * (↑r✝ ^ (n + 2) * eval (↑r✝ ^ 2) w) + Complex.I * ↑R * (2 * ↑f) * (↑r✝ ^ (n + 2) * (↑r✝ ^ 2 * eval (↑r✝ ^ 2) w)) = Complex.I * ↑R / 2 * ((2 * (1 - ↑f) + 4 * ↑f * ↑r✝ ^ 2) * ↑r✝ * (↑r✝ ^ (n + 1) * eval (↑r✝ ^ 2) w)) -/ ring
  have e1 : io n (X * gp f R w) = (Complex.I * R / 2) • GG f (io (n + 1) w) := by ext; simp [gp]; /-> ⊢ ↑r✝ ^ n * (↑r✝ ^ 2 * (Complex.I * ↑R * (1 - ↑f) * eval (↑r✝ ^ 2) w + Complex.I * ↑R * (2 * ↑f) * (↑r✝ ^ 2 * eval (↑r✝ ^ 2) w))) = Complex.I * ↑R / 2 * ((2 * (1 - ↑f) + 4 * ↑f * ↑r✝ ^ 2) * ↑r✝ * (↑r✝ ^ (n + 1) * eval (↑r✝ ^ 2) w)) -/ ring
  have e2 : io (n + 1) (gp f R (X * a + b)) = (Complex.I * R / 2) • GG f (io (n + 2) a + io n b) := by ext; simp [gp]; ring
  have hb : Der n (y 1) (y 4) := h.b
  have q (x : Fld) : QQ f R k x y = (⟪x 3, y 3⟫_ℂ + ⟪x 4, y 4⟫_ℂ + (2 : ℝ) * ⟪x 5, y 5⟫_ℂ + (k ^ 2 : ℝ) * (⟪x 0, y 0⟫_ℂ + ⟪x 1, y 1⟫_ℂ + (2 : ℝ) * ⟪x 2, y 2⟫_ℂ)
      - (R / 2 : ℝ) * (⟪x 2, Complex.I • GG f (y 0 + y 1)⟫_ℂ + ⟪Complex.I • GG f (x 0 + x 1), y 2⟫_ℂ)).re := by
    simp only [QQ, DD, EE, MM, PP, rp_comm (y 2)]
    --> ⊢ rp (x 3) (y 3) + rp (x 4) (y 4) + 2 * rp (x 5) (y 5) + k ^ 2 * (rp (x 0) (y 0) + rp (x 1) (y 1) + 2 * rp (x 2) (y 2)) - R * ((rp (x 2) (Complex.I • (GG f) (y 0 + y 1)) + rp (Complex.I • (GG f) (x 0 + x 1)) (y 2)) / 2) = …
    simp only [rp, Complex.add_re, Complex.sub_re, Complex.re_ofReal_mul]; ring
  rw [q, inner_smul_right, GG_adj]; simp only [rp, ← Complex.add_re]; congr 1
  --> ⊢ ⟪vec n a b w 3, y 3⟫_ℂ + ⟪vec n a b w 4, y 4⟫_ℂ + ↑2 * ⟪vec n a b w 5, y 5⟫_ℂ + ↑(k ^ 2) * (⟪vec n a b w 0, y 0⟫_ℂ + ⟪vec n a b w 1, y 1⟫_ℂ + ↑2 * ⟪vec n a b w 2, y 2⟫_ℂ) - ↑(R / 2) * (Complex.I * ⟪(GG f) (vec n a b w 2), y 0 + y 1⟫_ℂ + ⟪Complex.I • (GG f) (vec n a b w 0 + vec n a b w 1), y 2⟫_ℂ) = ⟪(io (n + 2)) …, y 0⟫_ℂ + ⟪(io n) …, y 1⟫_ℂ + ⟪(io (n + 1)) …, y 2⟫_ℂ
  simp only [vec, Matrix.cons_val, hz, map_add, map_sub, map_smul, e0, e1, e2, inner_add_left, inner_sub_left, inner_smul_left,
    h.a.poly, hb.poly, h.w.poly, inner_add_right, map_mul, map_div₀, map_pow, map_ofNat, Complex.conj_ofReal, Complex.conj_I]
  push_cast
  rw [show (n : ℂ) + 1 + 1 + 1 = n + 2 + 1 by ring]
  linear_combination -h.poly p

lemma io_le (n) {p : ℂ[X]} {N : ℕ} {ε : ℝ} (h0 : ∀ j, N < j → p.coeff j = 0) (h : ∀ j, ‖p.coeff j‖ ≤ ε) :
    ‖io n p‖ ≤ (N + 1) * ε := by
  rw [p.as_sum_range' (N + 1) (Nat.lt_succ_of_le (natDegree_le_iff_coeff_eq_zero.2 h0)), map_sum]
  --> ⊢ ‖∑ x ∈ range (N + 1), (io n) ((monomial x) (p.coeff x))‖ ≤ (↑N + 1) * ε
  refine (norm_sum_le_of_le _ (n := fun _ => ε) fun j _ => ?_).trans (by simp)
  --> j : ℕ;  x✝ : j ∈ range (N + 1)  ⊢ ‖(io n) ((monomial j) (p.coeff j))‖ ≤ ε
  rw [io_mono, norm_smul]
  --> ⊢ ‖p.coeff j‖ * ‖ee (n + 2 * j)‖ ≤ ε
  exact (mul_le_of_le_one_right (norm_nonneg _) (norm_le_sup fun r hr => by
    --> r : ℝ;  hr : r ∈ Set.Icc 0 1  ⊢ ‖(ee (n + 2 * j)).v r‖ ≤ 1
    simpa [abs_of_nonneg hr.1] using pow_le_one₀ hr.1 hr.2)).trans (h j)

lemma io_ge (n) {p : ℂ[X]} {N : ℕ} (h0 : ∀ j, N < j → p.coeff j = 0) :
    ‖p.coeff 0‖ ≤ 2 * (n + 2 * N + 2) * ((n + 1 + N) ^ (n + 1) * ‖io n p‖) := by
  obtain ⟨K, hK⟩ : ∃ K, K = ∑ l ∈ range (N + 1), (zc (n + 1) N l : ℂ) • ee (n + 2 * l) := ⟨_, rfl⟩
  have h1 : rho K = Z (n + 1) N := by simp only [hK, Z, map_sum, map_smul, rho_ee, add_right_comm n _ 1]
  have h2 (c : ℕ → ℂ) : ⟪K, ∑ l ∈ range (N + 1), c l • ee (n + 2 * l)⟫_ℂ = c 0 * ⟪K, ee n⟫_ℂ := by
    rw [inner_sum, sum_range_succ', sum_eq_zero, zero_add, inner_smul_right]; /-> ⊢ c 0 * ⟪K, ee (n + 2 * 0)⟫_ℂ = c 0 * ⟪K, ee n⟫_ℂ -/ rfl
    --> ⊢ ∀ x ∈ range N, ⟪K, c (x + 1) • ee (n + 2 * (x + 1))⟫_ℂ = 0
    intro l hl
    --> l : ℕ;  hl : l ∈ range N  ⊢ ⟪K, c (l + 1) • ee (n + 2 * (l + 1))⟫_ℂ = 0
    rw [inner_smul_right, show n + 2 * (l + 1) = n + 1 + 2 * l + 1 by omega, ← rho_ee, rho_adj, h1, ← inner_conj_symm,
      ee_Z, mom_eq, zc_orth _ _ _ (mem_range.1 hl)]; /-> ⊢ c (l + 1) * (starRingEnd ℂ) ↑(0 / 2) = 0 -/ simp
  have h3 := h2 p.coeff
  --> h3 : ⟪K, ∑ l ∈ range (N + 1), p.coeff l • ee (n + 2 * l)⟫_ℂ = p.coeff 0 * ⟪K, ee n⟫_ℂ
  simp only [← io_mono, ← map_sum, ← p.as_sum_range' (N + 1) (Nat.lt_succ_of_le (natDegree_le_iff_coeff_eq_zero.2 h0))] at h3
  --> h3 : ⟪K, (io n) p⟫_ℂ = p.coeff 0 * ⟪K, ee n⟫_ℂ
  have h4 := h2 fun l => zc (n + 1) N l
  --> h4 : ⟪K, ∑ l ∈ range (N + 1), ↑(zc (n + 1) N l) • ee (n + 2 * l)⟫_ℂ = ↑(zc (n + 1) N 0) * ⟪K, ee n⟫_ℂ
  rw [← hK] at h4
  --> h4 : ⟪K, K⟫_ℂ = ↑(zc (n + 1) N 0) * ⟪K, ee n⟫_ℂ
  have h5 : ‖p.coeff 0 * ⟪K, K⟫_ℂ‖ = ‖zc (n + 1) N 0 * ⟪K, io n p⟫_ℂ‖ := by rw [h3, h4, mul_left_comm]
  have h6 : ‖(zc (n + 1) N 0 : ℂ)‖ ≤ (n + 1 + N) ^ (n + 1) := by
    simp [zc]; rw [← Nat.choose_symm_add]; /-> ⊢ ↑((n + 1 + N).choose (n + 1)) ≤ (↑n + 1 + ↑N) ^ (n + 1) -/ exact_mod_cast Nat.choose_le_pow (n + 1 + N) (n + 1)
  rw [norm_mul, norm_mul, inner_self_eq_norm_sq_to_K, norm_pow, RCLike.norm_ofReal, abs_norm] at h5
  --> h5 : ‖p.coeff 0‖ * ‖K‖ ^ 2 = ‖↑(zc (n + 1) N 0)‖ * ‖⟪K, (io n) p⟫_ℂ‖
  have h7 := h5.trans_le (mul_le_mul h6 (norm_inner_le_norm _ _) (norm_nonneg _) (by positivity))
  --> h7 : ‖p.coeff 0‖ * ‖K‖ ^ 2 ≤ (↑n + 1 + ↑N) ^ (n + 1) * (‖K‖ * ‖(io n) p‖)
  have h8 : 1 / (2 * (n + 2 * N + 2)) ≤ ‖K‖ ^ 2 := by
    refine le_of_eq_of_le ?_ (pow_le_pow_left₀ (norm_nonneg _) (rho_norm K) 2)
    --> ⊢ 1 / (2 * (↑n + 2 * ↑N + 2)) = ‖rho K‖ ^ 2
    rw [h1, ← rp_self, rp, Z_Z, if_pos rfl, Complex.ofReal_re]; push_cast; /-> ⊢ 1 / (2 * (↑n + 2 * ↑N + 2)) = 1 / (2 * (↑n + 1 + 2 * ↑N + 1)) -/ ring
  have d1 : (1 : ℝ) ≤ 2 * (n + 2 * N + 2) := by norm_cast; /-> ⊢ 1 ≤ 2 * (n + 2 * N + 2) -/ omega
  generalize (2 * (n + 2 * N + 2) : ℝ) = d at *
  --> d : ℝ;  h8 : 1 / d ≤ ‖K‖ ^ 2;  d1 : 1 ≤ d  ⊢ ‖p.coeff 0‖ ≤ d * ((↑n + 1 + ↑N) ^ (n + 1) * ‖(io n) p‖)
  rw [div_le_iff₀ (by positivity)] at h8
  --> h8 : 1 ≤ ‖K‖ ^ 2 * d
  have h9 : 1 ≤ d * ‖K‖ := le_of_sq_le_sq (by nlinarith only [h8, d1]) (by positivity)
  have k0 : 0 < ‖K‖ := by nlinarith only [h9, d1]
  have : ‖p.coeff 0‖ * ‖K‖ ≤ (n + 1 + N) ^ (n + 1) * ‖io n p‖ := le_of_mul_le_mul_right (by linarith) k0
  linarith [mul_le_mul_of_nonneg_left h9 (norm_nonneg (p.coeff 0)), mul_le_mul_of_nonneg_left this (show 0 ≤ d by linarith)]

def sh (x : ℕ → ℂ) : ℕ → ℂ | 0 => 0 | j + 1 => x j
def dd (m j : ℂ) : ℂ := 4 * (j + 1) * (j + m + 1)
def Fm (c0 c1 m j pm p0 : ℂ) : ℂ := 2 * (c0 * j * (j + m) * p0 + c1 * (j - 1) * (j + m - 1) * pm)
/-- The Euler–Lagrange equations for the coefficients of the poloidal and toroidal potentials `p` and `q`. -/
def E1 (c0 c1 m k j pm p0 q0 q1 : ℂ) : ℂ := 2 * j * (j + m) * (k ^ 2 * q0 - dd m j * q1) + m * Fm c0 c1 m j pm p0
def E2 (c0 c1 m k j pm p0 p1 p2 qm q0 q1 : ℂ) : ℂ :=
  (j + m) * (k ^ 4 * p0 - 2 * k ^ 2 * dd m j * p1 + dd m j * dd m (j + 1) * p2 + k * (k ^ 2 * q0 - dd m j * q1)
    - c0 * (m * q0 + k * (2 * j + m) * p0) - c1 * (m * qm + k * (2 * j - 2 + m) * pm)) - k * Fm c0 c1 m j pm p0

def Sol (c0 c1 m k : ℂ) (ε : ℝ) : Prop := ∃ (N : ℕ) (p q : ℕ → ℂ), N ≤ 1000000 ∧ (∀ j, N ≤ j → p j = 0) ∧ (∀ j, N ≤ j → q j = 0) ∧
  1 ≤ ‖p 1‖ ∧ (∀ j : ℕ, ‖E1 c0 c1 m k (j + 1) (p j) (p (j + 1)) (q (j + 1)) (q (j + 1 + 1))‖ ≤ ε) ∧
  (∀ j : ℕ, ‖E2 c0 c1 m k j (sh p j) (p j) (p (j + 1)) (p (j + 1 + 1)) (sh q j) (q j) (q (j + 1))‖ ≤ ε) ∧
  ‖∑ j ∈ range N, j * (q j - k * p j)‖ ≤ ε ∧ ‖∑ j ∈ range N, (j + m) * (q j + k * p j)‖ ≤ ε ∧
  ‖∑ j ∈ range N, 2 * j * (j + m) * p j‖ ≤ ε

lemma poly_of (N : ℕ) (x : ℕ → ℂ) (h : ∀ j, N ≤ j → x j = 0) : ∃ p : ℂ[X], (∀ j, p.coeff j = x j) ∧ p.eval 1 = ∑ j ∈ range N, x j :=
  ⟨∑ j ∈ range N, monomial j (x j), fun j => by simpa [coeff_monomial] using fun hj => (h j hj).symm, by simp [eval_finsetSum]⟩

theorem Sol.eig {f R k ε : ℝ} {n : ℕ} (h : Sol (Complex.I * R * (1 - f)) (Complex.I * R * (2 * f)) (n + 1) k ε)
    (hn : n ≤ 8) (hk : |k| ≤ 4) (hR : |R| ≤ 1000) (hf : |f| ≤ 9) (hε : ε ≤ 1) : PolyEig f R n k (1e80 * ε) := by
  obtain ⟨N, p, q, hN, p0, q0, p1, r1, r2, s1, s2, s3⟩ := h
  --> N : ℕ;  p q : ℕ → ℂ;  hN : N ≤ 1000000;  p0 : ∀ (j : ℕ), N ≤ j → p j = 0
  --> q0 : ∀ (j : ℕ), N ≤ j → q j = 0;  p1 : 1 ≤ ‖p 1‖
  --> r1 : ∀ (j : ℕ), ‖E1 (Complex.I * ↑R * (1 - ↑f)) (Complex.I * ↑R * (2 * ↑f)) (↑n + 1) (↑k) (↑j + 1) (p j) (p (j + 1)) (q (j + 1)) (q (j + 1 + 1))‖ ≤ ε
  --> r2 : ∀ (j : ℕ), ‖E2 (Complex.I * ↑R * (1 - ↑f)) (Complex.I * ↑R * (2 * ↑f)) (↑n + 1) (↑k) (↑j) (sh p j) (p j) (p (j + 1)) (p (j + 1 + 1)) (sh q j) (q j) (q (j + 1))‖ ≤ ε
  --> s1 : ‖∑ j ∈ range N, ↑j * (q j - ↑k * p j)‖ ≤ ε
  --> s2 : ‖∑ j ∈ range N, (↑j + (↑n + 1)) * (q j + ↑k * p j)‖ ≤ ε
  --> s3 : ‖∑ j ∈ range N, 2 * ↑j * (↑j + (↑n + 1)) * p j‖ ≤ ε
  have ε0 := (norm_nonneg _).trans s1
  --> ε0 : 0 ≤ ε
  have shift (x : ℕ → ℂ) (h0 : x 0 = 0) (h1 : x N = 0) : ∑ j ∈ range N, x j = ∑ j ∈ range N, x (j + 1) := by
    simpa [h0, h1] using (sum_range_succ x N).symm.trans (sum_range_succ' x N)
  rw [shift _ (by simp) (by simp [p0, q0])] at s1 s3
  --> s1 : ‖∑ j ∈ range N, ↑(j + 1) * (q (j + 1) - ↑k * p (j + 1))‖ ≤ ε
  --> s3 : ‖∑ j ∈ range N, 2 * ↑(j + 1) * (↑(j + 1) + (↑n + 1)) * p (j + 1)‖ ≤ ε
  obtain ⟨a, ca, a1⟩ := poly_of N (fun j => (j + 1 : ℕ) * (q (j + 1) - k * p (j + 1))) fun j hj => by simp (disch := omega) [p0, q0]
  --> a : ℂ[X];  ca : ∀ (j : ℕ), a.coeff j = ↑(j + 1) * (q (j + 1) - ↑k * p (j + 1))
  --> a1 : eval 1 a = ∑ j ∈ range N, ↑(j + 1) * (q (j + 1) - ↑k * p (j + 1))
  obtain ⟨b, cb, b1⟩ := poly_of N (fun j => -((j + (n + 1)) * (q j + k * p j))) fun j hj => by simp (disch := omega) [p0, q0]
  --> b : ℂ[X];  cb : ∀ (j : ℕ), b.coeff j = -((↑j + (↑n + 1)) * (q j + ↑k * p j))
  --> b1 : eval 1 b = ∑ j ∈ range N, -((↑j + (↑n + 1)) * (q j + ↑k * p j))
  obtain ⟨w, cw, w1⟩ := poly_of N (fun j => 2 * (j + 1 : ℕ) * ((j + 1 : ℕ) + (n + 1)) * p (j + 1)) fun j hj => by simp (disch := omega) [p0, q0]
  --> w : ℂ[X];  cw : ∀ (j : ℕ), w.coeff j = 2 * ↑(j + 1) * (↑(j + 1) + (↑n + 1)) * p (j + 1)
  --> w1 : eval 1 w = ∑ j ∈ range N, 2 * ↑(j + 1) * (↑(j + 1) + (↑n + 1)) * p (j + 1)
  obtain ⟨P, cP, -⟩ := poly_of (N + 1) (fun j => k * (k ^ 2 * p j - dd (n + 1) j * p (j + 1)) + (k ^ 2 * q j - dd (n + 1) j * q (j + 1))
    - Fm (Complex.I * R * (1 - f)) (Complex.I * R * (2 * f)) (n + 1) j (sh p j) (p j) / (j + (n + 1))) fun j hj => by
      --> j : ℕ;  hj : N + 1 ≤ j
      --> ⊢ ↑k * (↑k ^ 2 * p j - dd (↑n + 1) ↑j * p (j + 1)) + (↑k ^ 2 * q j - dd (↑n + 1) ↑j * q (j + 1)) - Fm (Complex.I * ↑R * (1 - ↑f)) (Complex.I * ↑R * (2 * ↑f)) (↑n + 1) (↑j) (sh p j) (p j) / (↑j + (↑n + 1)) = 0
      rcases j with _ | j
      --> hj : N + 1 ≤ 0
      --> ⊢ ↑k * (↑k ^ 2 * p 0 - dd (↑n + 1) ↑0 * p (0 + 1)) + (↑k ^ 2 * q 0 - dd (↑n + 1) ↑0 * q (0 + 1)) - Fm (Complex.I * ↑R * (1 - ↑f)) (Complex.I * ↑R * (2 * ↑f)) (↑n + 1) (↑0) (sh p 0) (p 0) / (↑0 + (↑n + 1)) = 0
      · omega
      --> hj : N + 1 ≤ j + 1
      --> ⊢ ↑k * (↑k ^ 2 * p (j + 1) - dd (↑n + 1) ↑(j + 1) * p (j + 1 + 1)) + (↑k ^ 2 * q (j + 1) - dd (↑n + 1) ↑(j + 1) * q (j + 1 + 1)) - Fm (Complex.I * ↑R * (1 - ↑f)) (Complex.I * ↑R * (2 * ↑f)) (↑n + 1) (↑(j + 1)) (sh p (j + 1)) (p (j + 1)) / (↑(j + 1) + (↑n + 1)) = 0
      · simp (disch := omega) [p0, q0, Fm, sh]
  --> P : ℂ[X]
  --> cP : ∀ (j : ℕ), P.coeff j = ↑k * (↑k ^ 2 * p j - dd (↑n + 1) ↑j * p (j + 1)) + (↑k ^ 2 * q j - dd (↑n + 1) ↑j * q (j + 1)) - Fm (Complex.I * ↑R * (1 - ↑f)) (Complex.I * ↑R * (2 * ↑f)) (↑n + 1) (↑j) (sh p j) (p j) / (↑j + (↑n + 1))
  rw [← a1] at s1; rw [← w1] at s3; rw [← norm_neg, ← sum_neg_distrib, ← b1] at s2
  --> s1 : ‖eval 1 a‖ ≤ ε;  s2 : ‖eval 1 b‖ ≤ ε;  s3 : ‖eval 1 w‖ ≤ ε
  have ne (j : ℕ) : (j + (n + 1) : ℂ) ≠ 0 := by norm_cast
  have sm (j : ℕ) {x y : ℂ} (h : ‖y‖ ≤ ε) (e : (j + (n + 1)) * x = y) : ‖x‖ ≤ ε := by
    rw [← e, norm_mul] at h
    --> h : ‖↑j + (↑n + 1)‖ * ‖x‖ ≤ ε
    exact (le_mul_of_one_le_left (norm_nonneg _) (by norm_cast; omega)).trans h
  have big {r : ℂ[X]} (i) (h0 : ∀ j, N ≤ j → r.coeff (j + 1 + 1) = 0) (h : ∀ j, ‖r.coeff j‖ ≤ ε) : ‖io i r‖ ≤ 2e6 * ε := by
    refine (io_le i (N := 1000001) (fun j hj => ?_) h).trans (by push_cast; /-> ⊢ (1000001 + 1) * ε ≤ 2e6 * ε -/ linarith)
    --> j : ℕ;  hj : 1000001 < j  ⊢ r.coeff j = 0
    rw [← h0 (j - 2) (by omega)]; congr 1; /-> ⊢ j = j - 2 + 1 + 1 -/ omega
  have res (y) (hy : Adm (n + 1) k y) : |QQ f R k (vec n a b w) y| ≤ 2e6 * ε * ‖y‖ + 2e6 * ε * ‖y‖ + 2e6 * ε * ‖y‖ := by
    rw [residual hy f R a b w P]
    --> ⊢ |rp ((io (n + 2)) (hz (↑n + 2 + 1) k a + gp f R w + derivative P)) (y 0) + rp ((io n) (hz (↑n + 1) k b + X * gp f R w + (eu (↑n + 1)) P)) (y 1) + rp ((io (n + 1)) (2 • hz (↑n + 1 + 1) k w - gp f R (X * a + b) - ↑k • P)) (y 2)| ≤ …
    refine (abs_add_three _ _ _).trans (add_le_add_three ?_ ?_ ?_) <;>
      refine rp_bd (big _ (fun j hj => by simp (disch := omega) [hz, gp, coeff_derivative, ca, cb, cw, cP, p0, q0, Fm, sh]) fun j => ?_) (norm_le_pi_norm y _)
    --> j : ℕ  ⊢ ‖(hz (↑n + 2 + 1) k a + gp f R w + derivative P).coeff j‖ ≤ ε
    · refine sm (j + 1) (r1 j) ?_
      --> ⊢ (↑(j + 1) + (↑n + 1)) * … = E1 (Complex.I * ↑R * (1 - ↑f)) (Complex.I * ↑R * (2 * ↑f)) (↑n + 1) (↑k) (↑j + 1) (p j) (p (j + 1)) (q (j + 1)) (q (j + 1 + 1))
      have := ne (j + 1); push_cast at this
      --> this : ↑j + 1 + (↑n + 1) ≠ 0
      simp [hz, gp, coeff_derivative, ca, cw, cP, E1, Fm, dd, sh]; field_simp
      rcases j with _ | j <;> simp [cw] <;> ring
    --> j : ℕ  ⊢ ‖(hz (↑n + 1) k b + X * gp f R w + (eu (↑n + 1)) P).coeff j‖ ≤ ε
    · refine le_of_eq_of_le (norm_eq_zero.2 ?_) ε0
      --> ⊢ (hz (↑n + 1) k b + X * gp f R w + (eu (↑n + 1)) P).coeff j = 0
      have := ne j
      --> this : ↑j + (↑n + 1) ≠ 0
      simp [hz, coeff_derivative, cb, cP, Fm, dd]; field_simp
      --> ⊢ (↑j + (↑n + 1)) * (-(↑k ^ 2 * (q j + ↑k * p j)) + 4 * (↑j + 1) * (↑j + 1 + (↑n + 1)) * (q (j + 1) + ↑k * p (j + 1))) + (X * gp f R w).coeff j + ((↑j + (↑n + 1)) * (↑k * (↑k ^ 2 * p j - 4 * (↑j + 1) * p (j + 1) * (↑j + (↑n + 1) + 1)) + (↑k ^ 2 * q j - 4 * (↑j + 1) * q (j + 1) * (↑j + (↑n + 1) + 1))) - 2 * Complex.I * ↑R * (↑j * (↑j + (↑n + 1)) * p j * (1 - ↑f) + 2 * ↑f * (↑j - 1) * (↑j + (↑n + 1) - 1) * sh p j)) = 0
      rcases j with _ | _ | j <;> simp [cw, gp, sh] <;> ring
    --> j : ℕ  ⊢ ‖(2 • hz (↑n + 1 + 1) k w - gp f R (X * a + b) - ↑k • P).coeff j‖ ≤ ε
    · refine sm j ((norm_neg _).trans_le (r2 j)) ?_
      --> ⊢ (↑j + (↑n + 1)) * … = -E2 (Complex.I * ↑R * (1 - ↑f)) (Complex.I * ↑R * (2 * ↑f)) (↑n + 1) (↑k) (↑j) (sh p j) (p j) (p (j + 1)) (p (j + 1 + 1)) (sh q j) (q j) (q (j + 1))
      have := ne j
      --> this : ↑j + (↑n + 1) ≠ 0
      simp [hz, coeff_derivative, cw, cP, E2, Fm, dd]; field_simp
      rcases j with _ | _ | j <;> simp [ca, cb, gp, sh] <;> ring
  obtain ⟨c, hc⟩ : ∃ c, c = (n + 2) * a.eval 1 + k * w.eval 1 := ⟨_, rfl⟩
  have c1 : ‖c‖ ≤ 10 * ε + 4 * ε := hc ▸ norm_add_le_of_le (norm_mul_le_of_le (by norm_cast; omega) s1) (norm_mul_le_of_le (by simpa) s3)
  have c2 := norm_add_le_of_le s2 c1
  --> c2 : ‖eval 1 b + c‖ ≤ ε + (10 * ε + 4 * ε)
  have corr : ‖vec n (C (a.eval 1)) (C (b.eval 1 + c) - C c * X) (C (w.eval 1))‖ ≤ 100 * ε := by
    have l (i) (r : ℂ[X]) (h : ∀ j, r.coeff (j + 1 + 1) = 0) (h0 : ‖r.coeff 0‖ ≤ 50 * ε) (h1 : ‖r.coeff 1‖ ≤ 50 * ε) : ‖io i r‖ ≤ 100 * ε :=
      (io_le i (N := 1) (ε := 50 * ε) (by rintro (_ | _ | j) <;> simp [h]) (by rintro (_ | _ | j) <;> simp [h, h0, h1, ε0])).trans (by push_cast; /-> i : ℕ;  r : ℂ[X];  h : ∀ (j : ℕ), r.coeff (j + 1 + 1) = 0;  h0 : ‖r.coeff 0‖ ≤ 50 * ε;  h1 : ‖r.coeff 1‖ ≤ 50 * ε  ⊢ (1 + 1) * (50 * ε) ≤ 100 * ε -/ linarith)
    simp only [vec, ← map_smul]
    --> ⊢ ‖![(io (n + 2)) (C (eval 1 a)), (io n) (C (eval 1 b + c) - C c * X), (io (n + 1)) (C (eval 1 w)), (io (n + 2 + 1)) (derivative (2 • C (eval 1 a))), (io (n + 1)) (derivative (2 • (C (eval 1 b + c) - C c * X))), (io (n + 1 + 1)) (derivative (2 • C (eval 1 w)))]‖ ≤ 100 * ε
    refine (pi_norm_le_iff_of_nonneg (by positivity)).2 fun i => ?_
    --> i : Fin (Nat.succ 5)  ⊢ ‖… i‖ ≤ 100 * ε
    fin_cases i <;> refine l _ _ ?_ ?_ ?_ <;> simp [coeff_C] <;> linarith
  have low : 1e-67 ≤ ‖vec n (a - C (a.eval 1)) (b - (C (b.eval 1 + c) - C c * X)) (w - C (w.eval 1))‖ := by
    refine le_trans ?_ (norm_le_pi_norm _ 2)
    --> ⊢ 1e-67 ≤ ‖vec n (a - C (eval 1 a)) (b - (C (eval 1 b + c) - C c * X)) (w - C (eval 1 w)) 2‖
    have h1 := io_ge (n + 1) (p := w - C (w.eval 1)) (N := 1000000) fun j hj => by
      --> j : ℕ;  hj : 1000000 < j  ⊢ (w - C (eval 1 w)).coeff j = 0
      simp [cw, p0 (j + 1) (by omega), coeff_C, show j ≠ 0 by omega]
    --> h1 : ‖(w - C (eval 1 w)).coeff 0‖ ≤ 2 * (↑(n + 1) + 2 * ↑1000000 + 2) * ((↑(n + 1) + 1 + ↑1000000) ^ (n + 1 + 1) * ‖(io (n + 1)) (w - C (eval 1 w))‖)
    have h2 : 2 * 1 ≤ ‖w.coeff 0‖ := by rw [cw, norm_mul]; gcongr; norm_cast; /-> ⊢ 2 ≤ 2 * (0 + 1) * (0 + 1 + (n + 1)) -/ nlinarith only [Nat.zero_le n]
    have h3 := norm_sub_norm_le (w.coeff 0) (w.eval 1)
    --> h3 : ‖w.coeff 0‖ - ‖eval 1 w‖ ≤ ‖w.coeff 0 - eval 1 w‖
    rw [coeff_sub, coeff_C_zero] at h1
    --> h1 : ‖w.coeff 0 - eval 1 w‖ ≤ …
    have n9 : ((n + 1 : ℕ) : ℝ) ≤ 9 := by norm_cast; /-> ⊢ n + 1 ≤ 9 -/ omega
    have h4 := h1.trans (show _ ≤ 2 * (9 + 2 * (1000000 : ℕ) + 2) * ((9 + 1 + (1000000 : ℕ)) ^ (8 + 1 + 1) * ‖io (n + 1) (w - C (w.eval 1))‖) by
      gcongr 2 * (?_ + _ + _) * (?_ * _)
      --> ⊢ (↑(n + 1) + 1 + ↑1000000) ^ (n + 1 + 1) ≤ (9 + 1 + ↑1000000) ^ (8 + 1 + 1)
      exact (pow_le_pow_left₀ (by positivity) (by linarith) _).trans (pow_le_pow_right₀ (by norm_num) (by omega)))
    --> h4 : ‖w.coeff 0 - eval 1 w‖ ≤ 2 * (9 + 2 * ↑1000000 + 2) * ((9 + 1 + ↑1000000) ^ (8 + 1 + 1) * ‖(io (n + 1)) (w - C (eval 1 w))‖)
    simp only [vec, Matrix.cons_val]; push_cast at h4; /-> h4 : ‖w.coeff 0 - eval 1 w‖ ≤ 2 * (9 + 2 * 1000000 + 2) * ((9 + 1 + 1000000) ^ 10 * ‖(io (n + 1)) (w - C (eval 1 w))‖)  ⊢ 1e-67 ≤ ‖(io (n + 1)) (w - C (eval 1 w))‖ -/ linarith
  refine ⟨_, _, _, ?_, by simp, by simp, by simp, lt_of_lt_of_le (by norm_num) low, fun y hy => ?_⟩
  --> ⊢ DivFree n k (a - C (eval 1 a)) (b - (C (eval 1 b + c) - C c * X)) (w - C (eval 1 w))
  · rw [DivFree]; ext j
    --> j : ℕ
    --> ⊢ ((eu (↑n + 2)) (a - C (eval 1 a)) + derivative (b - (C (eval 1 b + c) - C c * X)) + ↑k • (w - C (eval 1 w))).coeff j = coeff 0 j
    rcases j with _ | j <;> simp [coeff_derivative, ca, cb, cw, hc, -map_add, -map_mul] <;> ring
  --> y : Fld;  hy : Adm (n + 1) k y
  --> ⊢ |QQ f R k (vec n (a - C (eval 1 a)) (b - (C (eval 1 b + c) - C c * X)) (w - C (eval 1 w))) y| ≤ 1e80 * ε * (‖vec n (a - C (eval 1 a)) (b - (C (eval 1 b + c) - C c * X)) (w - C (eval 1 w))‖ * ‖y‖)
  have e (a' b' w') : vec n (a - a') (b - b') (w - w') = vec n a b w - vec n a' b' w' := by
    funext i; /-> i : Fin 6  ⊢ vec n (a - a') (b - b') (w - w') i = (vec n a b w - vec n a' b' w') i -/ fin_cases i <;> simp [vec, smul_sub]
  refine le_trans ?_ (mul_le_mul_of_nonneg_left (mul_le_mul_of_nonneg_right low (norm_nonneg y)) (by positivity))
  --> ⊢ … ≤ 1e80 * ε * (1e-67 * ‖y‖)
  rw [e, (frm_Q f R k).sub]
  --> ⊢ |QQ f R k (vec n a b w) y - QQ f R k (vec n (C (eval 1 a)) (C (eval 1 b + c) - C c * X) (C (eval 1 w))) y| ≤ 1e80 * ε * (1e-67 * ‖y‖)
  have g : gm f ≤ 20 := by rw [abs_le] at hf; /-> hf : -9 ≤ f ∧ f ≤ 9 -/ refine max_le ?_ ?_ <;> rw [abs_le] <;> constructor <;> linarith
  have g0 := gm_nonneg f
  --> g0 : 0 ≤ gm f
  have h1 := (((frm_Q f R k).mono (K' := 4 + 4 ^ 2 * 4 + 1000 * (2 * 20)) (by rw [← sq_abs k]; gcongr)).bd _ y).trans
    (mul_le_mul_of_nonneg_left (mul_le_mul_of_nonneg_right corr (norm_nonneg y)) (by norm_num))
  --> h1 : |QQ f R k (vec n (C (eval 1 a)) (C (eval 1 b + c) - C c * X) (C (eval 1 w))) y| ≤ (4 + 4 ^ 2 * 4 + 1000 * (2 * 20)) * (100 * ε * ‖y‖)
  refine (abs_sub _ _).trans ?_
  --> ⊢ |QQ f R k (vec n a b w) y| + |…| ≤ 1e80 * ε * (1e-67 * ‖y‖)
  linarith [res y hy, mul_nonneg ε0 (norm_nonneg y)]

/-- The recurrence has a good solution at `R = Rn / T²` and `k = K / T`, with residual `E / T²`. -/
def Good (n T Rn E : ℕ) (K : ℤ) : Prop :=
  Sol (Complex.I * (Rn / T ^ 2 : ℝ) * (1 - flattening)) (Complex.I * (Rn / T ^ 2 : ℝ) * (2 * flattening)) (n + 1) (K / T : ℝ) (E / T ^ 2)

end Pipe
end

/-! ## The upper bound: a polynomial mode is cut off, near the wall and far away, into a true disturbance -/
noncomputable section
namespace Pipe
open ComplexConjugate Filter Topology
open Complex (I normSq)

lemma real_claim {R L s0 : ℝ} (hC : Claim R) (hR : 0 ≤ R) (h0 : s0 < 1) (U : Fin 3 → Space → ℂ)
    (sm : ∀ i, ContDiff ℝ (⊤ : ℕ∞) (U i)) (hs : ∀ i x, s0 < rs x ∨ L ≤ |x 2| → U i x = 0)
    (hd : ∀ x, ∑ i, pd i (U i) x = 0) (T : ℂ →L[ℝ] ℝ) :
    Integrable (fun x => ∑ i, ∑ k, T (pd k (U i) x) ^ 2 - R * (T (U 2 x) * (shear (rs x) * (x 0 * T (U 0 x) + x 1 * T (U 1 x))))) ∧
    0 ≤ ∫ x, (∑ i, ∑ k, T (pd k (U i) x) ^ 2 - R * (T (U 2 x) * (shear (rs x) * (x 0 * T (U 0 x) + x 1 * T (U 1 x))))) := by
  have e (i k x) : partialDeriv k (fun x => T (U i x)) x = T (pd k (U i) x) :=
    congrArg (· (EuclideanSpace.single k 1)) (T.hasFDerivAt.comp x ((sm i).differentiable (by simp) x).hasFDerivAt).fderiv
  have s (i) : Sup L fun x => T (U i x) := fun x hx => by simp [hs i x (hx.imp_left h0.trans)]
  have c (i) := (sm i).continuous
  --> c : ∀ (i : Fin 3), Continuous (U i)
  have hu : IsDisturbance fun i x => T (U i x) := by
    refine ⟨fun i => ⟨T.contDiff.comp (sm i), (s i).compact, ?_⟩, fun x => by simp only [e, ← map_sum, hd, map_zero]⟩
    --> i : Fin 3  ⊢ tsupport ((fun i x => T (U i x)) i) ⊆ pipe
    refine (closure_minimal (t := {x | rs x ≤ s0}) (fun x hx => ?_) (isClosed_le rs_cont continuous_const)).trans
      fun x hx => lt_of_le_of_lt hx h0
    --> x : Space;  hx : x ∈ Function.support ((fun i x => T (U i x)) i)  ⊢ x ∈ {x | rs x ≤ s0}
    exact (not_lt (a := s0) (b := rs x)).1 fun h => hx (by simp [hs i x (Or.inl h)])
  have i1 : Integrable fun x => ∑ i, ∑ k, T (pd k (U i) x) ^ 2 := by
    refine integrable_finsetSum _ fun i _ => integrable_finsetSum _ fun k _ => ?_
    --> i : Fin 3;  x✝¹ : i ∈ Finset.univ;  k : Fin 3;  x✝ : k ∈ Finset.univ
    --> ⊢ Integrable (fun x => T (pd k (U i) x) ^ 2) volume
    simp only [← e]
    --> ⊢ Integrable (fun x => partialDeriv k (fun x => T (U i x)) x ^ 2) volume
    have h1 : Continuous (partialDeriv k fun x => T (U i x)) := partial_cont (hu.1 i).1 k
    have h2 : HasCompactSupport (partialDeriv k fun x => T (U i x)) := (s i).compact.fderiv_apply ℝ (EuclideanSpace.single k 1)
    simp only [sq]
    --> ⊢ Integrable (fun x => partialDeriv k (fun x => T (U i x)) x * partialDeriv k (fun x => T (U i x)) x) volume
    exact Continuous.integrable_of_hasCompactSupport (by fun_prop) h2.mul_right
  have i2 : Integrable fun x => T (U 2 x) * (shear (rs x) * (x 0 * T (U 0 x) + x 1 * T (U 1 x))) :=
    Continuous.integrable_of_hasCompactSupport (by fun_prop) (s 2).compact.mul_right
  refine ⟨i1.sub (i2.const_mul _), ?_⟩
  --> ⊢ 0 ≤ ∫ (x : Space), ∑ i, ∑ k, T (pd k (U i) x) ^ 2 - R * (T (U 2 x) * (shear (rs x) * (x.ofLp 0 * T (U 0 x) + x.ofLp 1 * T (U 1 x))))
  rw [integral_sub i1 (i2.const_mul _), integral_const_mul, ← production_eq fun i x => T (U i x), sub_nonneg]
  --> ⊢ (R * production fun i x => T (U i x)) ≤ ∫ (a : Space), ∑ i, ∑ k, T (pd k (U i) a) ^ 2
  rcases lt_or_ge 0 (production fun i x => T (U i x)) with h | h
  --> h : 0 < production fun i x => T (U i x)
  · simpa only [dissipation, e] using hC _ hu h
  --> h : (production fun i x => T (U i x)) ≤ 0
  · exact (mul_nonpos_of_nonneg_of_nonpos hR h).trans (by positivity)

/-- The squared gradient of `ζⁿ v(s, z)`, where `s = r²`. -/
def dens (n : ℕ) (s : ℝ) (v vs vz : ℂ) : ℝ :=
  4 * s ^ (n + 1) * normSq vs + 2 * n * (n * s ^ (n - 1) * normSq v + 2 * s ^ n * (conj v * vs).re) + s ^ n * normSq vz
def tot (n : ℕ) (R s : ℝ) (a as az b bs bz w ws wz : ℂ) : ℝ :=
  dens (n + 2) s a as az + dens n s b bs bz + 2 * dens (n + 1) s w ws wz
    - R * shear s * s ^ (n + 1) * (conj w * (I * (s * a + b))).re

def Mode (n : ℕ) (F : Space → ℂ) (x : Space) (e v vs vz : ℂ) : Prop := F x = zeta 1 x ^ n * e * v ∧
  Grad F x ![e * (n * zeta 1 x ^ (n - 1) * v + zeta 1 x ^ n * (2 * x 0 * vs)),
    e * (n * zeta 1 x ^ (n - 1) * I * v + zeta 1 x ^ n * (2 * x 1 * vs)), e * (zeta 1 x ^ n * vz)]

lemma zeta_sq (x) : normSq (zeta 1 x) = rs x := by simp [zeta, Complex.normSq_apply, rs, sq]

lemma Mode.dens {n F x e v vs vz} (h : Mode n F x e v vs vz) (he : normSq e = 1) :
    ∑ k, normSq (pd k F x) = dens n (rs x) v vs vz := by
  simp only [Fin.sum_univ_three, h.2.pd, Matrix.cons_val, map_mul, he, one_mul, map_pow, zeta_sq, Pipe.dens]
  --> ⊢ normSq (↑n * zeta 1 x ^ (n - 1) * v + zeta 1 x ^ n * (2 * ↑(x.ofLp 0) * vs)) + normSq (↑n * zeta 1 x ^ (n - 1) * I * v + zeta 1 x ^ n * (2 * ↑(x.ofLp 1) * vs)) + rs x ^ n * normSq vz = 4 * rs x ^ (n + 1) * normSq vs + 2 * ↑n * (↑n * rs x ^ (n - 1) * normSq v + 2 * rs x ^ n * ((starRingEnd ℂ) v * vs).re) + rs x ^ n * normSq vz
  rcases n with _ | n
  --> h : Mode 0 F x e v vs vz
  --> ⊢ normSq (↑0 * zeta 1 x ^ (0 - 1) * v + zeta 1 x ^ 0 * (2 * ↑(x.ofLp 0) * vs)) + normSq (↑0 * zeta 1 x ^ (0 - 1) * I * v + zeta 1 x ^ 0 * (2 * ↑(x.ofLp 1) * vs)) + rs x ^ 0 * normSq vz = 4 * rs x ^ (0 + 1) * normSq vs + 2 * ↑0 * (↑0 * rs x ^ (0 - 1) * normSq v + 2 * rs x ^ 0 * ((starRingEnd ℂ) v * vs).re) + rs x ^ 0 * normSq vz
  · simp [rs]; /-> ⊢ 2 * 2 * (x.ofLp 0 * x.ofLp 0) * normSq vs + 2 * 2 * (x.ofLp 1 * x.ofLp 1) * normSq vs = 4 * (x.ofLp 0 ^ 2 + x.ofLp 1 ^ 2) * normSq vs -/ ring
  --> h : Mode (n + 1) F x e v vs vz
  --> ⊢ normSq (↑(n + 1) * zeta 1 x ^ (n + 1 - 1) * v + zeta 1 x ^ (n + 1) * (2 * ↑(x.ofLp 0) * vs)) + normSq (↑(n + 1) * zeta 1 x ^ (n + 1 - 1) * I * v + zeta 1 x ^ (n + 1) * (2 * ↑(x.ofLp 1) * vs)) + rs x ^ (n + 1) * normSq vz = 4 * rs x ^ (n + 1 + 1) * normSq vs + 2 * ↑(n + 1) * (↑(n + 1) * rs x ^ (n + 1 - 1) * normSq v + 2 * rs x ^ (n + 1) * ((starRingEnd ℂ) v * vs).re) + rs x ^ (n + 1) * normSq vz
  · rw [show (n + 1 : ℕ) * zeta 1 x ^ (n + 1 - 1) * v + zeta 1 x ^ (n + 1) * (2 * x 0 * vs)
      = zeta 1 x ^ n * ((n + 1) * v + zeta 1 x * (2 * x 0 * vs)) by simp; /-> ⊢ (↑n + 1) * zeta 1 x ^ n * v + … = … -/ ring,
      show (n + 1 : ℕ) * zeta 1 x ^ (n + 1 - 1) * I * v + zeta 1 x ^ (n + 1) * (2 * x 1 * vs)
      = zeta 1 x ^ n * ((n + 1) * I * v + zeta 1 x * (2 * x 1 * vs)) by simp; /-> ⊢ (↑n + 1) * zeta 1 x ^ n * I * v + … = … -/ ring]
    --> ⊢ normSq (zeta 1 x ^ n * ((↑n + 1) * v + zeta 1 x * (2 * ↑(x.ofLp 0) * vs))) + normSq (zeta 1 x ^ n * ((↑n + 1) * I * v + zeta 1 x * (2 * ↑(x.ofLp 1) * vs))) + rs x ^ (n + 1) * normSq vz = …
    simp only [map_mul, map_pow, zeta_sq, pow_succ, Nat.add_sub_cancel]
    --> ⊢ rs x ^ n * normSq … + rs x ^ n * normSq … + rs x ^ n * rs x * normSq vz = 4 * (rs x ^ n * rs x * rs x) * normSq vs + 2 * ↑(n + 1) * (↑(n + 1) * rs x ^ n * normSq v + 2 * (rs x ^ n * rs x) * ((starRingEnd ℂ) v * vs).re) + rs x ^ n * rs x * normSq vz
    generalize rs x ^ n = t
    --> t : ℝ
    --> ⊢ t * … + t * … + t * rs x * normSq vz = 4 * (t * rs x * rs x) * normSq vs + 2 * ↑(n + 1) * (↑(n + 1) * t * normSq v + 2 * (t * rs x) * ((starRingEnd ℂ) v * vs).re) + t * rs x * normSq vz
    simp [Complex.normSq_apply, zeta, rs]; ring

lemma mode_claim {R L s0 : ℝ} (hC : Claim R) (hR : 0 ≤ R) (h0 : s0 < 1) {n} {A B W e a as az b bs bz w ws wz : Space → ℂ}
    (mA : ∀ x, Mode (n + 2) A x (e x) (a x) (as x) (az x)) (mB : ∀ x, Mode n B x (e x) (b x) (bs x) (bz x))
    (mW : ∀ x, Mode (n + 1) W x (e x) (w x) (ws x) (wz x)) (he : ∀ x, normSq (e x) = 1)
    (sA : ContDiff ℝ (⊤ : ℕ∞) A) (sB : ContDiff ℝ (⊤ : ℕ∞) B) (sW : ContDiff ℝ (⊤ : ℕ∞) W)
    (hs : ∀ x, s0 < rs x ∨ L ≤ |x 2| → a x = 0 ∧ b x = 0 ∧ w x = 0)
    (hd : ∀ x, rs x * as x + (n + 2) * a x + bs x - I * wz x = 0) :
    0 ≤ ∫ x, tot n R (rs x) (a x) (as x) (az x) (b x) (bs x) (bz x) (w x) (ws x) (wz x) := by
  let U : Fin 3 → Space → ℂ := ![fun x => 1 / 2 * (A x + B x), fun x => I / 2 * (-1 * A x + B x), fun x => -I * W x]
  have d0 (k x) : pd k (U 0) x = 1 / 2 * (pd k A x + pd k B x) :=
    (((Grad.const _ x).mul ((mA x).2.add (mB x).2)).pd k).trans (by rw [(mA x).2.pd, (mB x).2.pd]; /-> k : Fin 3;  x : Space  ⊢ (long) -/ ring)
  have d1 (k x) : pd k (U 1) x = I / 2 * (pd k B x - pd k A x) :=
    (((Grad.const _ x).mul (((Grad.const _ x).mul (mA x).2).add (mB x).2)).pd k).trans (by rw [(mA x).2.pd, (mB x).2.pd]; ring)
  have d2 (k x) : pd k (U 2) x = -I * pd k W x := (((Grad.const _ x).mul (mW x).2).pd k).trans (by rw [(mW x).2.pd]; ring)
  have h := real_claim (L := L) hC hR h0 U (fun i => by fin_cases i <;> simp [U] <;> fun_prop)
    (fun i x hx => by fin_cases i <;> simp [U, (mA x).1, (mB x).1, (mW x).1, hs x hx]) (fun x => by
      --> x : Space  ⊢ ∑ i, pd i (U i) x = 0
      simp only [Fin.sum_univ_three, d0, d1, d2, (mA x).2.pd, (mB x).2.pd, (mW x).2.pd, Matrix.cons_val]
      have h1 : (rs x : ℂ) = zeta 1 x * (x 0 - I * x 1) := by apply Complex.ext <;> simp [zeta, rs, sq]; /-> ⊢ 0 = -(x.ofLp 0 * x.ofLp 1) + x.ofLp 1 * x.ofLp 0 -/ ring
      have h2 : (x 0 : ℂ) = zeta 1 x - I * x 1 := by simp [zeta]
      have := hd x
      --> this : ↑(rs x) * as x + (↑n + 2) * a x + bs x - I * wz x = 0  ⊢ (long)
      rw [h1] at this; simp only [h2] at this ⊢; push_cast
      --> this : zeta 1 x * (zeta 1 x - I * ↑(x.ofLp 1) - I * ↑(x.ofLp 1)) * as x + (↑n + 2) * a x + bs x - I * wz x = 0
      --> ⊢ (long)
      linear_combination e x * zeta 1 x ^ (n + 1) * this +
        e x / 2 * (n * zeta 1 x ^ (n - 1) * b x - (n + 2) * zeta 1 x ^ (n + 1) * a x) * Complex.I_sq)
  --> h : ∀ (T : ℂ →L[ℝ] ℝ), Integrable (fun x => ∑ i, ∑ k, T (pd k (U i) x) ^ 2 - R * (T (U 2 x) * (shear (rs x) * (x.ofLp 0 * T (U 0 x) + x.ofLp 1 * T (U 1 x))))) volume ∧ 0 ≤ ∫ (x : Space), ∑ i, ∑ k, T (pd k (U i) x) ^ 2 - R * (T (U 2 x) * (shear (rs x) * (x.ofLp 0 * T (U 0 x) + x.ofLp 1 * T (U 1 x))))
  have := add_nonneg (h Complex.reCLM).2 (h Complex.imCLM).2
  --> this : 0 ≤ (∫ (x : Space), ∑ i, ∑ k, Complex.reCLM (pd k (U i) x) ^ 2 - R * (Complex.reCLM (U 2 x) * (shear (rs x) * (x.ofLp 0 * Complex.reCLM (U 0 x) + x.ofLp 1 * Complex.reCLM (U 1 x))))) + ∫ (x : Space), ∑ i, ∑ k, Complex.imCLM (pd k (U i) x) ^ 2 - R * (Complex.imCLM (U 2 x) * (shear (rs x) * (x.ofLp 0 * Complex.imCLM (U 0 x) + x.ofLp 1 * Complex.imCLM (U 1 x))))
  rw [← integral_add (h _).1 (h _).1] at this
  --> this : 0 ≤ ∫ (a : Space), ∑ i, ∑ k, Complex.reCLM (pd k (U i) a) ^ 2 - R * (Complex.reCLM (U 2 a) * (shear (rs a) * (a.ofLp 0 * Complex.reCLM (U 0 a) + a.ofLp 1 * Complex.reCLM (U 1 a)))) + (∑ i, ∑ k, Complex.imCLM (pd k (U i) a) ^ 2 - R * (Complex.imCLM (U 2 a) * (shear (rs a) * (a.ofLp 0 * Complex.imCLM (U 0 a) + a.ofLp 1 * Complex.imCLM (U 1 a)))))
  refine (mul_nonneg zero_le_two this).trans_eq ?_
  --> ⊢ 2 * ∫ (a : Space), ∑ i, ∑ k, Complex.reCLM (pd k (U i) a) ^ 2 - R * (Complex.reCLM (U 2 a) * (shear (rs a) * (a.ofLp 0 * Complex.reCLM (U 0 a) + a.ofLp 1 * Complex.reCLM (U 1 a)))) + (∑ i, ∑ k, Complex.imCLM (pd k (U i) a) ^ 2 - R * (Complex.imCLM (U 2 a) * (shear (rs a) * (a.ofLp 0 * Complex.imCLM (U 0 a) + a.ofLp 1 * Complex.imCLM (U 1 a))))) = …
  rw [← integral_const_mul]; congr 1; ext x
  --> x : Space
  --> ⊢ 2 * (∑ i, ∑ k, Complex.reCLM (pd k (U i) x) ^ 2 - R * (Complex.reCLM (U 2 x) * (shear (rs x) * (x.ofLp 0 * Complex.reCLM (U 0 x) + x.ofLp 1 * Complex.reCLM (U 1 x)))) + (∑ i, ∑ k, Complex.imCLM (pd k (U i) x) ^ 2 - R * (Complex.imCLM (U 2 x) * (shear (rs x) * (x.ofLp 0 * Complex.imCLM (U 0 x) + x.ofLp 1 * Complex.imCLM (U 1 x)))))) = …
  have p : rs x ^ (n + 1) = normSq (zeta 1 x ^ n * e x) * rs x := by simp [he, zeta_sq, pow_succ]
  have p1 (j) : zeta 1 x ^ (n + j) * e x = zeta 1 x ^ n * e x * zeta 1 x ^ j := by ring
  rw [tot, ← (mA x).dens (he x), ← (mB x).dens (he x), ← (mW x).dens (he x), p]
  --> ⊢ … = ∑ k, normSq (pd k A x) + ∑ k, normSq (pd k B x) + 2 * ∑ k, normSq (pd k W x) - R * shear (rs x) * (normSq (zeta 1 x ^ n * e x) * rs x) * ((starRingEnd ℂ) (w x) * (I * (↑(rs x) * a x + b x))).re
  simp only [Fin.sum_univ_three, d0, d1, d2]
  simp only [U, Matrix.cons_val, (mA x).1, (mB x).1, (mW x).1, p1]
  generalize zeta 1 x ^ n * e x = t
  --> t : ℂ  ⊢ (long)
  simp [Complex.normSq_apply, zeta, rs, sq]; ring

/-- `f` is smooth, with derivative `f'`. -/
def SD (f f' : ℝ → ℂ) : Prop := ContDiff ℝ (⊤ : ℕ∞) f ∧ ∀ s, HasDerivAt f (f' s) s
lemma SD.sm {f f'} (h : SD f f') : ContDiff ℝ (⊤ : ℕ∞) f' := by
  rw [← show deriv f = f' from funext fun s => (h.2 s).deriv]; /-> ⊢ ContDiff ℝ (↑⊤) (deriv f) -/ exact (contDiff_infty_iff_deriv.1 h.1).2
lemma SD.of {f} (h : ContDiff ℝ (⊤ : ℕ∞) f) : SD f (deriv f) := ⟨h, fun s => (h.differentiable (by simp) s).hasDerivAt⟩
lemma SD.zero {f f' c} (h : SD f f') {S : Set ℝ} (hS : IsOpen S) (h0 : ∀ s ∈ S, f s = c) : ∀ s ∈ S, f' s = 0 := fun s hs =>
  (h.2 s).unique ((hasDerivAt_const s c).congr_of_eventuallyEq (eventually_of_mem (hS.mem_nhds hs) h0))

def qd (n : ℕ) (R k s : ℝ) (a as b bs w ws : ℂ) : ℝ := tot n R s a as (I * k * a) b bs (I * k * b) w ws (I * k * w)

lemma axial_limit {R s0 k : ℝ} (hC : Claim R) (hR : 0 ≤ R) (h0 : s0 < 1) {n : ℕ} {a a' b b' w w'}
    (ha : SD a a') (hb : SD b b') (hw : SD w w') (za : ∀ s, s0 < s → a s = 0) (zb : ∀ s, s0 < s → b s = 0)
    (zw : ∀ s, s0 < s → w s = 0) (hd : ∀ s : ℝ, s * a' s + (n + 2) * a s + b' s + k * w s = 0) :
    0 ≤ ∫ r in (0:ℝ)..1, r * qd n R k (r ^ 2) (a (r ^ 2)) (a' (r ^ 2)) (b (r ^ 2)) (b' (r ^ 2)) (w (r ^ 2)) (w' (r ^ 2)) := by
  obtain ⟨χ, sχ, z0, pos⟩ : ∃ χ : ℝ → ℂ, ContDiff ℝ (⊤ : ℕ∞) χ ∧ (∀ t, 2 < |t| → χ t = 0) ∧ 0 < ∫ t in (-3:ℝ)..3, normSq (χ t) := by
    let B : ContDiffBump (0 : ℝ) := ⟨1, 2, by norm_num, by norm_num⟩
    have := B.continuous
    --> this : Continuous ↑B
    refine ⟨fun t => B t, ofReal_smooth.comp B.contDiff, fun t ht => by simpa using B.zero_of_le_dist (by simpa [B] using ht.le), ?_⟩
    --> ⊢ 0 < ∫ (t : ℝ) in -3..3, normSq ((fun t => ↑(↑B t)) t)
    exact intervalIntegral.integral_pos (by norm_num) (Continuous.continuousOn (by fun_prop)) (fun _ _ => Complex.normSq_nonneg _)
      ⟨0, by simp, by simp [B.one_of_mem_closedBall (x := 0) (by simp [B])]⟩
  obtain ⟨χ1, d1⟩ : ∃ f, SD χ f := ⟨_, .of sχ⟩
  obtain ⟨χ2, d2⟩ : ∃ f, SD χ1 f := ⟨_, .of d1.sm⟩
  have op : IsOpen {t : ℝ | 2 < |t|} := isOpen_lt continuous_const continuous_abs
  have z1 := d1.zero op z0
  --> z1 : ∀ s ∈ {t | 2 < |t|}, χ1 s = 0
  have z2 := d2.zero op z1
  --> z2 : ∀ s ∈ {t | 2 < |t|}, χ2 s = 0
  let V (η t : ℝ) (p q : ℂ) : ℂ := p * χ t + q * (η * χ1 t)
  let Vz (η t : ℝ) (p q : ℂ) : ℂ := I * k * V η t p q + η * (p * χ1 t + q * (η * χ2 t))
  obtain ⟨c, hc⟩ : ∃ c : ℂ, (n + 1) * c = I := ⟨I / (n + 1), mul_div_cancel₀ _ (by norm_cast)⟩
  let Θ (η s t : ℝ) : ℝ := tot n R s (V η t (a s) (c * w s)) (V η t (a' s) (c * w' s)) (Vz η t (a s) (c * w s))
    (V η t (b s) (-c * (s * w s))) (V η t (b' s) (-c * (1 * w s + s * w' s))) (Vz η t (b s) (-c * (s * w s)))
    (V η t (w s) 0) (V η t (w' s) 0) (Vz η t (w s) 0)
  have cΘ : Continuous fun p : ℝ × ℝ × ℝ => Θ p.1 p.2.1 p.2.2 := by
    have := ha.1.continuous; have := hb.1.continuous; have := hw.1.continuous; have := ha.sm.continuous
    --> this✝² : Continuous a;  this✝¹ : Continuous b;  this✝ : Continuous w;  this : Continuous a'
    have := hb.sm.continuous; have := hw.sm.continuous; have := sχ.continuous; have := d1.sm.continuous; have := d2.sm.continuous
    --> this✝³ : Continuous b';  this✝² : Continuous w';  this✝¹ : Continuous χ;  this✝ : Continuous χ1
    --> this : Continuous χ2
    simp only [Θ, tot, dens, V, Vz]; fun_prop
  have cΘ' {X : Type} [TopologicalSpace X] {p q r : X → ℝ} (hp : Continuous p) (hq : Continuous q) (hr : Continuous r) :
    Continuous fun x => Θ (p x) (q x) (r x) := cΘ.comp (hp.prodMk (hq.prodMk hr))
  have key (η : ℝ) (hη : 0 < η) : 0 ≤ ∫ r in (0:ℝ)..1, r * ∫ t in (-3:ℝ)..3, Θ η (r ^ 2) t := by
    have md (n : ℕ) {p p' q q' : ℝ → ℂ} (hp : ∀ s, HasDerivAt p (p' s) s) (hq : ∀ s, HasDerivAt q (q' s) s) (x : Space) :
        Mode n (fun x => zeta 1 x ^ n * Complex.exp (I * k * x 2) * V η (η * x 2) (p (rs x)) (q (rs x))) x (Complex.exp (I * k * x 2))
          (V η (η * x 2) (p (rs x)) (q (rs x))) (V η (η * x 2) (p' (rs x)) (q' (rs x))) (Vz η (η * x 2) (p (rs x)) (q (rs x))) := by
      have g {f f'} (h : SD f f') := Grad.comp (x := x) (φ := fun z => f (η * z)) 2 ((h.2 _).scomp _ (hasDerivAt_const_mul η))
      --> g : ∀ {f f' : ℝ → ℂ}, SD f f' → Grad (fun x => f (η * x.ofLp 2)) x fun k => if 2 = k then η • f' (η * x.ofLp 2) else 0
      refine ⟨rfl, ?_⟩
      obtain ⟨D, h1, h2⟩ := (((zeta_grad 1 x).pow n).mul ((Grad.const (I * k) x).mul (Grad.coord 2 x)).exp).mul
        (((Grad.rad (hp _)).mul (g d1)).add ((Grad.rad (hq _)).mul ((Grad.const η x).mul (g d2))))
      --> D : Space →L[ℝ] ℂ
      --> h1 : HasFDerivAt (fun x => zeta 1 x ^ n * Complex.exp (I * ↑k * ↑(x.ofLp 2)) * (p (rs x) * χ (η * x.ofLp 2) + q (rs x) * (↑η * χ1 (η * x.ofLp 2)))) D x
      --> ⊢ (long)
      refine ⟨D, h1, fun j => (h2 j).trans ?_⟩
      --> j : Fin 3  ⊢ (long)
      fin_cases j <;> simp [V, Vz] <;> ring
    have far (x : Space) (h : 3 / η ≤ |x 2|) : 2 < |η * x 2| := by
      rw [abs_mul, abs_of_pos hη]; /-> ⊢ 2 < η * |x.ofLp 2| -/ linarith [(div_le_iff₀ hη).1 h]
    have := ha.1; have := hb.1; have := hw.1; have := d1.sm
    --> this✝² : ContDiff ℝ (↑⊤) a;  this✝¹ : ContDiff ℝ (↑⊤) b;  this✝ : ContDiff ℝ (↑⊤) w
    --> this : ContDiff ℝ (↑⊤) χ1
    have h1 : 0 ≤ ∫ x : Space, Θ η (rs x) (η * x 2) := mode_claim (L := 3 / η) hC hR h0 (md (n + 2) ha.2 fun s => (hw.2 s).const_mul c)
      (md n hb.2 (q := fun s => -c * (s * w s)) (q' := fun s => -c * (1 * w s + s * w' s)) fun s => ((hasDerivAt_id s).ofReal_comp.mul (hw.2 s)).const_mul (-c))
      (md (n + 1) hw.2 fun s => hasDerivAt_const s 0) (fun x => by simp [← Complex.sq_norm, Complex.norm_exp])
      (by simp only [V]; fun_prop) (by simp only [V]; fun_prop) (by simp only [V]; /-> ⊢ ContDiff ℝ ↑⊤ fun x => zeta 1 x ^ (n + 1) * Complex.exp (I * ↑k * ↑(x.ofLp 2)) * (w (rs x) * χ (η * x.ofLp 2) + 0 * (↑η * χ1 (η * x.ofLp 2))) -/ fun_prop)
      (by rintro x (h | h)
          --> x : Space;  h : s0 < rs x
          --> ⊢ V η (η * x.ofLp 2) (a (rs x)) (c * w (rs x)) = 0 ∧ V η (η * x.ofLp 2) (b (rs x)) (-c * (↑(rs x) * w (rs x))) = 0 ∧ V η (η * x.ofLp 2) (w (rs x)) 0 = 0
          · simp [V, za _ h, zb _ h, zw _ h]
          --> x : Space;  h : 3 / η ≤ |x.ofLp 2|
          --> ⊢ V η (η * x.ofLp 2) (a (rs x)) (c * w (rs x)) = 0 ∧ V η (η * x.ofLp 2) (b (rs x)) (-c * (↑(rs x) * w (rs x))) = 0 ∧ V η (η * x.ofLp 2) (w (rs x)) 0 = 0
          · simp [V, z0 _ (far x h), z1 _ (far x h)])
      (fun x => by
        --> x : Space
        --> ⊢ ↑(rs x) * V η (η * x.ofLp 2) (a' (rs x)) (c * w' (rs x)) + (↑n + 2) * V η (η * x.ofLp 2) (a (rs x)) (c * w (rs x)) + V η (η * x.ofLp 2) (b' (rs x)) (-c * (1 * w (rs x) + ↑(rs x) * w' (rs x))) - I * Vz η (η * x.ofLp 2) (w (rs x)) 0 = 0
        simp only [V, Vz]
        --> ⊢ ↑(rs x) * (a' (rs x) * χ (η * x.ofLp 2) + c * w' (rs x) * (↑η * χ1 (η * x.ofLp 2))) + (↑n + 2) * (a (rs x) * χ (η * x.ofLp 2) + c * w (rs x) * (↑η * χ1 (η * x.ofLp 2))) + (b' (rs x) * χ (η * x.ofLp 2) + -c * … * (↑η * χ1 (η * x.ofLp 2))) - I * (I * ↑k * (w (rs x) * χ (η * x.ofLp 2) + 0 * (↑η * χ1 (η * x.ofLp 2))) + ↑η * (w (rs x) * χ1 (η * x.ofLp 2) + 0 * (↑η * χ2 (η * x.ofLp 2)))) = 0
        linear_combination χ (η * x 2) * hd (rs x) + w (rs x) * η * χ1 (η * x 2) * hc - k * w (rs x) * χ (η * x 2) * Complex.I_sq)
    rw [integral_cyl (L := 3 / η) (by positivity) (cΘ' (by fun_prop) (by fun_prop) (by fun_prop))] at h1
    --> h1 : 0 ≤ ∫ (r : ℝ) in 0..1, r • ∫ (θ : ℝ) in -Real.pi..Real.pi, ∫ (z : ℝ) in -(3 / η)..3 / η, Θ η (rs (cyl r θ z)) (η * (cyl r θ z).ofLp 2)
    · simp only [rs_cyl, cyl2, intervalIntegral.integral_comp_mul_left (Θ η _) hη.ne', intervalIntegral.integral_const,
        mul_neg, mul_div_cancel₀ _ hη.ne', smul_eq_mul] at h1
      --> h1 : 0 ≤ ∫ (r : ℝ) in 0..1, r * ((Real.pi - -Real.pi) * (η⁻¹ * ∫ (x : ℝ) in -3..3, Θ η (r ^ 2) x))
      have e (r t : ℝ) : r * ((Real.pi - -Real.pi) * (η⁻¹ * t)) = 2 * Real.pi / η * (r * t) := by ring
      simp only [e, intervalIntegral.integral_const_mul] at h1
      --> h1 : 0 ≤ 2 * Real.pi / η * ∫ (x : ℝ) in 0..1, x * ∫ (x_1 : ℝ) in -3..3, Θ η (x ^ 2) x_1
      exact nonneg_of_mul_nonneg_right h1 (by positivity)
    --> ⊢ Sup (3 / η) fun x => Θ η (rs x) (η * x.ofLp 2)
    · rintro x (h | h)
      --> x : Space;  h : 1 < rs x  ⊢ (fun x => Θ η (rs x) (η * x.ofLp 2)) x = 0
      · have h := h0.trans h
        --> h : s0 < rs x
        simp [Θ, tot, dens, V, Vz, za _ h, zb _ h, zw _ h, ha.zero isOpen_Ioi za _ h, hb.zero isOpen_Ioi zb _ h, hw.zero isOpen_Ioi zw _ h]
      --> x : Space;  h : 3 / η ≤ |x.ofLp 2|  ⊢ (fun x => Θ η (rs x) (η * x.ofLp 2)) x = 0
      · simp [Θ, tot, dens, V, Vz, z0 _ (far x h), z1 _ (far x h), z2 _ (far x h)]
  have c1 : Continuous fun η => ∫ r in (0:ℝ)..1, r * ∫ t in (-3:ℝ)..3, Θ η (r ^ 2) t :=
    intervalIntegral.continuous_parametric_intervalIntegral_of_continuous' (continuous_snd.mul
      (intervalIntegral.continuous_parametric_intervalIntegral_of_continuous' (f := fun (p : ℝ × ℝ) t => Θ p.1 (p.2 ^ 2) t)
        (cΘ' (X := (ℝ × ℝ) × ℝ) (p := fun x => x.1.1) (q := fun x => x.1.2 ^ 2) (r := fun x => x.2) (by fun_prop) (by fun_prop) (by fun_prop)) _ _)) _ _
  have h2 := ge_of_tendsto (c1.continuousWithinAt (s := Set.Ioi 0) (x := 0)) (eventually_nhdsWithin_of_forall key)
  --> h2 : 0 ≤ (fun η => ∫ (r : ℝ) in 0..1, r * ∫ (t : ℝ) in -3..3, Θ η (r ^ 2) t) 0
  have e (s t) : Θ 0 s t = qd n R k s (a s) (a' s) (b s) (b' s) (w s) (w' s) * normSq (χ t) := by
    simp [Θ, qd, tot, dens, V, Vz, Complex.normSq_apply]; ring
  simp only [e, intervalIntegral.integral_const_mul, ← mul_assoc, intervalIntegral.integral_mul_const] at h2
  --> h2 : 0 ≤ (∫ (x : ℝ) in 0..1, x * qd n R k (x ^ 2) (a (x ^ 2)) (a' (x ^ 2)) (b (x ^ 2)) (b' (x ^ 2)) (w (x ^ 2)) (w' (x ^ 2))) * ∫ (x : ℝ) in -3..3, normSq (χ x)
  exact nonneg_of_mul_nonneg_left h2 pos

lemma wall_cutoff : ∃ χ χ1 χ2 : ℝ → ℂ, SD χ χ1 ∧ SD χ1 χ2 ∧ (∀ t, t < 1 → χ t = 0) ∧ ∀ Φ : ℝ → ℂ × ℂ × ℂ → ℝ, Continuous Φ.uncurry →
    (∀ N : ℝ, 0 < N → 0 ≤ ∫ r in (0:ℝ)..1, Φ r ((fun t : ℝ => (χ t, t * χ1 t, t ^ 2 * χ2 t)) (N * (1 - r ^ 2)))) →
    0 ≤ ∫ r in (0:ℝ)..1, Φ r (1, 0, 0) := by
  let χ (t : ℝ) : ℂ := Real.smoothTransition (t - 1)
  obtain ⟨χ1, d1⟩ : ∃ f, SD χ f := ⟨_, .of (ofReal_smooth.comp (Real.smoothTransition.contDiff.comp (by fun_prop)))⟩
  obtain ⟨χ2, d2⟩ : ∃ f, SD χ1 f := ⟨_, .of d1.sm⟩
  have l0 (t) (h : t < 1) : χ t = 0 := by simp [χ, h.le]
  have r0 (t) (h : 2 < t) : χ t = 1 := by simpa [χ] using Real.smoothTransition.one_of_one_le (show 1 ≤ t - 1 by linarith)
  have l1 := d1.zero isOpen_Iio l0; have l2 := d2.zero isOpen_Iio l1
  --> l1 : ∀ s ∈ Set.Iio 1, χ1 s = 0;  l2 : ∀ s ∈ Set.Iio 1, χ2 s = 0
  have r1 := d1.zero isOpen_Ioi r0; have r2 := d2.zero isOpen_Ioi r1
  --> r1 : ∀ s ∈ Set.Ioi 2, χ1 s = 0;  r2 : ∀ s ∈ Set.Ioi 2, χ2 s = 0
  refine ⟨χ, χ1, χ2, d1, d2, l0, fun Φ hΦ h => ?_⟩
  --> Φ : ℝ → ℂ × ℂ × ℂ → ℝ;  hΦ : Continuous (Function.uncurry Φ)
  --> h : ∀ (N : ℝ), 0 < N → 0 ≤ ∫ (r : ℝ) in 0..1, Φ r ((fun t => (χ t, ↑t * χ1 t, ↑t ^ 2 * χ2 t)) (N * (1 - r ^ 2)))
  clear_value χ
  set c := fun t : ℝ => (χ t, t * χ1 t, t ^ 2 * χ2 t) with hc
  have cc : Continuous c := by have := d1.1.continuous; have := d2.1.continuous; have := d2.sm.continuous; /-> this✝¹ : Continuous χ;  this✝ : Continuous χ1;  this : Continuous χ2 -/ fun_prop
  have cr (t) (h : 2 < t) : c t = (1, 0, 0) := by simp [hc, r0 t h, r1 t h, r2 t h]
  obtain ⟨M, hM⟩ := ((isCompact_Icc (a := (0:ℝ)) (b := 1)).prod ((isCompact_Icc (a := 0) (b := 3)).image cc)).exists_bound_of_continuousOn hΦ.continuousOn
  --> M : ℝ;  hM : ∀ x ∈ Set.Icc 0 1 ×ˢ (c '' Set.Icc 0 3), ‖Function.uncurry Φ x‖ ≤ M
  refine ge_of_tendsto (x := atTop) (intervalIntegral.tendsto_integral_filter_of_dominated_convergence (fun _ => M)
    (.of_forall fun N => Continuous.aestronglyMeasurable (by fun_prop)) ?_ intervalIntegrable_const ?_) ((eventually_gt_atTop 0).mono h)
  --> ⊢ ∀ᶠ (n : ℝ) in atTop, ∀ᵐ (x : ℝ), x ∈ Set.uIoc 0 1 → ‖Φ x (c (n * (1 - x ^ 2)))‖ ≤ M
  · filter_upwards [eventually_ge_atTop 0] with N hN
    --> N : ℝ;  hN : 0 ≤ N  ⊢ ∀ᵐ (x : ℝ), x ∈ Set.uIoc 0 1 → ‖Φ x (c (N * (1 - x ^ 2)))‖ ≤ M
    refine ae_of_all _ fun r hr => ?_
    --> r : ℝ;  hr : r ∈ Set.uIoc 0 1  ⊢ ‖Φ r (c (N * (1 - r ^ 2)))‖ ≤ M
    rw [Set.uIoc_of_le zero_le_one] at hr
    --> hr : r ∈ Set.Ioc 0 1
    refine hM (r, _) ⟨⟨hr.1.le, hr.2⟩, ?_⟩
    --> ⊢ (r, χ (N * (1 - r ^ 2)), ↑(N * (1 - r ^ 2)) * χ1 (N * (1 - r ^ 2)), ↑(N * (1 - r ^ 2)) ^ 2 * χ2 (N * (1 - r ^ 2))).2 ∈ c '' Set.Icc 0 3
    rcases le_total (N * (1 - r ^ 2)) 3 with h | h
    --> h : N * (1 - r ^ 2) ≤ 3
    · exact ⟨_, ⟨mul_nonneg hN (by nlinarith [hr.1, hr.2]), h⟩, rfl⟩
    --> h : 3 ≤ N * (1 - r ^ 2)
    · exact ⟨3, by simp, (cr _ (by norm_num)).trans (cr _ (by linarith)).symm⟩
  --> ⊢ ∀ᵐ (x : ℝ), x ∈ Set.uIoc 0 1 → Tendsto (fun n => Φ x (c (n * (1 - x ^ 2)))) atTop (𝓝 (Φ x (1, 0, 0)))
  · filter_upwards [Measure.ae_ne volume 1] with r h1 hr
    --> r : ℝ;  h1 : r ≠ 1;  hr : r ∈ Set.uIoc 0 1
    --> ⊢ Tendsto (fun n => Φ r (c (n * (1 - r ^ 2)))) atTop (𝓝 (Φ r (1, 0, 0)))
    rw [Set.uIoc_of_le zero_le_one] at hr
    --> hr : r ∈ Set.Ioc 0 1
    have : 0 < 1 - r ^ 2 := by nlinarith [hr.1, hr.2.lt_of_ne h1]
    refine tendsto_const_nhds.congr' ?_
    --> ⊢ (fun x => Φ r (1, 0, 0)) =ᶠ[atTop] fun n => Φ r (c (n * (1 - r ^ 2)))
    filter_upwards [eventually_gt_atTop (2 / (1 - r ^ 2))] with N hN
    --> N : ℝ;  hN : 2 / (1 - r ^ 2) < N  ⊢ Φ r (1, 0, 0) = Φ r (c (N * (1 - r ^ 2)))
    rw [cr _ ((div_lt_iff₀ this).1 hN)]

open Polynomial in
def ev (p : ℂ[X]) (s : ℝ) : ℂ := p.eval (s : ℂ)
@[fun_prop] lemma ev_smooth (p) {n} : ContDiff ℝ n (ev p) := by
  unfold ev; simp only [Polynomial.eval_eq_sum_range]; /-> ⊢ ContDiff ℝ n fun s => ∑ i ∈ Finset.range (p.natDegree + 1), p.coeff i * ↑s ^ i -/ fun_prop
@[fun_prop] lemma ev_cont (p) : Continuous (ev p) := (ev_smooth p (n := 0)).continuous
lemma ev_deriv (p s) : HasDerivAt (ev p) (ev p.derivative s) s := (p.hasDerivAt (s : ℂ)).comp_ofReal

open Polynomial in
set_option maxHeartbeats 400000 in
lemma poly_limit {R k : ℝ} (hC : Claim R) (hR : 0 ≤ R) {n : ℕ} {a b w : ℂ[X]}
    (ha : a.eval 1 = 0) (hb : b.eval 1 = 0) (hw : w.eval 1 = 0)
    (hd : ∀ s : ℝ, s * ev a.derivative s + (n + 2) * ev a s + ev b.derivative s + k * ev w s = 0) :
    0 ≤ ∫ r in (0:ℝ)..1, r * qd n R k (r ^ 2) (ev a (r ^ 2)) (ev a.derivative (r ^ 2)) (ev b (r ^ 2)) (ev b.derivative (r ^ 2))
      (ev w (r ^ 2)) (ev w.derivative (r ^ 2)) := by
  have root {p : ℂ[X]} (h : p.eval 1 = 0) : ∃ q, p = (1 - X) * q := by
    obtain ⟨q, hq⟩ := dvd_iff_isRoot.2 h; /-> q : ℂ[X];  hq : p = (X - C 1) * q -/ exact ⟨-q, by rw [hq]; simp; /-> ⊢ (X - 1) * q = -((1 - X) * q) -/ ring⟩
  obtain ⟨a, rfl⟩ := root ha
  --> ha : eval 1 ((1 - X) * a) = 0
  --> hd : ∀ (s : ℝ), ↑s * ev (derivative ((1 - X) * a)) s + (↑n + 2) * ev ((1 - X) * a) s + ev (derivative b) s + ↑k * ev w s = 0
  --> ⊢ 0 ≤ ∫ (r : ℝ) in 0..1, r * qd n R k (r ^ 2) (ev ((1 - X) * a) (r ^ 2)) (ev (derivative ((1 - X) * a)) (r ^ 2)) (ev b (r ^ 2)) (ev (derivative b) (r ^ 2)) (ev w (r ^ 2)) (ev (derivative w) (r ^ 2))
  obtain ⟨b, rfl⟩ := root hb
  --> hb : eval 1 ((1 - X) * b) = 0;  hd : ∀ (s : ℝ), … + ev (derivative ((1 - X) * b)) s + ↑k * ev w s = 0
  --> ⊢ 0 ≤ ∫ (r : ℝ) in 0..1, r * qd n R k (r ^ 2) (ev ((1 - X) * a) (r ^ 2)) … (ev ((1 - X) * b) (r ^ 2)) (ev (derivative ((1 - X) * b)) (r ^ 2)) (ev w (r ^ 2)) (ev (derivative w) (r ^ 2))
  obtain ⟨w, rfl⟩ := root hw
  --> hw : eval 1 ((1 - X) * w) = 0;  hd : ∀ (s : ℝ), … + ↑k * ev ((1 - X) * w) s = 0
  --> ⊢ 0 ≤ ∫ (r : ℝ) in 0..1, r * qd n R k (r ^ 2) (ev ((1 - X) * a) (r ^ 2)) … (ev ((1 - X) * b) (r ^ 2)) … (ev ((1 - X) * w) (r ^ 2)) (ev (derivative ((1 - X) * w)) (r ^ 2))
  have hn : (n + 1 : ℂ) ≠ 0 := by norm_cast
  obtain ⟨u, hu⟩ := root (p := C (n + 1 : ℂ)⁻¹ * (X * a + b)) (by
    --> ⊢ eval 1 (C (↑n + 1)⁻¹ * (X * a + b)) = 0
    have := hd 1; simp [ev] at this; simp [hn]; /-> this : -eval 1 a + -eval 1 b = 0  ⊢ eval 1 a + eval 1 b = 0 -/ linear_combination -this)
  --> u : ℂ[X];  hu : C (↑n + 1)⁻¹ * (X * a + b) = (1 - X) * u
  replace hu : b = C (n + 1 : ℂ) * ((1 - X) * u) - X * a := by rw [← hu, ← mul_assoc, ← C_mul, mul_inv_cancel₀ hn]; /-> ⊢ b = C 1 * (X * a + b) - X * a -/ simp
  obtain ⟨χ, χ1, χ2, d1, d2, z0, lim⟩ := wall_cutoff
  --> χ χ1 χ2 : ℝ → ℂ;  d1 : SD χ χ1;  d2 : SD χ1 χ2;  z0 : ∀ t < 1, χ t = 0
  --> lim : ∀ (Φ : ℝ → ℂ × ℂ × ℂ → ℝ), Continuous (Function.uncurry Φ) → (∀ (N : ℝ), 0 < N → 0 ≤ ∫ (r : ℝ) in 0..1, Φ r ((fun t => (χ t, ↑t * χ1 t, ↑t ^ 2 * χ2 t)) (N * (1 - r ^ 2)))) → 0 ≤ ∫ (r : ℝ) in 0..1, Φ r (1, 0, 0)
  let V (p q : ℂ[X]) (s : ℝ) (c : ℂ × ℂ × ℂ) : ℂ := ev ((1 - X) * p) s * c.1 + ev ((1 - X) * q) s * c.2.1
  let V' (p q : ℂ[X]) (s : ℝ) (c : ℂ × ℂ × ℂ) : ℂ := ev ((1 - X) * p).derivative s * c.1
    + (ev ((1 - X) * q).derivative s - ev p s - ev q s) * c.2.1 - ev q s * c.2.2
  have := lim (fun r c => r * qd n R k (r ^ 2) (V a u (r ^ 2) c) (V' a u (r ^ 2) c) (V b (-X * u) (r ^ 2) c) (V' b (-X * u) (r ^ 2) c)
    (V w 0 (r ^ 2) c) (V' w 0 (r ^ 2) c)) (by simp only [qd, tot, dens, V, V', Function.uncurry_def]; fun_prop) fun N hN => by
      --> N : ℝ;  hN : 0 < N  ⊢ (long)
      let c (s : ℝ) := (fun t : ℝ => (χ t, t * χ1 t, t ^ 2 * χ2 t)) (N * (1 - s))
      have sd (p q) : SD (fun s => V p q s (c s)) (fun s => V' p q s (c s)) := by
        refine ⟨by have := d1.1; have := d2.1; simp only [V, c]; fun_prop, fun s => ?_⟩
        --> s : ℝ  ⊢ HasDerivAt (fun s => V p q s (c s)) ((fun s => V' p q s (c s)) s) s
        have t := ((hasDerivAt_id' s).const_sub 1).const_mul N
        --> t : HasDerivAt (fun y => N * (1 - y)) (N * -1) s
        refine (((ev_deriv _ s).mul ((d1.2 _).scomp s t)).add ((ev_deriv _ s).mul (t.ofReal_comp.mul ((d2.2 _).scomp s t)))).congr_deriv ?_
        --> ⊢ ev (derivative ((1 - X) * p)) s * (χ ∘ fun y => N * (1 - y)) s + ev ((1 - X) * p) s * (N * -1) • χ1 (N * (1 - s)) + (ev (derivative ((1 - X) * q)) s * ((fun y => ↑(N * (1 - y))) * χ1 ∘ fun y => N * (1 - y)) s + ev ((1 - X) * q) s * (↑(N * -1) * (χ1 ∘ fun y => N * (1 - y)) s + ↑(N * (1 - s)) * (N * -1) • χ2 (N * (1 - s)))) = (fun s => V' p q s (c s)) s
        simp [V', c, ev]; ring
      have z (p q s) (h : 1 - 1 / N < s) : V p q s (c s) = 0 := by
        have : N * (1 - s) < 1 := (lt_div_iff₀' hN).1 (by linarith)
        simp [V, c, z0 _ this, d1.zero isOpen_Iio z0 _ this]
      have key := axial_limit (n := n) (k := k) hC hR (sub_lt_self 1 (one_div_pos.2 hN)) (sd a u) (sd b (-X * u)) (sd w 0) (z a u) (z b (-X * u)) (z w 0)
      --> key : (∀ (s : ℝ), ↑s * V' a u s (c s) + (↑n + 2) * V a u s (c s) + V' b (-X * u) s (c s) + ↑k * V w 0 s (c s) = 0) → 0 ≤ ∫ (r : ℝ) in 0..1, r * qd n R k (r ^ 2) (V a u (r ^ 2) (c (r ^ 2))) (V' a u (r ^ 2) (c (r ^ 2))) (V b (-X * u) (r ^ 2) (c (r ^ 2))) (V' b (-X * u) (r ^ 2) (c (r ^ 2))) (V w 0 (r ^ 2) (c (r ^ 2))) (V' w 0 (r ^ 2) (c (r ^ 2)))
      --> ⊢ (long)
      simp only [c] at key ⊢
      refine key fun s => ?_
      --> s : ℝ  ⊢ (long)
      have := hd s
      --> this : ↑s * ev (derivative ((1 - X) * a)) s + (↑n + 2) * ev ((1 - X) * a) s + ev (derivative ((1 - X) * b)) s + ↑k * ev ((1 - X) * w) s = 0
      --> ⊢ (long)
      generalize ((χ (N * (1 - s)), _) : ℂ × ℂ × ℂ) = t
      --> t : ℂ × ℂ × ℂ  ⊢ ↑s * V' a u s t + (↑n + 2) * V a u s t + V' b (-X * u) s t + ↑k * V w 0 s t = 0
      simp [V, V', ev, hu] at this ⊢
      --> this : ↑s * (-eval (↑s) a + (1 - ↑s) * eval (↑s) (derivative a)) + (↑n + 2) * ((1 - ↑s) * eval (↑s) a) + (↑s * eval (↑s) a - (↑n + 1) * ((1 - ↑s) * eval (↑s) u) + (1 - ↑s) * ((↑n + 1) * (-eval (↑s) u + (1 - ↑s) * eval (↑s) (derivative u)) - (eval (↑s) a + ↑s * eval (↑s) (derivative a)))) + ↑k * ((1 - ↑s) * eval (↑s) w) = 0
      --> ⊢ (long)
      linear_combination t.1 * this
  --> this : 0 ≤ ∫ (r : ℝ) in 0..1, r * qd n R k (r ^ 2) (V a u (r ^ 2) (1, 0, 0)) (V' a u (r ^ 2) (1, 0, 0)) (V b (-X * u) (r ^ 2) (1, 0, 0)) (V' b (-X * u) (r ^ 2) (1, 0, 0)) (V w 0 (r ^ 2) (1, 0, 0)) (V' w 0 (r ^ 2) (1, 0, 0))
  simpa only [V, V', mul_one, mul_zero, add_zero, sub_zero] using this

end Pipe
end

/-! ## Putting the pieces together -/
noncomputable section
namespace Pipe
open Polynomial ComplexConjugate
open Complex (I normSq)
open Numerics (fl Rp base hole mc)

lemma dens_int (n : ℕ) (k : ℝ) {p : ℂ[X]} (h : p.eval 1 = 0) :
    ∫ r in (0:ℝ)..1, r * dens n (r ^ 2) (ev p (r ^ 2)) (ev p.derivative (r ^ 2)) (I * k * ev p (r ^ 2))
      = ‖(2 : ℂ) • io (n + 1) p.derivative‖ ^ 2 + k ^ 2 * ‖io n p‖ ^ 2 := by
  have d (r : ℝ) := (((hasDerivAt_pow n (r ^ 2)).mul (ev_deriv p (r ^ 2)).norm_sq).const_mul (n : ℝ)).comp (h := fun r => r ^ 2) r (hasDerivAt_pow 2 r)
  --> d : ∀ (r : ℝ), HasDerivAt ((fun y => ↑n * ((fun x => x ^ n) * fun x => ‖ev p x‖ ^ 2) y) ∘ fun r => r ^ 2) (↑n * (↑n * (r ^ 2) ^ (n - 1) * ‖ev p (r ^ 2)‖ ^ 2 + (r ^ 2) ^ n * (2 * inner ℝ (ev p (r ^ 2)) (ev (derivative p) (r ^ 2)))) * (↑2 * r ^ (2 - 1))) r
  have h1 := (intervalIntegral.integral_eq_sub_of_hasDerivAt (a := 0) (b := 1) (fun r _ => d r)
    (Continuous.intervalIntegrable (by fun_prop) _ _)).trans (c := 0) (by rcases n with _ | n <;> simp [ev, h])
  --> h1 : ∫ (y : ℝ) in 0..1, ↑n * (↑n * (y ^ 2) ^ (n - 1) * ‖ev p (y ^ 2)‖ ^ 2 + (y ^ 2) ^ n * (2 * inner ℝ (ev p (y ^ 2)) (ev (derivative p) (y ^ 2)))) * (↑2 * y ^ (2 - 1)) = 0
  rw [← add_zero (_ + _)]
  --> ⊢ ∫ (r : ℝ) in 0..1, r * dens n (r ^ 2) (ev p (r ^ 2)) (ev (derivative p) (r ^ 2)) (I * ↑k * ev p (r ^ 2)) = ‖2 • (io (n + 1)) (derivative p)‖ ^ 2 + k ^ 2 * ‖(io n) p‖ ^ 2 + 0
  conv_rhs => rw [← h1]
  --> ⊢ … = … + ∫ (y : ℝ) in 0..1, ↑n * (↑n * (y ^ 2) ^ (n - 1) * ‖ev p (y ^ 2)‖ ^ 2 + (y ^ 2) ^ n * (2 * inner ℝ (ev p (y ^ 2)) (ev (derivative p) (y ^ 2)))) * (↑2 * y ^ (2 - 1))
  rw [norm_def, norm_def, ← intervalIntegral.integral_const_mul, ← intervalIntegral.integral_add, ← intervalIntegral.integral_add]
  --> ⊢ … = ∫ (x : ℝ) in 0..1, ‖(2 • (io (n + 1)) (derivative p)).v x‖ ^ 2 * x + k ^ 2 * (‖((io n) p).v x‖ ^ 2 * x) + ↑n * (↑n * (x ^ 2) ^ (n - 1) * ‖ev p (x ^ 2)‖ ^ 2 + (x ^ 2) ^ n * (2 * inner ℝ (ev p (x ^ 2)) (ev (derivative p) (x ^ 2)))) * (↑2 * x ^ (2 - 1))
  · congr 1; ext r
    --> r : ℝ
    --> ⊢ … = ‖(2 • (io (n + 1)) (derivative p)).v r‖ ^ 2 * r + k ^ 2 * (‖((io n) p).v r‖ ^ 2 * r) + ↑n * (↑n * (r ^ 2) ^ (n - 1) * ‖ev p (r ^ 2)‖ ^ 2 + (r ^ 2) ^ n * (2 * inner ℝ (ev p (r ^ 2)) (ev (derivative p) (r ^ 2)))) * (↑2 * r ^ (2 - 1))
    simp [dens, ev, ← Complex.sq_norm, mul_pow, pow_right_comm |r| _ 2]; ring
  --> ⊢ IntervalIntegrable (fun x => ‖(2 • (io (n + 1)) (derivative p)).v x‖ ^ 2 * x + k ^ 2 * (‖((io n) p).v x‖ ^ 2 * x)) volume 0 1
  all_goals exact Continuous.intervalIntegrable (by fun_prop) _ _

lemma upper {R Ru k ε : ℝ} {n} (h : PolyEig flattening R n k ε) (hε : 0 ≤ ε) (hR : 0 ≤ R) (hu : 0 ≤ Ru)
    (h1 : R < Ru * (1 - ε)) : ¬Claim Ru := by
  intro hC
  --> hC : Claim Ru  ⊢ False
  obtain ⟨a, b, w, hd, ha, hb, hw, h0, he⟩ := h
  --> a b w : ℂ[X];  hd : DivFree n k a b w;  ha : eval 1 a = 0;  hb : eval 1 b = 0;  hw : eval 1 w = 0
  --> h0 : 0 < ‖vec n a b w‖
  --> he : ∀ (y : Fld), Adm (n + 1) k y → |QQ flattening R k (vec n a b w) y| ≤ ε * (‖vec n a b w‖ * ‖y‖)
  have ad := vec_adm hd ha hb hw
  --> ad : Adm (n + 1) k (vec n a b w)
  have h2 : 0 ≤ DD k (vec n a b w) (vec n a b w) - Ru * PP flattening (vec n a b w) (vec n a b w) := by
    refine (poly_limit (n := n) (k := k) hC hu ha hb hw fun s => by simpa [ev] using congrArg (eval (s : ℂ)) hd).trans_eq ?_
    --> ⊢ ∫ (r : ℝ) in 0..1, r * qd n Ru k (r ^ 2) (ev a (r ^ 2)) (ev (derivative a) (r ^ 2)) (ev b (r ^ 2)) (ev (derivative b) (r ^ 2)) (ev w (r ^ 2)) (ev (derivative w) (r ^ 2)) = …
    trans (‖(2 : ℂ) • io (n + 2 + 1) a.derivative‖ ^ 2 + k ^ 2 * ‖io (n + 2) a‖ ^ 2) + (‖(2 : ℂ) • io (n + 1) b.derivative‖ ^ 2 + k ^ 2 * ‖io n b‖ ^ 2)
      + 2 * (‖(2 : ℂ) • io (n + 1 + 1) w.derivative‖ ^ 2 + k ^ 2 * ‖io (n + 1) w‖ ^ 2) - Ru * rp (io (n + 1) w) (I • GG flattening (io (n + 2) a + io n b))
    --> ⊢ … = ‖2 • (io (n + 2 + 1)) (derivative a)‖ ^ 2 + k ^ 2 * ‖(io (n + 2)) a‖ ^ 2 + (‖2 • (io (n + 1)) (derivative b)‖ ^ 2 + k ^ 2 * ‖(io n) b‖ ^ 2) + 2 * (‖2 • (io (n + 1 + 1)) (derivative w)‖ ^ 2 + k ^ 2 * ‖(io (n + 1)) w‖ ^ 2) - Ru * rp ((io (n + 1)) w) (I • (GG flattening) ((io (n + 2)) a + (io n) b))
    · rw [← dens_int _ _ ha, ← dens_int _ _ hb, ← dens_int _ _ hw, rp_def, ← intervalIntegral.integral_const_mul, ← intervalIntegral.integral_const_mul,
        ← intervalIntegral.integral_add, ← intervalIntegral.integral_add, ← intervalIntegral.integral_sub]
      --> ⊢ … = ∫ (x : ℝ) in 0..1, x * dens (n + 2) (x ^ 2) (ev a (x ^ 2)) (ev (derivative a) (x ^ 2)) (I * ↑k * ev a (x ^ 2)) + x * dens n (x ^ 2) (ev b (x ^ 2)) (ev (derivative b) (x ^ 2)) (I * ↑k * ev b (x ^ 2)) + 2 * (x * dens (n + 1) (x ^ 2) (ev w (x ^ 2)) (ev (derivative w) (x ^ 2)) (I * ↑k * ev w (x ^ 2))) - Ru * (((starRingEnd ℂ) (((io (n + 1)) w).v x) * ….v x).re * x)
      · congr 1; ext r
        --> r : ℝ
        --> ⊢ … = r * dens (n + 2) (r ^ 2) (ev a (r ^ 2)) (ev (derivative a) (r ^ 2)) (I * ↑k * ev a (r ^ 2)) + r * dens n (r ^ 2) (ev b (r ^ 2)) (ev (derivative b) (r ^ 2)) (I * ↑k * ev b (r ^ 2)) + 2 * (r * dens (n + 1) (r ^ 2) (ev w (r ^ 2)) (ev (derivative w) (r ^ 2)) (I * ↑k * ev w (r ^ 2))) - Ru * (((starRingEnd ℂ) (((io (n + 1)) w).v r) * … r).re * r)
        simp only [qd, tot, H.smul_v, GG_v, H.add_v, io_v, ← Complex.ofReal_pow, ← ev.eq_1, ← shear.eq_1]
        simp [-Complex.ofReal_pow]; ring
      --> ⊢ IntervalIntegrable (fun x => x * dens (n + 2) (x ^ 2) (ev a (x ^ 2)) (ev (derivative a) (x ^ 2)) (I * ↑k * ev a (x ^ 2)) + x * dens n (x ^ 2) (ev b (x ^ 2)) (ev (derivative b) (x ^ 2)) (I * ↑k * ev b (x ^ 2)) + 2 * (x * dens (n + 1) (x ^ 2) (ev w (x ^ 2)) (ev (derivative w) (x ^ 2)) (I * ↑k * ev w (x ^ 2)))) volume 0 1
      all_goals exact Continuous.intervalIntegrable (by (try simp only [dens]); fun_prop) _ _
    --> ⊢ ‖2 • (io (n + 2 + 1)) (derivative a)‖ ^ 2 + k ^ 2 * ‖(io (n + 2)) a‖ ^ 2 + (‖2 • (io (n + 1)) (derivative b)‖ ^ 2 + k ^ 2 * ‖(io n) b‖ ^ 2) + 2 * (‖2 • (io (n + 1 + 1)) (derivative w)‖ ^ 2 + k ^ 2 * ‖(io (n + 1)) w‖ ^ 2) - Ru * rp ((io (n + 1)) w) (I • (GG flattening) ((io (n + 2)) a + (io n) b)) = …
    · simp only [DD, EE, MM, PP, vec, Matrix.cons_val, rp_self]; /-> ⊢ … = ‖2 • (io (n + 2 + 1)) (derivative a)‖ ^ 2 + ‖2 • (io (n + 1)) (derivative b)‖ ^ 2 + 2 * ‖2 • (io (n + 1 + 1)) (derivative w)‖ ^ 2 + k ^ 2 * (‖(io (n + 2)) a‖ ^ 2 + ‖(io n) b‖ ^ 2 + 2 * ‖(io (n + 1)) w‖ ^ 2) - Ru * ((rp ((io (n + 1)) w) (I • (GG flattening) ((io (n + 2)) a + (io n) b)) + rp ((io (n + 1)) w) (I • (GG flattening) ((io (n + 2)) a + (io n) b))) / 2) -/ ring
  have h3 := (abs_le.1 (he _ ad)).2
  --> h3 : QQ flattening R k (vec n a b w) (vec n a b w) ≤ ε * (‖vec n a b w‖ * ‖vec n a b w‖)
  have h4 := ad.norm_le
  --> h4 : ‖vec n a b w‖ ^ 2 ≤ DD k (vec n a b w) (vec n a b w)
  rw [QQ] at h3
  --> h3 : DD k (vec n a b w) (vec n a b w) - R * PP flattening (vec n a b w) (vec n a b w) ≤ ε * (‖vec n a b w‖ * ‖vec n a b w‖)
  linarith [mul_le_mul_of_nonneg_left h3 hu, mul_nonneg hR h2, mul_le_mul_of_nonneg_left h4 (mul_nonneg hu hε),
    mul_lt_mul_of_pos_right h1 ((pow_pos h0 2).trans_le h4)]

theorem final {A B e e' : ℕ} (n T Rn E K D kb rb : ℕ) (g0 : Good n T Rn E (K - D)) (g1 : Good n T Rn E K)
    (small : fl = flattening ∧ mc = n + 1 ∧ |flattening| ≤ 9 ∧ base = kb / 1e30 ∧ base ≤ 2.9 ∧ hole ≤ 0.99e-19 ∧
      rb / 1e50 ≤ Rp * (1 - 1e-41) ∧ Rp ≤ 1000)
    (large : n ≤ 8 ∧ 0 < D ∧ 0 < Rn ∧ D * 10 ^ 50 ≤ T ∧ E * (2 * 10 ^ 80) ≤ D * D ∧ kb * T ≤ K * 10 ^ 30 ∧ K * 10 ^ 30 ≤ (kb + 1) * T ∧
      Rn * 10 ^ 50 ≤ rb * (T * T) ∧ A * (T * T + 10 ^ 34 * (D * D)) ≤ Rn * Nat.pow 10 e ∧ Rn * Nat.pow 10 e' + B * (D * D) < B * (T * T))
    (hF : Facts) : Claim (OfScientific.ofScientific A true e) ∧ ¬Claim (OfScientific.ofScientific B true e') := by
  have sci (A e : ℕ) : (OfScientific.ofScientific A true e : ℝ) = A / 10 ^ e := by
    rw [← Rat.cast_ofScientific]
    --> ⊢ ↑(OfScientific.ofScientific A true e) = ↑A / 10 ^ e
    show ((Rat.ofScientific A true e : ℚ) : ℝ) = _
    --> ⊢ ↑(Rat.ofScientific A true e) = ↑A / 10 ^ e
    rw [Rat.ofScientific_true_def, Rat.mkRat_eq_div]; /-> ⊢ ↑(↑↑A / ↑(10 ^ e)) = ↑A / 10 ^ e -/ simp
  rw [sci A, sci B]; clear sci
  --> ⊢ Claim (↑A / 10 ^ e) ∧ ¬Claim (↑B / 10 ^ e')
  obtain ⟨hf, hm, f9, hb, b3, hh, hr, r3⟩ := small
  --> hf : fl = flattening;  hm : mc = n + 1;  f9 : |flattening| ≤ 9;  hb : base = ↑kb / 1e30
  --> b3 : base ≤ 2.9;  hh : hole ≤ 99e-21;  hr : ↑rb / 1e50 ≤ Rp * (1 - 1e-41);  r3 : Rp ≤ 1000
  obtain ⟨n8, large⟩ := large
  --> n8 : n ≤ 8
  --> large : 0 < D ∧ 0 < Rn ∧ D * 10 ^ 50 ≤ T ∧ E * (2 * 10 ^ 80) ≤ D * D ∧ kb * T ≤ K * 10 ^ 30 ∧ K * 10 ^ 30 ≤ (kb + 1) * T ∧ Rn * 10 ^ 50 ≤ rb * (T * T) ∧ A * (T * T + 10 ^ 34 * (D * D)) ≤ Rn * Nat.pow 10 e ∧ Rn * Nat.pow 10 e' + B * (D * D) < B * (T * T)
  simp only [Nat.pow_eq, ← Nat.cast_le (α := ℝ), ← Nat.cast_lt (α := ℝ)] at large
  --> large : ↑0 < ↑D ∧ ↑0 < ↑Rn ∧ ↑(D * 10 ^ 50) ≤ ↑T ∧ ↑(E * (2 * 10 ^ 80)) ≤ ↑(D * D) ∧ ↑(kb * T) ≤ ↑(K * 10 ^ 30) ∧ ↑(K * 10 ^ 30) ≤ ↑((kb + 1) * T) ∧ ↑(Rn * 10 ^ 50) ≤ ↑(rb * (T * T)) ∧ ↑(A * (T * T + 10 ^ 34 * (D * D))) ≤ ↑(Rn * 10 ^ e) ∧ ↑(Rn * 10 ^ e' + B * (D * D)) < ↑(B * (T * T))
  push_cast at large
  obtain ⟨D0, R0, l1, l2, l3, l4, l5, l6, l7⟩ := large
  have T0 : (0 : ℝ) < T := by linarith
  have d0 : (0 : ℝ) < D / T := by positivity
  have k0 : (0 : ℝ) ≤ K / T := by positivity
  have r0 : (0 : ℝ) < Rn / T ^ 2 := by positivity
  have d1 : (D / T : ℝ) ≤ 1e-50 := by rw [div_le_iff₀ T0]; linarith
  have k1 : base ≤ K / T := by rw [le_div_iff₀ T0, hb]; linarith
  have k2 : K / T ≤ base + 1e-30 := by rw [div_le_iff₀ T0, hb]; linarith
  have r1 : (Rn / T ^ 2 : ℝ) ≤ rb / 1e50 := by rw [div_le_iff₀ (by positivity)]; linarith
  have e1 : 1e80 * (E / T ^ 2 : ℝ) ≤ (D / T) ^ 2 / 2 := by field_simp; linarith
  have eig (δ : ℝ) (h : δ = 0 ∨ δ = D / T) : PolyEig flattening (Rn / T ^ 2) n (K / T - D / T + δ) ((D / T) ^ 2 / 2) := by
    refine (Sol.eig ?_ n8 (by rw [abs_le]; rcases h with h | h <;> constructor <;> linarith)
      (by rw [abs_of_pos r0]; linarith) f9 (by nlinarith only [e1, d0, d1])).mono e1
    rcases h with rfl | rfl
    · rwa [Good, Int.cast_sub, sub_div, Int.cast_natCast, Int.cast_natCast, ← add_zero (K / T - D / T : ℝ)] at g0
    · rw [sub_add_cancel]; rwa [Good, Int.cast_natCast] at g1
  have lo : A / 10 ^ e * (1 + 1e34 * (D / T : ℝ) ^ 2) ≤ Rn / T ^ 2 := by field_simp; linarith
  have a0 : (0 : ℝ) ≤ A / 10 ^ e := by positivity
  constructor
  · refine claim_of_stable fun m k hk => ?_
    rw [← hf] at eig ⊢
    by_cases h : m = mc → k < base - hole ∨ base + hole ≤ k
    · exact (bulk hF m k hk h).mono a0 (by linarith [mul_nonneg a0 (sq_nonneg (D / T : ℝ))])
    push Not at h
    obtain ⟨rfl, h1, h2⟩ := h
    have := near (n := n) (k := K / T - D / T) (by rw [abs_le]; constructor <;> linarith) d0 d1 r0 (r1.trans hr) a0 lo
      (fun δ h => hm ▸ gap_near hF _ (by rw [abs_lt]; rcases h with h | h <;> constructor <;> linarith))
      (fun δ h => (eig δ h).eig) (bulk hF _ _ (by linarith) fun _ => Or.inr (by linarith)) (k - (K / T - D / T))
      (by rw [abs_le]; constructor <;> linarith)
    rwa [add_sub_cancel, ← hm] at this
  · exact upper ((eig 0 (Or.inl rfl)).mono (half_le_self (sq_nonneg _))) (sq_nonneg _) r0.le (by positivity) (by field_simp; linarith)

end Pipe
end

/-! ## Tools for integer arithmetic in the kernel -/
namespace Pipe

/-- `k x`, but the kernel evaluates `x` first. -/
noncomputable def forceN (x : ℕ) (k : ℕ → Bool) : Bool := Nat.rec (k 0) (fun p _ => k (Nat.succ p)) x
noncomputable def forceZ (x : ℤ) (k : ℤ → Bool) : Bool :=
  Int.rec (fun n => forceN n fun n => k (.ofNat n)) (fun n => forceN n fun n => k (.negSucc n)) x
noncomputable def forceG (x : GaussianInt) (k : GaussianInt → Bool) : Bool :=
  forceZ x.re fun a => forceZ x.im fun b => k ⟨a, b⟩
@[simp] lemma forceN_eq (x k) : forceN x k = k x := by cases x <;> rfl
@[simp] lemma forceZ_eq (x k) : forceZ x k = k x := by cases x <;> simp only [forceZ, forceN_eq]
@[simp] lemma forceG_eq (x k) : forceG x k = k x := by simp [forceG]

/-- The number with these digits in base `2^4096`, least significant first. -/
def limbs (l : List ℕ) : ℕ := l.foldr (fun x n => Nat.add x (Nat.shiftLeft n 4096)) 0

section
open Lean
/-- A large number as a tree of short literals, which are quicker to print and parse. -/
def natTree : ℕ → ℕ → Expr
  | 0, n => mkRawNatLit n
  | d + 1, n =>
    let s := 8192 * 2 ^ d
    let hi := n >>> s
    if hi = 0 then natTree d n else mkApp2 (mkConst ``Nat.add)
      (mkApp2 (mkConst ``Nat.shiftLeft) (natTree d hi) (mkRawNatLit s)) (natTree d (n - hi <<< s))
def natE (n : ℕ) : Expr := natTree 10 n
def intE : ℤ → Expr
  | .ofNat n => mkApp (mkConst ``Int.ofNat) (natE n)
  | .negSucc n => mkApp (mkConst ``Int.negSucc) (natE n)
def gi (a b : ℤ) : GaussianInt := ⟨a, b⟩
def gaussE (z : GaussianInt) : Expr := mkApp2 (mkConst ``gi) (intE z.re) (intE z.im)
def addDef (name : Name) (type value : Expr) : MetaM Expr := do
  addDecl (.defnDecl { name, levelParams := [], type, value, hints := .opaque, safety := .safe })
  return mkConst name
def addThm (name : Name) (type value : Expr) : MetaM Expr := do
  addDecl (.thmDecl { name, levelParams := [], type, value })
  return mkConst name
/-- Has the kernel check `b = true` by evaluation, in a theorem of its own so that its memory is freed afterwards. -/
def addCheck (name : Name) (b : Expr) : MetaM Expr :=
  addThm name (mkApp3 (mkConst ``Eq [1]) (mkConst ``Bool) b (mkConst ``true))
    (mkApp2 (mkConst ``Eq.refl [1]) (mkConst ``Bool) (mkConst ``true))
end

end Pipe

/-! ## The parabolic profile with m = 1: the recurrence as a first-order system, and its transfer matrices -/
noncomputable section
namespace Pipe.Blocks
open Finset
open Complex (I)

def dn (j : ℕ) : ℕ := 4 * (j + 1) * (j + 2)
lemma dn_ne (j) : (dn j : ℂ) ≠ 0 := Nat.cast_ne_zero.2 (by unfold dn; /-> ⊢ 4 * (j + 1) * (j + 2) ≠ 0 -/ positivity)
def next (k R : ℝ) (j : ℕ) (x : ℕ → ℂ) (c : ℕ) : ℂ :=
  (k ^ 2 * x c + if c < 2 then x (c + 1) else (4 * j + 2) * I * k * R * x 1 - R ^ 2 * x 0) / dn j

/-- An `ε`-pseudo-orbit leads from `x0` to `X` in `j` steps, and `A` approximates its first five moments. -/
def Inv (k R ε : ℝ) (x0 : ℕ → ℂ) (b j : ℕ) (X A : ℕ → ℂ) : Prop := ∃ x : ℕ → ℕ → ℂ, x 0 = x0 ∧ (∀ i, j ≤ i → x i = X) ∧
  (∀ i < j, ∀ c < 3, ‖x (i + 1) c - next k R i (x i) c‖ ≤ ε) ∧ ∀ e < 5, ‖A e - ∑ i ∈ range j, i ^ e * x i 0‖ ≤ (j + b) * ε

section
variable {k R ε : ℝ} {x0 X A X' A' : ℕ → ℂ} {b j : ℕ}
lemma Inv.step (h : Inv k R ε x0 b j X A) (h1 : ∀ c < 3, ‖X' c - next k R j X c‖ ≤ ε)
    (h2 : ∀ e < 5, ‖A' e - (A e + j ^ e * X 0)‖ ≤ ε) : Inv k R ε x0 b (j + 1) X' A' := by
  obtain ⟨x, a0, a1, a2, a3⟩ := h
  --> x : ℕ → ℕ → ℂ;  a0 : x 0 = x0;  a1 : ∀ (i : ℕ), j ≤ i → x i = X
  --> a2 : ∀ i < j, ∀ c < 3, ‖x (i + 1) c - next k R i (x i) c‖ ≤ ε
  --> a3 : ∀ e < 5, ‖A e - ∑ i ∈ range j, ↑i ^ e * x i 0‖ ≤ (↑j + ↑b) * ε
  refine ⟨fun i => if i ≤ j then x i else X', by simpa, fun i hi => if_neg (by omega), fun i hi => ?_, fun e he => ?_⟩
  --> i : ℕ;  hi : i < j + 1
  --> ⊢ ∀ c < 3, ‖(fun i => if i ≤ j then x i else X') (i + 1) c - next k R i ((fun i => if i ≤ j then x i else X') i) c‖ ≤ ε
  · rcases Nat.lt_succ_iff_lt_or_eq.1 hi with hi | rfl
    --> hi : i < j
    · simpa [hi, hi.le] using a2 i hi
    --> h1 : ∀ c < 3, ‖X' c - next k R i X c‖ ≤ ε;  h2 : ∀ e < 5, ‖A' e - (A e + ↑i ^ e * X 0)‖ ≤ ε
    --> a1 : ∀ (i_1 : ℕ), i ≤ i_1 → x i_1 = X
    --> a2 : ∀ i_1 < i, ∀ c < 3, ‖x (i_1 + 1) c - next k R i_1 (x i_1) c‖ ≤ ε
    --> a3 : ∀ e < 5, ‖A e - ∑ i ∈ range i, ↑i ^ e * x i 0‖ ≤ (↑i + ↑b) * ε;  hi : i < i + 1
    --> ⊢ ∀ c < 3, ‖(fun i_1 => if i_1 ≤ i then x i_1 else X') (i + 1) c - next k R i ((fun i_1 => if i_1 ≤ i then x i_1 else X') i) c‖ ≤ ε
    · simpa [a1] using h1
  --> e : ℕ;  he : e < 5
  --> ⊢ ‖A' e - ∑ i ∈ range (j + 1), ↑i ^ e * (fun i => if i ≤ j then x i else X') i 0‖ ≤ (↑(j + 1) + ↑b) * ε
  · rw [sum_range_succ, sum_congr rfl (g := fun i : ℕ => i ^ e * x i 0) fun i hi => by simp [(mem_range.1 hi).le]]
    --> ⊢ ‖A' e - (∑ i ∈ range j, ↑i ^ e * x i 0 + ↑j ^ e * … j 0)‖ ≤ (↑(j + 1) + ↑b) * ε
    convert norm_add_le_of_le (h2 e he) (a3 e he) using 1
    --> ⊢ … = ‖A' e - (A e + ↑j ^ e * X 0) + (A e - ∑ i ∈ range j, ↑i ^ e * x i 0)‖
    · congr 1; simp [a1]; /-> ⊢ A' e - (∑ i ∈ range j, ↑i ^ e * x i 0 + ↑j ^ e * X 0) = … -/ ring
    --> ⊢ (↑(j + 1) + ↑b) * ε = ε + (↑j + ↑b) * ε
    · push_cast; /-> ⊢ (↑j + 1 + ↑b) * ε = ε + (↑j + ↑b) * ε -/ ring

lemma Inv.slack (h : Inv k R ε x0 b j X A) (h2 : ∀ e < 5, ‖A' e - A e‖ ≤ ε) : Inv k R ε x0 (b + 1) j X A' := by
  obtain ⟨x, a0, a1, a2, a3⟩ := h
  --> x : ℕ → ℕ → ℂ;  a0 : x 0 = x0;  a1 : ∀ (i : ℕ), j ≤ i → x i = X
  --> a2 : ∀ i < j, ∀ c < 3, ‖x (i + 1) c - next k R i (x i) c‖ ≤ ε
  --> a3 : ∀ e < 5, ‖A e - ∑ i ∈ range j, ↑i ^ e * x i 0‖ ≤ (↑j + ↑b) * ε
  exact ⟨x, a0, a1, a2, fun e he => (norm_sub_le_norm_sub_add_norm_sub _ (A e) _).trans (by push_cast; /-> e : ℕ;  he : e < 5  ⊢ ‖A' e - A e‖ + ‖A e - ∑ i ∈ range j, ↑i ^ e * x i 0‖ ≤ (↑j + (↑b + 1)) * ε -/ linarith [h2 e he, a3 e he])⟩

def orb (k R : ℝ) (j : ℕ) (X : ℕ → ℂ) : ℕ → ℕ → ℂ | 0 => X | r + 1 => next k R (j + r) (orb k R j X r)
/-- The five moments of an exact block of `L` steps, and then its final state. -/
def exact (k R : ℝ) (j L : ℕ) (X : ℕ → ℂ) (c : ℕ) : ℂ :=
  if c < 5 then ∑ r ∈ range L, (j + r : ℕ) ^ c * orb k R j X r 0 else orb k R j X L (c - 5)

lemma Inv.block (h : Inv k R ε x0 b j X A) {L} (hL : 0 < L) (h1 : ∀ c < 3, ‖X' c - exact k R j L X (c + 5)‖ ≤ ε)
    (h2 : ∀ e < 5, ‖A' e - A e - exact k R j L X e‖ ≤ ε) : Inv k R ε x0 b (j + L) X' A' := by
  have ε0 := (norm_nonneg _).trans (h1 0 (by omega))
  --> ε0 : 0 ≤ ε
  have ex (n) : Inv k R ε x0 b (j + n) (orb k R j X n) fun e => A e + ∑ r ∈ range n, (j + r : ℕ) ^ e * orb k R j X r 0 := by
    induction n with
    --> ⊢ Inv k R ε x0 b (j + 0) (orb k R j X 0) fun e => A e + ∑ r ∈ range 0, ↑(j + r) ^ e * orb k R j X r 0
    | zero => simpa [orb] using h
    --> ih : Inv k R ε x0 b (j + n) (orb k R j X n) fun e => A e + ∑ r ∈ range n, ↑(j + r) ^ e * orb k R j X r 0
    --> ⊢ Inv k R ε x0 b (j + (n + 1)) (orb k R j X (n + 1)) fun e => A e + ∑ r ∈ range (n + 1), ↑(j + r) ^ e * orb k R j X r 0
    | succ n ih => exact ih.step (by simp [orb, ε0]) (by simp [sum_range_succ, add_assoc, ε0])
  obtain ⟨n, rfl⟩ := Nat.exists_eq_add_one.2 hL
  --> n : ℕ;  hL : 0 < n + 1;  h1 : ∀ c < 3, ‖X' c - exact k R j (n + 1) X (c + 5)‖ ≤ ε
  --> h2 : ∀ e < 5, ‖A' e - A e - exact k R j (n + 1) X e‖ ≤ ε  ⊢ Inv k R ε x0 b (j + (n + 1)) X' A'
  exact (ex n).step (by simpa [exact, orb] using h1) fun e he => by simpa [exact, he, sum_range_succ, sub_sub, add_assoc] using h2 e he

def wall (k R : ℝ) (A : ℕ → ℂ) : Fin 3 → ℂ := ![I * R * A 1 - k * (4 * (A 3 - A 1) - k ^ 2 * A 1),
  I * R * (A 1 + A 0) + k * (4 * (A 3 + A 2) - k ^ 2 * (A 1 + A 0)), 2 * (4 * (A 4 - A 2) - k ^ 2 * (A 2 + A 1))]

lemma Inv.sol {N} (h : Inv k R ε x0 b N (fun _ => 0) A) (hN : N + b ≤ 100000) (hk : |k| ≤ 2) (hR : |R| ≤ 100) (ε0 : 0 ≤ ε)
    {U E : ℝ} (U0 : 0 < U) (hE : 1e41 * ε ≤ E) (hU : E ≤ U) (h0 : 16 * U ≤ ‖k ^ 2 * x0 1 + x0 2‖) (hw : ∀ i, ‖wall k R A i‖ ≤ E / 2) :
    Sol (I * R) 0 1 k (E / U) := by
  obtain ⟨x, rfl, a1, a2, a3⟩ := h
  --> x : ℕ → ℕ → ℂ;  h0 : 16 * U ≤ ‖↑k ^ 2 * x 0 1 + x 0 2‖;  a1 : ∀ (i : ℕ), N ≤ i → x i = fun x => 0
  --> a2 : ∀ i < N, ∀ c < 3, ‖x (i + 1) c - next k R i (x i) c‖ ≤ ε
  --> a3 : ∀ e < 5, ‖A e - ∑ i ∈ range N, ↑i ^ e * x i 0‖ ≤ (↑N + ↑b) * ε
  have nk : ‖(k : ℂ)‖ ≤ 2 := by simpa
  have nk2 : ‖(k : ℂ) ^ 2‖ ≤ 2 * 2 := sq (k : ℂ) ▸ norm_mul_le_of_le nk nk
  have nR : ‖I * R‖ ≤ 100 := by simpa
  have nd (j) (h : j ≤ N + 2) : ‖(dn j : ℂ)‖ ≤ 1e11 := by
    have : dn j ≤ 4 * 100003 * 100004 := by unfold dn; /-> ⊢ 4 * (j + 1) * (j + 2) ≤ 4 * 100003 * 100004 -/ gcongr <;> omega
    rw [Complex.norm_natCast]; /-> ⊢ ↑(dn j) ≤ 1e11 -/ exact (Nat.cast_le.2 this).trans (by norm_num)
  have z (j c) (h : N ≤ j) : x j c = 0 := by rw [a1 j h]
  have jump (j c) (hc : c < 3) : ‖x (j + 1) c - next k R j (x j) c‖ ≤ ε := by
    rcases lt_or_ge j N with h | h
    --> h : j < N
    · exact a2 j h c hc
    --> h : N ≤ j
    · simpa [next, z j _ h, z (j + 1) _ (by omega)]
  obtain ⟨e, he⟩ : ∃ e : ℕ → ℕ → ℂ, ∀ c j, e c j = dn j * (x (j + 1) c - next k R j (x j) c) := ⟨_, fun _ _ => rfl⟩
  have ne (c) (hc : c < 3) (j) (h : j ≤ N + 2) : ‖e c j‖ ≤ 1e11 * ε := he c j ▸ norm_mul_le_of_le (nd j h) (jump j c hc)
  simp only [next, mul_sub, mul_div_cancel₀ _ (dn_ne _)] at he
  --> he : ∀ (c j : ℕ), e c j = ↑(dn j) * x (j + 1) c - (↑k ^ 2 * x j c + if c < 2 then x j (c + 1) else (4 * ↑j + 2) * I * ↑k * ↑R * x j 1 - ↑R ^ 2 * x j 0)
  let Hs (y : ℕ → ℂ) (j : ℕ) : ℂ := dn j * y (j + 1) - k ^ 2 * y j
  have nH {y M} {B : ℝ} (hM : M ≤ N + 2) (h : ∀ j ≤ M + 1, ‖y j‖ ≤ B) (j) (hj : j ≤ M) : ‖Hs y j‖ ≤ 1e11 * B + 2 * 2 * B :=
    norm_sub_le_of_le (norm_mul_le_of_le (nd j (by omega)) (h _ (by omega))) (norm_mul_le_of_le nk2 (h _ (by omega)))
  have sc {y w : ℂ} {B} (h : ‖y‖ ≤ B) (hB : B ≤ E) (hw : w = y / U) : ‖w‖ ≤ E / U := by
    rw [hw, norm_div, Complex.norm_real, Real.norm_of_nonneg U0.le]; gcongr; /-> ⊢ ‖y‖ ≤ E -/ exact h.trans hB
  have nw (i) : ‖wall k R (fun e => ∑ i ∈ range N, i ^ e * x i 0) i‖ ≤ E := by
    obtain ⟨d, hd⟩ : ∃ d : ℕ → ℂ, ∀ e, ∑ i ∈ range N, i ^ e * x i 0 = A e - d e := ⟨_, fun e => (sub_sub_cancel _ _).symm⟩
    simp only [hd, sub_sub_cancel] at a3 ⊢
    --> a3 : ∀ e < 5, ‖d e‖ ≤ (↑N + ↑b) * ε  ⊢ ‖wall k R (fun e => A e - d e) i‖ ≤ E
    have a (e) (he : e < 5 := by omega) : ‖d e‖ ≤ 100000 * ε := (a3 e he).trans (by gcongr; /-> ne : ∀ c < 3, ∀ j ≤ N + 2, ‖e✝ c j‖ ≤ 1e11 * ε;  he✝ : ∀ (c j : ℕ), e✝ c j = ↑(dn j) * x (j + 1) c - (↑k ^ 2 * x j c + if c < 2 then x j (c + 1) else (4 * ↑j + 2) * I * ↑k * ↑R * x j 1 - ↑R ^ 2 * x j 0);  e : ℕ;  he : e < 5  ⊢ ↑N + ↑b ≤ 100000 -/ norm_cast)
    have n4 := (Complex.norm_ofNat 4).le
    --> n4 : ‖OfNat.ofNat 4‖ ≤ OfNat.ofNat 4
    have : ‖wall k R d i‖ ≤ E / 2 := by
      have a0 := a 0 (by omega); have a1 := a 1 (by omega); have a2 := a 2 (by omega); have a3 := a 3 (by omega); have a4 := a 4 (by omega)
      --> a0 : ‖d 0‖ ≤ 100000 * ε;  a1 : ‖d 1‖ ≤ 100000 * ε;  a2 : ‖d 2‖ ≤ 100000 * ε;  a3 : ‖d 3‖ ≤ 100000 * ε
      --> a4 : ‖d 4‖ ≤ 100000 * ε
      fin_cases i
      --> ⊢ ‖wall k R d ((fun i => i) ⟨0, ⋯⟩)‖ ≤ E / 2
      · exact (norm_sub_le_of_le (norm_mul_le_of_le nR a1) (norm_mul_le_of_le nk (norm_sub_le_of_le
          (norm_mul_le_of_le n4 (norm_sub_le_of_le a3 a1)) (norm_mul_le_of_le nk2 a1)))).trans (by linarith)
      --> ⊢ ‖wall k R d ((fun i => i) ⟨1, ⋯⟩)‖ ≤ E / 2
      · exact (norm_add_le_of_le (norm_mul_le_of_le nR (norm_add_le_of_le a1 a0)) (norm_mul_le_of_le nk (norm_sub_le_of_le
          (norm_mul_le_of_le n4 (norm_add_le_of_le a3 a2)) (norm_mul_le_of_le nk2 (norm_add_le_of_le a1 a0))))).trans (by linarith)
      --> ⊢ ‖wall k R d ((fun i => i) ⟨2, ⋯⟩)‖ ≤ E / 2
      · exact (norm_mul_le_of_le (Complex.norm_ofNat 2).le (norm_sub_le_of_le
          (norm_mul_le_of_le n4 (norm_sub_le_of_le a4 a2)) (norm_mul_le_of_le nk2 (norm_add_le_of_le a2 a1)))).trans (by linarith)
    convert norm_sub_le_of_le (hw i) this using 1
    --> ⊢ ‖wall k R (fun e => A e - d e) i‖ = ‖wall k R A i - wall k R d i‖
    · congr 1; /-> ⊢ wall k R (fun e => A e - d e) i = wall k R A i - wall k R d i -/ fin_cases i <;> simp [wall] <;> ring
    --> ⊢ E = E / 2 + E / 2
    · ring
  have parts (g : ℕ → ℂ) (i) (t : ℕ → ℂ) (t0 : t 0 = 0)
      (h : ∀ j, g j = (wall k R (fun e => j ^ e * x j 0) i + t (j + 1) * x (j + 1) 0 - t j * x j 0) / U) : ‖∑ j ∈ range N, g j‖ ≤ E / U := by
    refine sc (nw i) le_rfl ((sum_range_induction g (fun n => (wall k R (fun e => ∑ i ∈ range n, i ^ e * x i 0) i + t n * x n 0) / U)
      (by fin_cases i <;> simp [wall, t0]) N fun j _ => ?_).trans (by simp [z]))
    --> j : ℕ;  x✝ : j < N
    --> ⊢ (wall k R (fun e => ∑ i ∈ range (j + 1), ↑i ^ e * x i 0) i + t (j + 1) * x (j + 1) 0) / ↑U = (wall k R (fun e => ∑ i ∈ range j, ↑i ^ e * x i 0) i + t j * x j 0) / ↑U + g j
    rw [h]; /-> ⊢ … = … + (wall k R (fun e => ↑j ^ e * x j 0) i + t (j + 1) * x (j + 1) 0 - t j * x j 0) / ↑U -/ fin_cases i <;> simp [wall, sum_range_succ] <;> ring
  refine ⟨N, fun j => Hs (x · 0) j / U, fun j => I * R * x j 0 / U, by omega, fun j h => by simp (disch := omega) [Hs, z],
    fun j h => by simp [z j _ h], ?_, fun j => ?_, fun j => ?_, ?_, ?_, ?_⟩
  --> ⊢ 1 ≤ ‖(fun j => Hs (fun x_1 => x x_1 0) j / ↑U) 1‖
  · rw [norm_div, Complex.norm_real, Real.norm_of_nonneg U0.le, one_le_div U0]
    --> ⊢ U ≤ ‖Hs (fun x_1 => x x_1 0) 1‖
    have h1 := norm_sub_le_of_le (le_refl ‖Hs (x · 0) 1‖) (norm_add_le_of_le (ne 0 (by omega) 1 (by omega)) (jump 0 1 (by omega)))
    --> h1 : ‖Hs (fun x_1 => x x_1 0) 1 - (e 0 1 + (x (0 + 1) 1 - next k R 0 (x 0) 1))‖ ≤ ‖Hs (fun x_1 => x x_1 0) 1‖ + (1e11 * ε + ε)
    rw [show Hs (x · 0) 1 - (e 0 1 + (x (0 + 1) 1 - next k R 0 (x 0) 1)) = (k ^ 2 * x 0 1 + x 0 2) / 8 by simp [he, Hs, next, dn]; /-> ⊢ 4 * (1 + 1) * (1 + 2) * x 2 0 - ↑k ^ 2 * x 1 0 - (24 * x 2 0 - (↑k ^ 2 * x 1 0 + x 1 1) + (x 1 1 - (↑k ^ 2 * x 0 1 + x 0 2) / 8)) = (↑k ^ 2 * x 0 1 + x 0 2) / 8 -/ ring,
      norm_div, Complex.norm_ofNat] at h1
    --> h1 : ‖↑k ^ 2 * x 0 1 + x 0 2‖ / 8 ≤ ‖Hs (fun x_1 => x x_1 0) 1‖ + (1e11 * ε + ε)
    linarith
  --> j : ℕ
  --> ⊢ ‖E1 (I * ↑R) 0 1 (↑k) (↑j + 1) ((fun j => Hs (fun x_1 => x x_1 0) j / ↑U) j) ((fun j => Hs (fun x_1 => x x_1 0) j / ↑U) (j + 1)) ((fun j => I * ↑R * x j 0 / ↑U) (j + 1)) ((fun j => I * ↑R * x j 0 / ↑U) (j + 1 + 1))‖ ≤ E / U
  · exact sc norm_zero.le (by linarith) (by simp only [E1, Fm, dd, Hs, dn]; push_cast; /-> ⊢ 2 * (↑j + 1) * (↑j + 1 + 1) * (↑k ^ 2 * (I * ↑R * x (j + 1) 0 / ↑U) - 4 * (↑j + 1 + 1) * (↑j + 1 + 1 + 1) * (I * ↑R * x (j + 1 + 1) 0 / ↑U)) + 1 * (2 * (I * ↑R * (↑j + 1) * (↑j + 1 + 1) * ((4 * (↑j + 1 + 1) * (↑j + 1 + 2) * x (j + 1 + 1) 0 - ↑k ^ 2 * x (j + 1) 0) / ↑U) + 0 * (↑j + 1 - 1) * (↑j + 1 + 1 - 1) * ((4 * (↑j + 1) * (↑j + 2) * x (j + 1) 0 - ↑k ^ 2 * x j 0) / ↑U))) = 0 / ↑U -/ ring)
  --> j : ℕ
  --> ⊢ ‖E2 (I * ↑R) 0 1 (↑k) (↑j) (sh (fun j => Hs (fun x_1 => x x_1 0) j / ↑U) j) ((fun j => Hs (fun x_1 => x x_1 0) j / ↑U) j) ((fun j => Hs (fun x_1 => x x_1 0) j / ↑U) (j + 1)) ((fun j => Hs (fun x_1 => x x_1 0) j / ↑U) (j + 1 + 1)) (sh (fun j => I * ↑R * x j 0 / ↑U) j) ((fun j => I * ↑R * x j 0 / ↑U) j) ((fun j => I * ↑R * x j 0 / ↑U) (j + 1))‖ ≤ E / U
  · rcases le_total j N with h | h
    --> h : j ≤ N
    · have j1 : ‖(j + 1 : ℂ)‖ ≤ 1000000 := by norm_cast; /-> ⊢ j + 1 ≤ 1000000 -/ omega
      have j2 : ‖(4 * j + 2 : ℂ)‖ ≤ 1000000 := by norm_cast; /-> ⊢ 4 * j + 2 ≤ 1000000 -/ omega
      refine sc (norm_mul_le_of_le j1 (norm_sub_le_of_le (norm_add_le_of_le (norm_add_le_of_le
        (nH (by omega) (nH (by omega) (ne 0 (by omega))) j h) (nH (by omega) (ne 1 (by omega)) j (by omega))) (ne 2 (by omega) j (by omega)))
        (norm_mul_le_of_le (norm_mul_le_of_le (norm_mul_le_of_le nR nk) j2) (ne 0 (by omega) j (by omega))))) (by linarith) ?_
      --> ⊢ … = (↑j + 1) * (Hs (Hs (e 0)) j + Hs (e 1) j + e 2 j - I * ↑R * ↑k * (4 * ↑j + 2) * e 0 j) / ↑U
      simp [E2, Fm, dd, Hs, dn, he]
      linear_combination (-(j + 1) * R ^ 2 * x j 0 / U) * Complex.I_sq
    --> h : N ≤ j
    · exact sc norm_zero.le (by linarith) (by simp (disch := omega) [E2, Fm, Hs, z])
  --> ⊢ ‖∑ j ∈ range N, ↑j * ((fun j => I * ↑R * x j 0 / ↑U) j - ↑k * (fun j => Hs (fun x_1 => x x_1 0) j / ↑U) j)‖ ≤ E / U
  · exact parts _ 0 (fun j => -k * (4 * j * (j + 1) * (j - 1))) (by simp) fun j => by simp [wall, Hs, dn]; /-> j : ℕ  ⊢ ↑j * (I * ↑R * x j 0 / ↑U - ↑k * ((4 * (↑j + 1) * (↑j + 2) * x (j + 1) 0 - ↑k ^ 2 * x j 0) / ↑U)) = (I * ↑R * (↑j * x j 0) - ↑k * (4 * (↑j ^ 3 * x j 0 - ↑j * x j 0) - ↑k ^ 2 * (↑j * x j 0)) + -(↑k * (4 * (↑j + 1) * (↑j + 1 + 1) * ↑j) * x (j + 1) 0) + ↑k * (4 * ↑j * (↑j + 1) * (↑j - 1)) * x j 0) / ↑U -/ ring
  --> ⊢ ‖∑ j ∈ range N, (↑j + 1) * ((fun j => I * ↑R * x j 0 / ↑U) j + ↑k * (fun j => Hs (fun x_1 => x x_1 0) j / ↑U) j)‖ ≤ E / U
  · exact parts _ 1 (fun j => k * (4 * j * (j + 1) * j)) (by simp) fun j => by simp [wall, Hs, dn]; /-> j : ℕ  ⊢ (↑j + 1) * (I * ↑R * x j 0 / ↑U + ↑k * ((4 * (↑j + 1) * (↑j + 2) * x (j + 1) 0 - ↑k ^ 2 * x j 0) / ↑U)) = (I * ↑R * (↑j * x j 0 + x j 0) + ↑k * (4 * (↑j ^ 3 * x j 0 + ↑j ^ 2 * x j 0) - ↑k ^ 2 * (↑j * x j 0 + x j 0)) + ↑k * (4 * (↑j + 1) * (↑j + 1 + 1) * (↑j + 1)) * x (j + 1) 0 - ↑k * (4 * ↑j * (↑j + 1) * ↑j) * x j 0) / ↑U -/ ring
  --> ⊢ ‖∑ j ∈ range N, 2 * ↑j * (↑j + 1) * (fun j => Hs (fun x_1 => x x_1 0) j / ↑U) j‖ ≤ E / U
  · exact parts _ 2 (fun j => 8 * j * (j + 1) * j * (j - 1)) (by simp) fun j => by simp [wall, Hs, dn]; /-> j : ℕ  ⊢ 2 * ↑j * (↑j + 1) * ((4 * (↑j + 1) * (↑j + 2) * x (j + 1) 0 - ↑k ^ 2 * x j 0) / ↑U) = (2 * (4 * (↑j ^ 4 * x j 0 - ↑j ^ 2 * x j 0) - ↑k ^ 2 * (↑j ^ 2 * x j 0 + ↑j * x j 0)) + 8 * (↑j + 1) * (↑j + 1 + 1) * (↑j + 1) * ↑j * x (j + 1) 0 - 8 * ↑j * (↑j + 1) * ↑j * (↑j - 1) * x j 0) / ↑U -/ ring
end

/-- Entry `(c, i)` of the transfer matrix over `r` steps from `j`, as a polynomial in `z = i R / k³`. -/
def it {α} [CommSemiring α] (z : α) (j i : ℕ) : ℕ → ℕ → α
  | 0, c => if c = i then 1 else 0
  | r + 1, c => it z j i r c + if c < 2 then it z j i r (c + 1) else ((4 * (j + r) + 2) * it z j i r 1 + it z j i r 0 * z) * z
def pl (j i r c : ℕ) : Polynomial ℕ := it Polynomial.X j i r c
lemma pl_eval {α} [CommSemiring α] (f : ℕ →+* α) (z : α) (j i r c) : (pl j i r c).eval₂ f z = it z j i r c := by
  unfold pl
  --> ⊢ Polynomial.eval₂ f z (it Polynomial.X j i r c) = it z j i r c
  induction r generalizing c with
  --> ⊢ Polynomial.eval₂ f z (it Polynomial.X j i 0 c) = it z j i 0 c
  | zero => simp only [it]; /-> ⊢ Polynomial.eval₂ f z (if c = i then 1 else 0) = if c = i then 1 else 0 -/ split_ifs <;> simp
  --> ih : ∀ (c : ℕ), Polynomial.eval₂ f z (it Polynomial.X j i r c) = it z j i r c
  --> ⊢ Polynomial.eval₂ f z (it Polynomial.X j i (r + 1) c) = it z j i (r + 1) c
  | succ r ih => simp only [it]; /-> ⊢ Polynomial.eval₂ f z (it Polynomial.X j i r c + if c < 2 then it Polynomial.X j i r (c + 1) else ((4 * (↑j + ↑r) + 2) * it Polynomial.X j i r 1 + it Polynomial.X j i r 0 * Polynomial.X) * Polynomial.X) = it z j i r c + if c < 2 then it z j i r (c + 1) else ((4 * (↑j + ↑r) + 2) * it z j i r 1 + it z j i r 0 * z) * z -/ split_ifs <;> simp [ih]
lemma pl_le {j r} (h : j + r ≤ 100000) (i c) : (pl j i r c).eval 1 ≤ 524288 ^ r := by
  rw [← Polynomial.eval₂_id, pl_eval]
  --> ⊢ it 1 j i r c ≤ 524288 ^ r
  induction r generalizing c with
  --> h : j + 0 ≤ 100000  ⊢ it 1 j i 0 c ≤ 524288 ^ 0
  | zero => simp only [it]; /-> ⊢ (if c = i then 1 else 0) ≤ 524288 ^ 0 -/ split_ifs <;> simp
  | succ r ih =>
    --> ih : j + r ≤ 100000 → ∀ (c : ℕ), it 1 j i r c ≤ 524288 ^ r;  h : j + (r + 1) ≤ 100000
    --> ⊢ it 1 j i (r + 1) c ≤ 524288 ^ (r + 1)
    replace ih := ih (by omega)
    --> ih : ∀ (c : ℕ), it 1 j i r c ≤ 524288 ^ r
    have := Nat.mul_le_mul (show 4 * (j + r) + 2 ≤ 400002 by omega) (ih 1)
    --> this : (4 * (j + r) + 2) * it 1 j i r 1 ≤ 400002 * 524288 ^ r
    have := ih c; have := ih (c + 1); have := ih 0
    --> this✝¹ : it 1 j i r c ≤ 524288 ^ r;  this✝ : it 1 j i r (c + 1) ≤ 524288 ^ r
    --> this : it 1 j i r 0 ≤ 524288 ^ r
    simp only [it, pow_succ, Nat.cast_id]; /-> ⊢ (it 1 j i r c + if c < 2 then it 1 j i r (c + 1) else ((4 * (j + r) + 2) * it 1 j i r 1 + it 1 j i r 0 * 1) * 1) ≤ 524288 ^ r * 524288 -/ split_ifs <;> omega
lemma pl_deg (j i r) : ∀ c t, c < 3 → 2 * (r + c) < 3 * t + 2 * i → (pl j i r c).coeff t = 0 := by
  unfold pl
  --> ⊢ ∀ (c t : ℕ), c < 3 → 2 * (r + c) < 3 * t + 2 * i → (it Polynomial.X j i r c).coeff t = 0
  induction r with
  --> ⊢ ∀ (c t : ℕ), c < 3 → 2 * (0 + c) < 3 * t + 2 * i → (it Polynomial.X j i 0 c).coeff t = 0
  | zero => intro c t _ h; simp only [it]; split_ifs <;> simp [Polynomial.coeff_one]; /-> c t : ℕ;  a✝ : c < 3;  h : 2 * (0 + c) < 3 * t + 2 * i;  h✝ : c = i  ⊢ ¬t = 0 -/ omega
  | succ r ih =>
    --> ih : ∀ (c t : ℕ), c < 3 → 2 * (r + c) < 3 * t + 2 * i → (it Polynomial.X j i r c).coeff t = 0
    --> ⊢ ∀ (c t : ℕ), c < 3 → 2 * (r + 1 + c) < 3 * t + 2 * i → (it Polynomial.X j i (r + 1) c).coeff t = 0
    intro c t hc h
    --> c t : ℕ;  hc : c < 3;  h : 2 * (r + 1 + c) < 3 * t + 2 * i
    simp only [it, Polynomial.coeff_add, ih c t hc (by omega), zero_add]
    --> ⊢ (if c < 2 then it Polynomial.X j i r (c + 1) else ((4 * (↑j + ↑r) + 2) * it Polynomial.X j i r 1 + it Polynomial.X j i r 0 * Polynomial.X) * Polynomial.X).coeff t = 0
    split_ifs
    --> h✝ : c < 2  ⊢ (it Polynomial.X j i r (c + 1)).coeff t = 0
    · exact ih _ _ (by omega) (by omega)
    --> h✝ : ¬c < 2  ⊢ (… * Polynomial.X).coeff t = 0
    · rw [show (4 * (j + r) + 2 : Polynomial ℕ) = (4 * (j + r) + 2 : ℕ) by norm_cast]
      --> ⊢ ((↑(4 * (j + r) + 2) * it Polynomial.X j i r 1 + …) * Polynomial.X).coeff t = 0
      generalize 4 * (j + r) + 2 = n
      --> n : ℕ
      --> ⊢ ((↑n * it Polynomial.X j i r 1 + it Polynomial.X j i r 0 * Polynomial.X) * Polynomial.X).coeff t = 0
      rcases t with _ | _ | t <;> simp (disch := omega) [ih]

def den (j : ℕ) (r : ℕ) : ℕ := Nat.rec 1 (fun r d => Nat.mul d (dn (j + r))) r
lemma den_succ (j r) : den j (r + 1) = den j r * dn (j + r) := rfl
lemma den_pos (j r) : 0 < den j r := by
  induction r with
  --> ⊢ 0 < den j 0
  | zero => exact Nat.one_pos
  --> ih : 0 < den j r  ⊢ 0 < den j (r + 1)
  | succ r ih => rw [den_succ, dn]; /-> ⊢ 0 < den j r * (4 * (j + r + 1) * (j + r + 2)) -/ positivity
lemma den_dvd (j) {r L} (h : r ≤ L) : den j r ∣ den j L := by
  induction L, h using Nat.le_induction with
  --> ⊢ den j r ∣ den j r
  | base => rfl
  --> ih : den j r ∣ den j L  ⊢ den j r ∣ den j (L + 1)
  | succ L _ ih => exact ih.mul_right _

lemma orb_eq {k : ℝ} (hk : k ≠ 0) (R j X r) : ∀ c < 3, orb k R j X r c =
    (∑ i ∈ range 3, (k ^ 2) ^ (2 - i + r + c) / k ^ 4 * it (I * (R / k ^ 3)) j i r c * X i) / den j r := by
  have hk : (k : ℂ) ≠ 0 := by simpa
  induction r with
  --> ⊢ ∀ c < 3, orb k R j X 0 c = (∑ i ∈ range 3, (↑k ^ 2) ^ (2 - i + 0 + c) / ↑k ^ 4 * it (I * (↑R / ↑k ^ 3)) j i 0 c * X i) / ↑(den j 0)
  | zero => intro c hc; /-> c : ℕ;  hc : c < 3 -/ interval_cases c <;> simp [orb, it, den, sum_range_succ] <;> field_simp
  | succ r ih =>
    --> ih : ∀ c < 3, orb k R j X r c = (∑ i ∈ range 3, (↑k ^ 2) ^ (2 - i + r + c) / ↑k ^ 4 * it (I * (↑R / ↑k ^ 3)) j i r c * X i) / ↑(den j r)
    --> ⊢ ∀ c < 3, orb k R j X (r + 1) c = (∑ i ∈ range 3, (↑k ^ 2) ^ (2 - i + (r + 1) + c) / ↑k ^ 4 * it (I * (↑R / ↑k ^ 3)) j i (r + 1) c * X i) / ↑(den j (r + 1))
    have := dn_ne (j + r)
    --> this : ↑(dn (j + r)) ≠ 0
    have : (den j r : ℂ) ≠ 0 := Nat.cast_ne_zero.2 (den_pos j r).ne'
    intro c hc; interval_cases c <;> simp [orb, next, ih, it, den_succ, sum_range_succ] <;> field_simp <;> ring_nf
    --> c : ℕ;  hc : 2 < 3  ⊢ (long)
    simp only [Complex.I_sq]; ring

def len (w : ℕ) : ℕ := (2 * w - 1) / 3
/-- The monomial `k^(2w - 4 - 3t) R^t`. -/
def geo (k R : ℝ) (w t : ℕ) : ℝ := (k ^ 2) ^ w / k ^ 4 * (R / k ^ 3) ^ t
def Close (k R : ℝ) (L : ℕ) (s η : ℝ) (τ : ℕ → ℕ → ℝ) : Prop := ∀ w < L + 5, ∀ t < len w, |τ w t - s * geo k R w t| ≤ η
def Ev (τ : ℕ → ℕ → ℝ) (w : ℕ) (p : Polynomial ℕ) : ℂ := ∑ t ∈ range (len w), p.coeff t * I ^ t * τ w t
def Out (τ : ℕ → ℕ → ℝ) (j L i c : ℕ) : ℂ :=
  if c < 5 then ∑ r ∈ range L, (j + r : ℕ) ^ c * ((den j L / den j r : ℕ) * Ev τ (2 - i + r) (pl j i r 0))
  else Ev τ (2 - i + L + (c - 5)) (pl j i L (c - 5))
lemma Out_add (τ σ j L i c) : Out (τ + σ) j L i c = Out τ j L i c + Out σ j L i c := by
  unfold Out; split_ifs <;> simp only [Ev, Pi.add_apply, Complex.ofReal_add, mul_add, sum_add_distrib]

lemma coeff_sum_le (p : Polynomial ℕ) (n) : ∑ t ∈ range n, p.coeff t ≤ p.eval 1 := by
  rw [Polynomial.eval_eq_sum_range' (n := n + p.natDegree + 1) (by omega)]
  --> ⊢ ∑ t ∈ range n, p.coeff t ≤ ∑ i ∈ range (n + p.natDegree + 1), p.coeff i * 1 ^ i
  simpa using sum_le_sum_of_subset (f := p.coeff) (range_mono (show n ≤ n + p.natDegree + 1 by omega))

lemma Close.out {k R L s η τ j} {X : ℕ → ℂ} (h : Close k R L s η τ) (hk : k ≠ 0) (η0 : 0 ≤ η) (hj : j + L ≤ 100000)
    (hX : ∀ i < 3, ‖X i‖ ≤ s) (c) (hc : c < 8) :
    ‖∑ i ∈ range 3, Out τ j L i c * X i - den j L * s * exact k R j L X c‖ ≤ den j L * s * (3e25 * 524288 ^ L * η) := by
  have s0 := (norm_nonneg _).trans (hX 0 (by omega))
  --> s0 : 0 ≤ s
  have key (r c) (hr : r ≤ L) (hc : c < 3) : ‖∑ i ∈ range 3, Ev τ (2 - i + r + c) (pl j i r c) * X i - s * (den j r * orb k R j X r c)‖
      ≤ 3 * (524288 ^ L * η * s) := by
    rw [orb_eq hk _ _ _ _ c hc, mul_div_cancel₀ _ (Nat.cast_ne_zero.2 (den_pos j r).ne'), mul_sum, ← sum_sub_distrib]
    --> ⊢ ‖∑ x ∈ range 3, (Ev τ (2 - x + r + c) (pl j x r c) * X x - ↑s * ((↑k ^ 2) ^ (2 - x + r + c) / ↑k ^ 4 * it (I * (↑R / ↑k ^ 3)) j x r c * X x))‖ ≤ 3 * (524288 ^ L * η * s)
    refine (norm_sum_le_of_le _ (n := fun _ => 524288 ^ L * η * s) fun i hi => ?_).trans (by simp)
    --> i : ℕ;  hi : i ∈ range 3
    --> ⊢ ‖Ev τ (2 - i + r + c) (pl j i r c) * X i - ↑s * ((↑k ^ 2) ^ (2 - i + r + c) / ↑k ^ 4 * it (I * (↑R / ↑k ^ 3)) j i r c * X i)‖ ≤ 524288 ^ L * η * s
    rw [mem_range] at hi
    --> hi : i < 3
    rw [← mul_assoc, ← sub_mul]
    --> ⊢ ‖(Ev τ (2 - i + r + c) (pl j i r c) - ↑s * ((↑k ^ 2) ^ (2 - i + r + c) / ↑k ^ 4 * it (I * (↑R / ↑k ^ 3)) j i r c)) * X i‖ ≤ 524288 ^ L * η * s
    refine norm_mul_le_of_le ?_ (hX i hi)
    --> ⊢ ‖Ev τ (2 - i + r + c) (pl j i r c) - …‖ ≤ 524288 ^ L * η
    have e : pl j i r c = ∑ t ∈ range (len (2 - i + r + c)), Polynomial.monomial t ((pl j i r c).coeff t) := by
      ext t; /-> t : ℕ  ⊢ (pl j i r c).coeff t = (∑ t ∈ range (len (2 - i + r + c)), …).coeff t -/ simpa [Polynomial.coeff_monomial] using fun ht : len (2 - i + r + c) ≤ t => pl_deg j i r c t hc (by unfold len at ht; /-> ht : (2 * (2 - i + r + c) - 1) / 3 ≤ t  ⊢ 2 * (r + c) < 3 * t + 2 * i -/ omega)
    replace e := congrArg (Polynomial.eval₂ (Nat.castRingHom ℂ) (I * (R / k ^ 3))) e
    --> e : Polynomial.eval₂ (Nat.castRingHom ℂ) (I * (↑R / ↑k ^ 3)) (pl j i r c) = Polynomial.eval₂ (Nat.castRingHom ℂ) (I * (↑R / ↑k ^ 3)) (∑ t ∈ range (len (2 - i + r + c)), …)
    simp only [pl_eval, Polynomial.eval₂_finsetSum, Polynomial.eval₂_monomial] at e
    --> e : it (I * (↑R / ↑k ^ 3)) j i r c = ∑ x ∈ range (len (2 - i + r + c)), (Nat.castRingHom ℂ) ((pl j i r c).coeff x) * (I * (↑R / ↑k ^ 3)) ^ x
    rw [e, Ev, mul_sum, mul_sum, ← sum_sub_distrib]
    --> ⊢ ‖∑ x ∈ range (len (2 - i + r + c)), (↑((pl j i r c).coeff x) * I ^ x * ↑(τ (2 - i + r + c) x) - ↑s * ((↑k ^ 2) ^ (2 - i + r + c) / ↑k ^ 4 * ((Nat.castRingHom ℂ) ((pl j i r c).coeff x) * (I * (↑R / ↑k ^ 3)) ^ x)))‖ ≤ 524288 ^ L * η
    refine (norm_sum_le_of_le _ (n := fun t => (pl j i r c).coeff t * η) fun t ht => ?_).trans ?_
    --> t : ℕ;  ht : t ∈ range (len (2 - i + r + c))
    --> ⊢ ‖↑((pl j i r c).coeff t) * I ^ t * ↑(τ (2 - i + r + c) t) - ↑s * ((↑k ^ 2) ^ (2 - i + r + c) / ↑k ^ 4 * ((Nat.castRingHom ℂ) ((pl j i r c).coeff t) * (I * (↑R / ↑k ^ 3)) ^ t))‖ ≤ ↑((pl j i r c).coeff t) * η
    · refine le_of_eq_of_le (congrArg _ ?_) (norm_mul_le_of_le (Complex.norm_natCast ((pl j i r c).coeff t)).le
        (a₂ := I ^ t * (τ (2 - i + r + c) t - s * geo k R (2 - i + r + c) t : ℝ))
        (by rw [norm_mul, Complex.norm_real]; /-> ⊢ ‖I ^ t‖ * ‖τ (2 - i + r + c) t - s * geo k R (2 - i + r + c) t‖ ≤ η -/ simpa using h _ (by omega) t (mem_range.1 ht)))
      --> ⊢ … = ↑((pl j i r c).coeff t) * (I ^ t * ↑(τ (2 - i + r + c) t - s * geo k R (2 - i + r + c) t))
      simp [geo]; /-> ⊢ … - ↑s * ((↑k ^ 2) ^ (2 - i + r + c) / ↑k ^ 4 * (↑((pl j i r c).coeff t) * (I * (↑R / ↑k ^ 3)) ^ t)) = ↑((pl j i r c).coeff t) * (I ^ t * (↑(τ (2 - i + r + c) t) - ↑s * ((↑k ^ 2) ^ (2 - i + r + c) / ↑k ^ 4 * (↑R / ↑k ^ 3) ^ t))) -/ ring
    --> ⊢ ∑ b ∈ range (len (2 - i + r + c)), ↑((pl j i r c).coeff b) * η ≤ 524288 ^ L * η
    · rw [← sum_mul]; gcongr
      --> ⊢ ∑ i_1 ∈ range (len (2 - i + r + c)), ↑((pl j i r c).coeff i_1) ≤ 524288 ^ L
      exact_mod_cast ((coeff_sum_le _ _).trans (pl_le (by omega) i c)).trans (Nat.pow_le_pow_right (by omega) hr)
  have d1 : (1 : ℝ) ≤ den j L := by exact_mod_cast den_pos j L
  have p0 : 0 ≤ 524288 ^ L * η * s := by positivity
  unfold Out exact; split_ifs with h5
  --> h5 : c < 5
  --> ⊢ ‖∑ x ∈ range 3, (∑ r ∈ range L, ↑(j + r) ^ c * (↑(den j L / den j r) * Ev τ (2 - x + r) (pl j x r 0))) * X x - ↑(den j L) * ↑s * ∑ r ∈ range L, ↑(j + r) ^ c * orb k R j X r 0‖ ≤ …
  · simp only [sum_mul]
    --> ⊢ ‖∑ x ∈ range 3, ∑ i ∈ range L, ↑(j + i) ^ c * (↑(den j L / den j i) * Ev τ (2 - x + i) (pl j x i 0)) * X x - …‖ ≤ …
    rw [sum_comm, mul_sum, ← sum_sub_distrib]
    --> ⊢ ‖∑ x ∈ range L, (∑ x_1 ∈ range 3, ↑(j + x) ^ c * (↑(den j L / den j x) * Ev τ (2 - x_1 + x) (pl j x_1 x 0)) * X x_1 - ↑(den j L) * ↑s * (↑(j + x) ^ c * orb k R j X x 0))‖ ≤ …
    refine (norm_sum_le_of_le _ (n := fun _ => 100000 ^ 4 * (den j L * (3 * (524288 ^ L * η * s)))) fun r hr => ?_).trans ?_
    --> r : ℕ;  hr : r ∈ range L
    --> ⊢ ‖∑ x ∈ range 3, ↑(j + r) ^ c * (↑(den j L / den j r) * Ev τ (2 - x + r) (pl j x r 0)) * X x - ↑(den j L) * ↑s * (↑(j + r) ^ c * orb k R j X r 0)‖ ≤ 100000 ^ 4 * (↑(den j L) * (3 * (524288 ^ L * η * s)))
    · have hr := (mem_range.1 hr).le
      --> hr : r ≤ L
      refine le_of_eq_of_le (congrArg _ ?_) (norm_mul_le_of_le (a₁ := ((j + r : ℕ) ^ c : ℂ)) ?_
        (norm_mul_le_of_le (a₁ := ((den j L / den j r : ℕ) : ℂ)) ?_ (key r 0 hr (by omega))))
      --> ⊢ … = ↑(j + r) ^ c * (↑(den j L / den j r) * (∑ i ∈ range 3, Ev τ (2 - i + r + 0) (pl j i r 0) * X i - ↑s * (↑(den j r) * orb k R j X r 0)))
      · have := congrArg (Nat.cast (R := ℂ)) (Nat.div_mul_cancel (den_dvd j hr))
        --> this : ↑(den j L / den j r * den j r) = ↑(den j L)
        simp only [sum_range_succ, sum_range_zero, add_zero, ← this, Nat.cast_mul]; ring
      --> ⊢ ‖↑(j + r) ^ c‖ ≤ 100000 ^ 4
      · rw [norm_pow, Complex.norm_natCast]
        --> ⊢ ↑(j + r) ^ c ≤ 100000 ^ 4
        exact (pow_le_pow_left₀ (by positivity) (by norm_cast; omega) c).trans (pow_le_pow_right₀ (by norm_num) (by omega))
      --> ⊢ ‖↑(den j L / den j r)‖ ≤ ↑(den j L)
      · rw [Complex.norm_natCast]; /-> ⊢ ↑(den j L / den j r) ≤ ↑(den j L) -/ exact_mod_cast Nat.div_le_self _ _
    --> ⊢ ∑ b ∈ range L, 100000 ^ 4 * (↑(den j L) * (3 * (524288 ^ L * η * s))) ≤ …
    · rw [sum_const, card_range, nsmul_eq_mul]
      --> ⊢ ↑L * (100000 ^ 4 * (↑(den j L) * (3 * (524288 ^ L * η * s)))) ≤ ↑(den j L) * s * (3e25 * 524288 ^ L * η)
      exact (mul_le_mul_of_nonneg_right (show (L : ℝ) ≤ 100000 by norm_cast; omega) (by positivity)).trans_eq (by ring)
  --> h5 : ¬c < 5
  --> ⊢ ‖∑ x ∈ range 3, Ev τ (2 - x + L + (c - 5)) (pl j x L (c - 5)) * X x - ↑(den j L) * ↑s * orb k R j X L (c - 5)‖ ≤ …
  · rw [mul_comm (den j L : ℂ), mul_assoc]
    --> ⊢ ‖… - ↑s * (↑(den j L) * orb k R j X L (c - 5))‖ ≤ …
    exact (key L (c - 5) le_rfl (by omega)).trans (by nlinarith only [d1, p0])

end Pipe.Blocks
end

/-! ## The same recurrence in integer arithmetic, many terms at a time -/
namespace Pipe.Blocks
open Finset
open Complex (I)

/-- Integers as a sign and a magnitude, for which the kernel does one operation on ℕ per operation. -/
inductive S | pos (n : ℕ) | neg (n : ℕ)
structure G where (re im : S)
structure Triple where (a b c : ℕ)
structure Quad where (a b c d : ℕ)
structure Sums where (a b c d e : ℕ)
inductive Row | nil | cons (a b c d : ℕ) (rest : Row)
/-- Rows of numbers below `2^u`. -/
structure Tab where (u : ℕ) (row : ℕ → List ℕ)
/-- A long number in pieces, so that its leading bits are available without a long division. -/
inductive Tr | leaf (n : ℕ) | node (s : ℕ) (hi lo : Tr)
structure Par where (T K D Rn L bits eta tol eps : ℕ)

noncomputable section
def S.v : S → ℝ | .pos n => n | .neg n => -n
def dif (a b : ℕ) : S := Bool.rec (.neg (Nat.sub b a)) (.pos (Nat.sub a b)) (Nat.ble b a)
def S.add (x y : S) : S := S.rec (fun a => S.rec (fun b => .pos (Nat.add a b)) (fun b => dif a b) y)
  (fun a => S.rec (fun b => dif b a) (fun b => .neg (Nat.add a b)) y) x
def S.map (f : ℕ → ℕ) (x : S) : S := S.rec (fun a => .pos (f a)) (fun a => .neg (f a)) x
def S.opp (x : S) : S := S.rec .neg .pos x
def S.mul (x y : S) : S := S.rec (fun a => y.map (Nat.mul a)) (fun a => y.opp.map (Nat.mul a)) x
def S.le (x : S) (t : ℕ) : Bool := S.rec (fun a => Nat.ble a t) (fun a => Nat.ble a t) x
@[simp] lemma S.pos_v (n) : (S.pos n).v = n := rfl
@[simp] lemma S.neg_v (n) : (S.neg n).v = -n := rfl
@[simp] lemma dif_v (a b) : (dif a b).v = a - b := by
  unfold dif; cases h : Nat.ble b a
  --> h : b.ble a = false  ⊢ (Bool.rec (S.neg (b.sub a)) (S.pos (a.sub b)) false).v = ↑a - ↑b
  · simp [Nat.cast_sub (show a ≤ b from (not_le.1 fun g => by simp [Nat.ble_eq.mpr g] at h).le)]
  --> h : b.ble a = true  ⊢ (Bool.rec (S.neg (b.sub a)) (S.pos (a.sub b)) true).v = ↑a - ↑b
  · simp [Nat.cast_sub (Nat.le_of_ble_eq_true h)]
@[simp] lemma S.add_v (x y : S) : (x.add y).v = x.v + y.v := by cases x <;> cases y <;> simp [S.add] <;> ring
@[simp] lemma S.opp_v (x : S) : x.opp.v = -x.v := by cases x <;> simp [S.opp]
@[simp] lemma S.sm_v (n) (x : S) : (x.map (Nat.mul n)).v = n * x.v := by cases x <;> simp [S.map]
@[simp] lemma S.mul_v (x y : S) : (x.mul y).v = x.v * y.v := by cases x <;> simp [S.mul]
lemma S.map_v {f : ℕ → ℕ} {c ε : ℝ} (h : ∀ n, |f n - c * n| ≤ ε) (x : S) : |(x.map f).v - c * x.v| ≤ ε := by
  cases x with
  --> n : ℕ  ⊢ |(map f (pos n)).v - c * (pos n).v| ≤ ε
  | pos n => exact h n
  --> n : ℕ  ⊢ |(map f (neg n)).v - c * (neg n).v| ≤ ε
  | neg n => rw [← abs_neg]; convert h n using 2; simp [S.map]; /-> ⊢ -(c * ↑n) + ↑(f n) = ↑(f n) - c * ↑n -/ ring
lemma S.le_v {x : S} {t} : x.le t = true ↔ |x.v| ≤ t := by cases x <;> simp [S.le]

def G.v (x : G) : ℂ := ⟨x.re.v, x.im.v⟩
def G.zero : G := ⟨.pos 0, .pos 0⟩
def G.add (x y : G) : G := G.rec (fun a b => G.rec (fun c d => ⟨a.add c, b.add d⟩) y) x
def G.rot (x : G) : G := G.rec (fun a b => ⟨b.opp, a⟩) x
def G.sub (x y : G) : G := x.add y.rot.rot
def G.map (f : ℕ → ℕ) (x : G) : G := G.rec (fun a b => ⟨a.map f, b.map f⟩) x
def G.sm (x : G) (n : ℕ) : G := x.map (Nat.mul n)
def G.zm (x : G) (n : ℤ) : G := Int.rec x.sm (fun n => (x.sm (n + 1)).rot.rot) n
def G.shl (x : G) (s : ℕ) : G := x.map (Nat.shiftLeft · s)
def G.mul (x y : G) : G := G.rec (fun a b => G.rec (fun c d =>
  ⟨(c.mul (a.add b)).add (b.mul (c.add d)).opp, (c.mul (a.add b)).add (a.mul (d.add c.opp))⟩) y) x
def G.le (x : G) (t : ℕ) : Bool := G.rec (fun a b => a.le t && b.le t) x
@[simp] lemma G.zero_v : G.zero.v = 0 := by apply Complex.ext <;> simp [G.v, G.zero]
@[simp] lemma G.add_v (x y : G) : (x.add y).v = x.v + y.v := by cases x; cases y; /-> re✝¹ im✝¹ re✝ im✝ : S  ⊢ ({ re := re✝¹, im := im✝¹ }.add { re := re✝, im := im✝ }).v = { re := re✝¹, im := im✝¹ }.v + { re := re✝, im := im✝ }.v -/ apply Complex.ext <;> simp [G.v, G.add]
@[simp] lemma G.rot_v (x : G) : x.rot.v = I * x.v := by cases x; /-> re✝ im✝ : S  ⊢ { re := re✝, im := im✝ }.rot.v = I * { re := re✝, im := im✝ }.v -/ apply Complex.ext <;> simp [G.v, G.rot]
@[simp] lemma G.sub_v (x y : G) : (x.sub y).v = x.v - y.v := by simp [G.sub, ← mul_assoc, sub_eq_add_neg]
@[simp] lemma G.sm_v (x : G) (n) : (x.sm n).v = n * x.v := by cases x; /-> re✝ im✝ : S  ⊢ ({ re := re✝, im := im✝ }.sm n).v = ↑n * { re := re✝, im := im✝ }.v -/ apply Complex.ext <;> simp [G.v, G.sm, G.map]
@[simp] lemma G.zm_v (x : G) (n) : (x.zm n).v = n * x.v := by
  rcases n with n | n <;> simp only [G.zm] <;> simp [← mul_assoc]
@[simp] lemma G.mul_v (x y : G) : (x.mul y).v = x.v * y.v := by cases x; cases y; /-> re✝¹ im✝¹ re✝ im✝ : S  ⊢ ({ re := re✝¹, im := im✝¹ }.mul { re := re✝, im := im✝ }).v = { re := re✝¹, im := im✝¹ }.v * { re := re✝, im := im✝ }.v -/ apply Complex.ext <;> simp [G.v, G.mul] <;> ring
lemma G.map_v {f : ℕ → ℕ} (c ε : ℝ) (h : ∀ n, |f n - c * n| ≤ ε) (x : G) : ‖(x.map f).v - c * x.v‖ ≤ 2 * ε := by
  obtain ⟨a, b⟩ := x
  --> a b : S  ⊢ ‖(map f { re := a, im := b }).v - ↑c * { re := a, im := b }.v‖ ≤ 2 * ε
  refine (Complex.norm_le_abs_re_add_abs_im _).trans ?_
  --> ⊢ |((map f { re := a, im := b }).v - ↑c * { re := a, im := b }.v).re| + |((map f { re := a, im := b }).v - ↑c * { re := a, im := b }.v).im| ≤ 2 * ε
  simp [G.v, G.map]; /-> ⊢ |(S.map f a).v - c * a.v| + |(S.map f b).v - c * b.v| ≤ 2 * ε -/ linarith [a.map_v h, b.map_v h]
@[simp] lemma G.shl_v (x : G) (s) : (x.shl s).v = 2 ^ s * x.v := by
  simpa [sub_eq_zero, G.shl] using x.map_v (f := (Nat.shiftLeft · s)) (2 ^ s) 0 fun n => by simp [Nat.shiftLeft_eq, mul_comm]
lemma G.le_v {x : G} {t} (h : x.le t = true) : ‖x.v‖ ≤ 2 * t := by
  obtain ⟨a, b⟩ := x
  --> a b : S;  h : { re := a, im := b }.le t = true  ⊢ ‖{ re := a, im := b }.v‖ ≤ 2 * ↑t
  simp only [G.le, Bool.and_eq_true, S.le_v] at h
  --> h : |a.v| ≤ ↑t ∧ |b.v| ≤ ↑t
  exact (Complex.norm_le_abs_re_add_abs_im _).trans (by simp only [G.v]; /-> ⊢ |a.v| + |b.v| ≤ 2 * ↑t -/ linarith)
lemma div_err (n d : ℕ) : |((n / d : ℕ) : ℝ) - (d : ℝ)⁻¹ * n| ≤ 1 := by
  rw [inv_mul_eq_div, ← Nat.floor_div_eq_div (K := ℝ)]; /-> ⊢ |↑⌊↑n / ↑d⌋₊ - ↑n / ↑d| ≤ 1 -/ exact Nat.abs_floor_sub_le (by positivity)

/-- A product that drops the bits `m` of `x`, if `y` is short enough for them not to matter. -/
def G.amul (m q : ℕ) (x y : G) : G := Bool.rec (x.mul y)
  (Bool.rec ((x.map fun n => Nat.sub n (Nat.land n m)).mul y) G.zero (y.le 0)) (y.le q)
lemma G.amul_v (m q) (x y : G) : ‖(G.amul m q x y).v - x.v * y.v‖ ≤ 2 * m * (2 * q) := by
  unfold G.amul; cases h : y.le q
  --> h : y.le q = false
  --> ⊢ ‖(Bool.rec (x.mul y) (Bool.rec ((map (fun n => n.sub (n.land m)) x).mul y) zero (y.le 0)) false).v - x.v * y.v‖ ≤ 2 * ↑m * (2 * ↑q)
  · simp; /-> ⊢ 0 ≤ 2 * ↑m * (2 * ↑q) -/ positivity
  --> h : y.le q = true
  --> ⊢ ‖(Bool.rec (x.mul y) (Bool.rec ((map (fun n => n.sub (n.land m)) x).mul y) zero (y.le 0)) true).v - x.v * y.v‖ ≤ 2 * ↑m * (2 * ↑q)
  cases h0 : y.le 0
  --> h0 : y.le 0 = false
  --> ⊢ ‖(Bool.rec (x.mul y) (Bool.rec … zero false) true).v - x.v * y.v‖ ≤ 2 * ↑m * (2 * ↑q)
  · simp only [G.mul_v, ← sub_mul]
    --> ⊢ ‖((map (fun n => n.sub (n.land m)) x).v - x.v) * y.v‖ ≤ 2 * ↑m * (2 * ↑q)
    refine norm_mul_le_of_le ?_ (G.le_v h)
    --> ⊢ ‖(map (fun n => n.sub (n.land m)) x).v - x.v‖ ≤ 2 * ↑m
    simpa using x.map_v (f := fun n => Nat.sub n (Nat.land n m)) 1 m fun n => by
      --> n : ℕ  ⊢ |↑(n.sub (n.land m)) - 1 * ↑n| ≤ ↑m
      show |((n - (n &&& m) : ℕ) : ℝ) - _| ≤ _
      --> ⊢ |↑(n - (n &&& m)) - 1 * ↑n| ≤ ↑m
      simp [Nat.cast_sub Nat.and_le_left, Nat.and_le_right]
  --> h0 : y.le 0 = true
  --> ⊢ ‖(Bool.rec (x.mul y) (Bool.rec … zero true) true).v - x.v * y.v‖ ≤ 2 * ↑m * (2 * ↑q)
  · have := G.le_v h0; simp at this; simp [this]; /-> this : y.v = 0  ⊢ 0 ≤ 2 * ↑m * (2 * ↑q) -/ positivity

def rowOf (n : ℕ) : (ℕ → ℕ) → Row := Nat.rec (fun _ => .nil) (fun _ ih f => .cons (f 0) (f 1) (f 2) (f 3) (ih fun t => f (Nat.add t 4))) n
def digit (sl mk p t : ℕ) : ℕ := p >>> (sl * t) &&& mk
/-- The polynomial whose coefficients are the base `2^sl` digits of `p`, against one row of monomials, sorted by the power of `i`.
The offset `O` keeps the real and imaginary parts in ℕ. -/
def dot (sl mk O : ℕ) (row : Row) : ℕ → Quad := Row.rec (fun _ => ⟨O, O, 0, 0⟩) (fun x y z w _ ih p =>
  Quad.rec (fun a b c d => ⟨Nat.add a (Nat.mul (Nat.land p mk) x), Nat.add b (Nat.mul (Nat.land (Nat.shiftRight p sl) mk) y),
    Nat.add c (Nat.mul (Nat.land (Nat.shiftRight (Nat.shiftRight p sl) sl) mk) z),
    Nat.add d (Nat.mul (Nat.land (Nat.shiftRight (Nat.shiftRight (Nat.shiftRight p sl) sl) sl) mk) w)⟩)
    (ih (Nat.shiftRight (Nat.shiftRight (Nat.shiftRight (Nat.shiftRight p sl) sl) sl) sl))) row
def Quad.re (q : Quad) : ℕ := Nat.sub q.1 q.3
def Quad.im (q : Quad) : ℕ := Nat.sub q.2 q.4

lemma dot_v {sl mk O U n : ℕ} {f} (hf : ∀ t, f t ≤ U) (hO : n * (mk * U) ≤ O) (p) :
    ((dot sl mk O (rowOf n f) p).re - O + I * ((dot sl mk O (rowOf n f) p).im - O) : ℂ) = ∑ t ∈ range (4 * n), digit sl mk p t * I ^ t * f t := by
  have key (n) : ∀ f p, (∀ t, f t ≤ U) → ∃ a b c d, dot sl mk O (rowOf n f) p = ⟨a, b, c, d⟩ ∧ (O ≤ a ∧ O ≤ b ∧ c ≤ n * (mk * U) ∧ d ≤ n * (mk * U)) ∧
      (a - c - O + I * (b - d - O) : ℂ) = ∑ t ∈ range (4 * n), digit sl mk p t * I ^ t * f t := by
    induction n with
    --> hO : n * (mk * U) ≤ O
    --> ⊢ ∀ (f : ℕ → ℕ) (p : ℕ), (∀ (t : ℕ), f t ≤ U) → ∃ a b c d, dot sl mk O (rowOf 0 f) p = { a := a, b := b, c := c, d := d } ∧ (O ≤ a ∧ O ≤ b ∧ c ≤ 0 * (mk * U) ∧ d ≤ 0 * (mk * U)) ∧ ↑a - ↑c - ↑O + I * (↑b - ↑d - ↑O) = ∑ t ∈ range (4 * 0), ↑(digit sl mk p t) * I ^ t * ↑(f t)
    | zero => exact fun f p _ => ⟨O, O, 0, 0, rfl, by simp, by simp⟩
    | succ n ih =>
      --> ih : ∀ (f : ℕ → ℕ) (p : ℕ), (∀ (t : ℕ), f t ≤ U) → ∃ a b c d, dot sl mk O (rowOf n f) p = { a := a, b := b, c := c, d := d } ∧ (O ≤ a ∧ O ≤ b ∧ c ≤ n * (mk * U) ∧ d ≤ n * (mk * U)) ∧ ↑a - ↑c - ↑O + I * (↑b - ↑d - ↑O) = ∑ t ∈ range (4 * n), ↑(digit sl mk p t) * I ^ t * ↑(f t)
      --> ⊢ ∀ (f : ℕ → ℕ) (p : ℕ), (∀ (t : ℕ), f t ≤ U) → ∃ a b c d, dot sl mk O (rowOf (n + 1) f) p = { a := a, b := b, c := c, d := d } ∧ (O ≤ a ∧ O ≤ b ∧ c ≤ (n + 1) * (mk * U) ∧ d ≤ (n + 1) * (mk * U)) ∧ ↑a - ↑c - ↑O + I * (↑b - ↑d - ↑O) = ∑ t ∈ range (4 * (n + 1)), ↑(digit sl mk p t) * I ^ t * ↑(f t)
      intro f p hf
      --> hf✝ : ∀ (t : ℕ), f✝ t ≤ U
      obtain ⟨a, b, c, d, h1, h2, h3⟩ := ih (fun t => f (t + 4)) (p >>> sl >>> sl >>> sl >>> sl) fun _ => hf _
      --> a b c d : ℕ
      --> h1 : dot sl mk O (rowOf n fun t => f (t + 4)) (p >>> sl >>> sl >>> sl >>> sl) = { a := a, b := b, c := c, d := d }
      --> h2 : O ≤ a ∧ O ≤ b ∧ c ≤ n * (mk * U) ∧ d ≤ n * (mk * U)
      --> h3 : ↑a - ↑c - ↑O + I * (↑b - ↑d - ↑O) = ∑ t ∈ range (4 * n), ↑(digit sl mk (p >>> sl >>> sl >>> sl >>> sl) t) * I ^ t * ↑(f (t + 4))
      have le (t) : digit sl mk p t * f t ≤ mk * U := Nat.mul_le_mul Nat.and_le_right (hf t)
      refine ⟨a + digit sl mk p 0 * f 0, b + digit sl mk p 1 * f 1, c + digit sl mk p 2 * f 2, d + digit sl mk p 3 * f 3, ?_,
        by have := le 2; have := le 3; rw [add_one_mul]; omega, ?_⟩
      --> ⊢ dot sl mk O (rowOf (n + 1) f) p = { a := a + digit sl mk p 0 * f 0, b := b + digit sl mk p 1 * f 1, c := c + digit sl mk p 2 * f 2, d := d + digit sl mk p 3 * f 3 }
      · rw [show rowOf (n + 1) f = .cons (f 0) (f 1) (f 2) (f 3) (rowOf n fun t => f (t + 4)) from rfl]
        --> ⊢ dot sl mk O (Row.cons (f 0) (f 1) (f 2) (f 3) (rowOf n fun t => f (t + 4))) p = …
        simp only [dot, Nat.shiftRight_eq] at h1 ⊢
        rw [h1]; simp only [digit, Nat.mul_succ, Nat.mul_zero, Nat.shiftRight_add, Nat.shiftRight_zero]; /-> ⊢ { a := a.add ((p.land mk).mul (f 0)), b := b.add (((p >>> sl).land mk).mul (f 1)), c := c.add (((p >>> sl >>> sl).land mk).mul (f 2)), d := d.add (((p >>> sl >>> sl >>> sl).land mk).mul (f 3)) } = { a := a + (p &&& mk) * f 0, b := b + (p >>> sl &&& mk) * f 1, c := c + (p >>> sl >>> sl &&& mk) * f 2, d := d + (p >>> sl >>> sl >>> sl &&& mk) * f 3 } -/ rfl
      --> ⊢ ↑(a + digit sl mk p 0 * f 0) - ↑(c + digit sl mk p 2 * f 2) - ↑O + I * (↑(b + digit sl mk p 1 * f 1) - ↑(d + digit sl mk p 3 * f 3) - ↑O) = …
      · have e (t) : digit sl mk (p >>> sl >>> sl >>> sl >>> sl) t = digit sl mk p (t + 4) := by
          simp only [digit, ← Nat.shiftRight_add]; congr 2; /-> ⊢ sl + sl + sl + sl + sl * t = sl * (t + 4) -/ ring
        simp only [e] at h3
        --> h3 : ↑a - ↑c - ↑O + I * (↑b - ↑d - ↑O) = ∑ x ∈ range (4 * n), ↑(digit sl mk p (x + 4)) * I ^ x * ↑(f (x + 4))
        rw [mul_add_one, add_comm (4 * n), sum_range_add]
        --> ⊢ … = ∑ x ∈ range 4, ↑(digit sl mk p x) * I ^ x * ↑(f x) + ∑ x ∈ range (4 * n), ↑(digit sl mk p (4 + x)) * I ^ (4 + x) * ↑(f (4 + x))
        simp only [add_comm 4, pow_add, Complex.I_pow_four, mul_one, ← h3]
        --> ⊢ … = … + (↑a - ↑c - ↑O + I * (↑b - ↑d - ↑O))
        simp [sum_range_succ]; /-> ⊢ ↑a + ↑(digit sl mk p 0) * ↑(f 0) - (↑c + ↑(digit sl mk p 2) * ↑(f 2)) - ↑O + I * (↑b + ↑(digit sl mk p 1) * ↑(f 1) - (↑d + ↑(digit sl mk p 3) * ↑(f 3)) - ↑O) = ↑(digit sl mk p 0) * ↑(f 0) + ↑(digit sl mk p 1) * I * ↑(f 1) + -(↑(digit sl mk p 2) * ↑(f 2)) + -(↑(digit sl mk p 3) * I * ↑(f 3)) + (↑a - ↑c - ↑O + I * (↑b - ↑d - ↑O)) -/ ring
  obtain ⟨a, b, c, d, h1, h2, h3⟩ := key n f p hf
  --> a b c d : ℕ;  h1 : dot sl mk O (rowOf n f) p = { a := a, b := b, c := c, d := d }
  --> h2 : O ≤ a ∧ O ≤ b ∧ c ≤ n * (mk * U) ∧ d ≤ n * (mk * U)
  --> h3 : ↑a - ↑c - ↑O + I * (↑b - ↑d - ↑O) = ∑ t ∈ range (4 * n), ↑(digit sl mk p t) * I ^ t * ↑(f t)
  rw [← h3, h1, Quad.re, Quad.im, Nat.sub_eq, Nat.sub_eq, Nat.cast_sub (show c ≤ a by omega), Nat.cast_sub (show d ≤ b by omega)]

lemma digit_eval (sl t) (p : Polynomial ℕ) (h : ∀ t, p.coeff t < 2 ^ sl) : digit sl (2 ^ sl - 1) (p.eval (2 ^ sl)) t = p.coeff t := by
  have e (p : Polynomial ℕ) : p.eval (2 ^ sl) = p.coeff 0 + 2 ^ sl * p.divX.eval (2 ^ sl) := by
    conv_lhs => rw [← p.X_mul_divX_add, Polynomial.eval_add, Polynomial.eval_mul, Polynomial.eval_X, Polynomial.eval_C, add_comm]
  rw [digit, Nat.and_two_pow_sub_one_eq_mod, Nat.shiftRight_eq_div_pow, pow_mul]
  --> ⊢ Polynomial.eval (2 ^ sl) p / (2 ^ sl) ^ t % 2 ^ sl = p.coeff t
  induction t generalizing p with
  --> ⊢ Polynomial.eval (2 ^ sl) p / (2 ^ sl) ^ 0 % 2 ^ sl = p.coeff 0
  | zero => rw [e, pow_zero, Nat.div_one, Nat.add_mul_mod_self_left, Nat.mod_eq_of_lt (h 0)]
  | succ t ih =>
    --> ih : ∀ (p : Polynomial ℕ), (∀ (t : ℕ), p.coeff t < 2 ^ sl) → Polynomial.eval (2 ^ sl) p / (2 ^ sl) ^ t % 2 ^ sl = p.coeff t
    --> ⊢ Polynomial.eval (2 ^ sl) p / (2 ^ sl) ^ (t + 1) % 2 ^ sl = p.coeff (t + 1)
    rw [pow_succ', ← Nat.div_div_eq_div_mul, e, Nat.add_mul_div_left _ _ (by positivity), Nat.div_eq_of_lt (h 0), zero_add,
      ih _ fun t => by rw [Polynomial.coeff_divX]; exact h _, Polynomial.coeff_divX]

def packed (sl j i r : ℕ) : Triple := Nat.rec ⟨if 0 = i then 1 else 0, if 1 = i then 1 else 0, if 2 = i then 1 else 0⟩
  (fun r ih => Triple.rec (fun a b c => ⟨Nat.add a b, Nat.add b c, Nat.add c
    (Nat.shiftLeft (Nat.add (Nat.mul (Nat.add (Nat.mul 4 (Nat.add j r)) 2) b) (Nat.shiftLeft a sl)) sl)⟩) ih) r
lemma packed_eq (sl j i r) : packed sl j i r = ⟨(pl j i r 0).eval (2 ^ sl), (pl j i r 1).eval (2 ^ sl), (pl j i r 2).eval (2 ^ sl)⟩ := by
  simp only [← Polynomial.eval₂_id, pl_eval]
  --> ⊢ packed sl j i r = { a := it (2 ^ sl) j i r 0, b := it (2 ^ sl) j i r 1, c := it (2 ^ sl) j i r 2 }
  induction r with
  --> ⊢ packed sl j i 0 = { a := it (2 ^ sl) j i 0 0, b := it (2 ^ sl) j i 0 1, c := it (2 ^ sl) j i 0 2 }
  | zero => rfl
  --> ih : packed sl j i r = { a := it (2 ^ sl) j i r 0, b := it (2 ^ sl) j i r 1, c := it (2 ^ sl) j i r 2 }
  --> ⊢ packed sl j i (r + 1) = { a := it (2 ^ sl) j i (r + 1) 0, b := it (2 ^ sl) j i (r + 1) 1, c := it (2 ^ sl) j i (r + 1) 2 }
  | succ r ih => unfold packed at ih ⊢; dsimp only; rw [ih]; /-> ih : Nat.rec { a := if 0 = i then 1 else 0, b := if 1 = i then 1 else 0, c := if 2 = i then 1 else 0 } (fun r ih => Triple.rec (fun a b c => { a := a.add b, b := b.add c, c := c.add (((((Nat.mul 4 (j.add r)).add 2).mul b).add (a.shiftLeft sl)).shiftLeft sl) }) ih) r = …  ⊢ (long) -/ simp [it, Nat.shiftLeft_eq]

/-- Five repeated partial sums, from which `moment` recovers the first five moments. -/
def sums (v : ℕ → ℕ) (n : ℕ) : Sums := Nat.rec ⟨0, 0, 0, 0, 0⟩
  (fun r ih => Sums.rec (fun a b c d e => ⟨Nat.add a (v r), Nat.add b a, Nat.add c b, Nat.add d c, Nat.add e d⟩) ih) n
def centre (x y o : ℕ) : G := ⟨dif x o, dif y o⟩
@[simp] lemma centre_v (x y o) : (centre x y o).v = x - o + I * (y - o) := by apply Complex.ext <;> simp [centre, G.v]
def mix (x : ℤ) (a b c d f : G) (e : ℕ) : G := [a, (a.zm x).sub b, ((a.zm (x ^ 2)).add (b.zm (1 - 2 * x))).add (c.sm 2),
  ((a.zm (x ^ 3)).add (b.zm (3 * x - 3 * x ^ 2 - 1))).add ((c.zm (6 * x - 6)).sub (d.sm 6)),
  ((a.zm (x ^ 4)).add (b.zm ((x - 1) ^ 4 - x ^ 4))).add (((c.zm (12 * x ^ 2 - 24 * x + 14)).add (d.zm (36 - 24 * x))).add (f.sm 24))].getD e a
def moment (x : ℤ) (o : ℕ) (p q w : Sums) : ℕ → G := mix x (centre p.1 q.1 (Nat.shiftLeft w.1 o)) (centre p.2 q.2 (Nat.shiftLeft w.2 o))
  (centre p.3 q.3 (Nat.shiftLeft w.3 o)) (centre p.4 q.4 (Nat.shiftLeft w.4 o)) (centre p.5 q.5 (Nat.shiftLeft w.5 o))
lemma moment_v (p q w : ℕ → ℕ) (o j n e : ℕ) (he : e < 5) : (moment (j + n - 1) o (sums p n) (sums q n) (sums w n) e).v
    = ∑ r ∈ range n, (j + r : ℕ) ^ e * (p r - w r * 2 ^ o + I * (q r - w r * 2 ^ o)) := by
  induction n with
  --> ⊢ (moment (↑j + ↑0 - 1) o (sums p 0) (sums q 0) (sums w 0) e).v = ∑ r ∈ range 0, …
  | zero => interval_cases e <;> simp [moment, mix, sums]
  | succ n ih =>
    --> ih : (moment (↑j + ↑n - 1) o (sums p n) (sums q n) (sums w n) e).v = ∑ r ∈ range n, ↑(j + r) ^ e * (↑(p r) - ↑(w r) * 2 ^ o + I * (↑(q r) - ↑(w r) * 2 ^ o))
    --> ⊢ (moment (↑j + ↑(n + 1) - 1) o (sums p (n + 1)) (sums q (n + 1)) (sums w (n + 1)) e).v = ∑ r ∈ range (n + 1), …
    have h (v) : sums v (n + 1) = Sums.rec (fun a b c d e => ⟨a + v n, b + a, c + b, d + c, e + d⟩) (sums v n) := rfl
    rw [sum_range_succ, ← ih, h, h, h]
    cases sums p n; cases sums q n; cases sums w n
    interval_cases e <;> simp [moment, mix, Nat.shiftLeft_eq] <;> ring

def rowAt (tab : ℕ → List ℕ) (w : ℕ) : Row := Nat.rec .nil (fun w _ => rowOf ((len (w + 1) + 3) / 4) fun t => (tab (w + 1)).getD t 0) w
def weight (j L r : ℕ) : ℕ := Nat.div (den j L) (den j r)
def entry (d : ℕ → ℕ → Quad) (p : ℕ → Triple) (o j L c : ℕ) : G :=
  if c < 5 then moment (j + L - 1) o (sums (fun r => Nat.mul (weight j L r) (d r (p r).1).re) L)
    (sums (fun r => Nat.mul (weight j L r) (d r (p r).1).im) L) (sums (weight j L) L) c
  else (fun q : Quad => centre q.re q.im (Nat.shiftLeft 1 o)) (d (L + (c - 5)) (if c = 5 then (p L).1 else if c = 6 then (p L).2 else (p L).3))
def matrix (tab : Tab) (j L i c : ℕ) : G := if tab.u = 0 then .zero else
  entry (fun r => dot (19 * L + 1) (Nat.pow 2 (19 * L + 1) - 1) (Nat.shiftLeft 1 (16 + (19 * L + 1 + tab.u))) (rowAt tab.row (Nat.add (2 - i) r)))
    (packed (19 * L + 1) j i) (16 + (19 * L + 1 + tab.u)) j L c
def tv (tab : Tab) (w t : ℕ) : ℝ := (tab.row w).getD t 0
def Tab.ok (tab : Tab) (n : ℕ) : Bool := (List.range n).all fun w => (tab.row w).all (Nat.ble · (Nat.shiftLeft 1 tab.u - 1))
def Shape (L : ℕ) (tab : Tab) : Prop := tab.ok (L + 5) = true ∧ ∀ w < L + 5, (tab.row w).length = len w

lemma matrix_v {tab j L} (h : Shape L tab) (hj : j + L ≤ 100000) (i) {c} (hc : c < 8) : (matrix tab j L i c).v = Out (tv tab) j L i c := by
  have one (o) : Nat.shiftLeft 1 o = 2 ^ o := Nat.one_shiftLeft o
  simp only [Shape, Tab.ok, List.all_eq_true, List.mem_range, Nat.ble_eq, one] at h
  --> h : (∀ x < L + 5, ∀ x_1 ∈ tab.row x, x_1 ≤ 2 ^ tab.u - 1) ∧ ∀ w < L + 5, (tab.row w).length = len w
  obtain ⟨h, hl⟩ := h
  --> h : ∀ x < L + 5, ∀ x_1 ∈ tab.row x, x_1 ≤ 2 ^ tab.u - 1;  hl : ∀ w < L + 5, (tab.row w).length = len w
  have bd (w) (hw : w < L + 5) (t) : (tab.row w).getD t 0 ≤ 2 ^ tab.u - 1 := by
    rcases lt_or_ge t (tab.row w).length with g | g
    --> g : t < (tab.row w).length
    · rw [List.getD_eq_getElem _ _ g]; /-> ⊢ (tab.row w)[t] ≤ 2 ^ tab.u - 1 -/ exact h w hw _ (List.getElem_mem _)
    --> g : (tab.row w).length ≤ t
    · rw [List.getD_eq_default _ _ g]; /-> ⊢ 0 ≤ 2 ^ tab.u - 1 -/ omega
  unfold matrix; split_ifs with u0
  --> u0 : tab.u = 0  ⊢ G.zero.v = Out (tv tab) j L i c
  · have z (w) (hw : w < L + 5) (p) : Ev (tv tab) w p = 0 := sum_eq_zero fun t _ => by
      --> w : ℕ;  hw : w < L + 5;  p : Polynomial ℕ;  t : ℕ;  x✝ : t ∈ range (len w)
      --> ⊢ ↑(p.coeff t) * I ^ t * ↑(tv tab w t) = 0
      have := bd w hw t; rw [u0] at this; rw [tv, Nat.le_zero.1 this]; /-> this : (tab.row w).getD t 0 ≤ 2 ^ 0 - 1  ⊢ ↑(p.coeff t) * I ^ t * ↑↑0 = 0 -/ simp
    unfold Out; split_ifs
    --> h✝ : c < 5
    --> ⊢ G.zero.v = ∑ r ∈ range L, ↑(j + r) ^ c * (↑(den j L / den j r) * Ev (tv tab) (2 - i + r) (pl j i r 0))
    · rw [sum_eq_zero fun r hr => by rw [z _ (by have := mem_range.1 hr; omega)]; simp, G.zero_v]
    --> h✝ : ¬c < 5  ⊢ G.zero.v = Ev (tv tab) (2 - i + L + (c - 5)) (pl j i L (c - 5))
    · rw [z _ (by omega), G.zero_v]
  --> u0 : ¬tab.u = 0
  --> ⊢ (entry (fun r => dot (19 * L + 1) (Nat.pow 2 (19 * L + 1) - 1) (Nat.shiftLeft 1 (16 + (19 * L + 1 + tab.u))) (rowAt tab.row ((2 - i).add r))) (packed (19 * L + 1) j i) (16 + (19 * L + 1 + tab.u)) j L c).v = Out (tv tab) j L i c
  have d (w r c) (hw : w < L + 5) (hr : r ≤ L) (q) (hq : dot (19 * L + 1) (2 ^ (19 * L + 1) - 1) (2 ^ (16 + (19 * L + 1 + tab.u)))
      (rowAt tab.row w) ((pl j i r c).eval (2 ^ (19 * L + 1))) = q) :
      Ev (tv tab) w (pl j i r c) = q.re - (2 ^ (16 + (19 * L + 1 + tab.u)) : ℕ) + I * (q.im - (2 ^ (16 + (19 * L + 1 + tab.u)) : ℕ)) := by
    rw [← hq, show rowAt tab.row w = rowOf ((len w + 3) / 4) fun t => (tab.row w).getD t 0 by cases w <;> rfl,
      dot_v (bd w hw) (by rw [pow_add 2 16, pow_add 2 _ tab.u]; /-> ⊢ (len w + 3) / 4 * ((2 ^ (19 * L + 1) - 1) * (2 ^ tab.u - 1)) ≤ 2 ^ 16 * (2 ^ (19 * L + 1) * 2 ^ tab.u) -/ exact Nat.mul_le_mul (by unfold len; omega) (Nat.mul_le_mul (Nat.sub_le _ _) (Nat.sub_le _ _))),
      ← sum_subset (range_mono (show len w ≤ 4 * ((len w + 3) / 4) by omega))]
    --> ⊢ Ev (tv tab) w (pl j i r c) = ∑ x ∈ range (len w), ↑(digit (19 * L + 1) (2 ^ (19 * L + 1) - 1) (Polynomial.eval (2 ^ (19 * L + 1)) (pl j i r c)) x) * I ^ x * ↑((tab.row w).getD x 0)
    · refine sum_congr rfl fun t _ => ?_
      --> t : ℕ;  x✝ : t ∈ range (len w)
      --> ⊢ ↑((pl j i r c).coeff t) * I ^ t * ↑(tv tab w t) = ↑(digit (19 * L + 1) (2 ^ (19 * L + 1) - 1) … t) * I ^ t * ↑((tab.row w).getD t 0)
      rw [digit_eval]; /-> ⊢ ↑((pl j i r c).coeff t) * I ^ t * ↑(tv tab w t) = ↑((pl j i r c).coeff t) * I ^ t * ↑((tab.row w).getD t 0) -/ rfl
      --> ⊢ ∀ (t : ℕ), (pl j i r c).coeff t < 2 ^ (19 * L + 1)
      intro t
      --> x✝ : t✝ ∈ range (len w)
      have := ((coeff_sum_le _ (t + 1)).trans (pl_le (j := j) (by omega) i c)).trans (Nat.pow_le_pow_right (by omega) hr)
      --> this : ∑ t ∈ range (t + 1), (pl j i r c).coeff t ≤ 524288 ^ L
      have p : 0 < 524288 ^ L := by positivity
      rw [sum_range_succ] at this; rw [pow_succ, pow_mul]; norm_num; /-> this : ∑ x ∈ range t, (pl j i r c).coeff x + (pl j i r c).coeff t ≤ 524288 ^ L  ⊢ (pl j i r c).coeff t < 524288 ^ L * 2 -/ omega
    --> ⊢ ∀ x ∈ range (4 * ((len w + 3) / 4)), x ∉ range (len w) → ↑(digit (19 * L + 1) (2 ^ (19 * L + 1) - 1) (Polynomial.eval (2 ^ (19 * L + 1)) (pl j i r c)) x) * I ^ x * ↑((tab.row w).getD x 0) = 0
    · intro t _ ht
      --> t : ℕ;  a✝ : t ∈ range (4 * ((len w + 3) / 4));  ht : t ∉ range (len w)
      --> ⊢ ↑(digit (19 * L + 1) (2 ^ (19 * L + 1) - 1) … t) * I ^ t * ↑((tab.row w).getD t 0) = 0
      rw [List.getD_eq_default _ _ (by simpa [hl w hw] using ht)]; /-> ⊢ ↑(digit (19 * L + 1) (2 ^ (19 * L + 1) - 1) (Polynomial.eval (2 ^ (19 * L + 1)) (pl j i r c)) t) * I ^ t * ↑0 = 0 -/ simp
  unfold entry Out; simp only [packed_eq, one, Nat.pow_eq, Nat.add_eq]
  by_cases h5 : c < 5
  --> h5 : c < 5  ⊢ (long)
  · rw [if_pos h5, if_pos h5, moment_v _ _ _ _ _ _ _ h5]
    exact sum_congr rfl fun r hr => by
      --> r : ℕ;  hr : r ∈ range L  ⊢ (long)
      rw [mem_range] at hr; rw [d _ _ _ (by omega) hr.le _ rfl, Nat.mul_eq, Nat.mul_eq, show den j L / den j r = weight j L r from rfl]
      --> hr : r < L  ⊢ (long)
      simp only [Nat.cast_mul, Nat.cast_pow, Nat.cast_ofNat]; ring
  --> h5 : ¬c < 5  ⊢ (long)
  · rw [if_neg h5, if_neg h5, d _ _ _ (by omega) le_rfl _ rfl, centre_v, add_assoc (2 - i)]
    interval_cases c <;> first | omega | rfl

def val (X : ℕ → G) (i : ℕ) : ℂ := (X i).v
def addv (X Y : ℕ → G) (i : ℕ) : G := (X i).add (Y i)
def sum3 (d : ℕ) (f : ℕ → G) : G := (((f 0).add (f 1)).add (f 2)).map (Nat.div · d)
lemma sum3_v (d f) : ‖(sum3 d f).v - (d : ℂ)⁻¹ * ∑ i ∈ range 3, (f i).v‖ ≤ 2 := by
  simpa [sum_range_succ, sum3] using G.map_v (f := (Nat.div · d)) (d : ℝ)⁻¹ 1 (div_err · d) (((f 0).add (f 1)).add (f 2))

section
variable (ta td : Tab) (L s m q tol : ℕ)
/-- One block at the first wavenumber, scaled by `2^s`. -/
def outA (j : ℕ) (X : ℕ → G) (c : ℕ) : G := sum3 (den j L) fun i => (matrix ta j L i c).mul (X i)
/-- What changes at the second wavenumber. These numbers are half as long. -/
def outD (j : ℕ) (X D : ℕ → G) (c : ℕ) : G := sum3 (den j L) fun i =>
  (G.amul m (q * den j L) (matrix ta j L i c) (D i)).add (G.amul m (q * den j L) (addv X D i) (matrix td j L i c))
def pick (h : Option (ℕ → G)) (y : ℕ → G) (i : ℕ) : G := Option.rec ((y (i + 5)).map (Nat.shiftRight · s)) (fun X => X i) h
def agree (X y : ℕ → G) : Bool := [0, 1, 2].all fun i => ((y (i + 5)).sub ((X i).shl s)).le (tol <<< s)
def run (j' : ℕ) (X' D' : ℕ → G) (hs : List (Option (ℕ → G) × Option (ℕ → G))) : ℕ → (X D A B : ℕ → G) → Bool := List.rec
  (fun j X D A B => j.beq j' && ([0, 1, 2].all fun i => ((X i).sub (X' i)).le 0 && ((D i).sub (D' i)).le 0) &&
    [0, 1, 2, 3, 4].all fun e => (A e).le (tol <<< s) && (B e).le (tol <<< s))
  (fun h _ ih j X D A B => (j + L).ble 100000 && ([0, 1, 2].all fun i => (X i).le (1 <<< s / 2) && (addv X D i).le (1 <<< s / 2)) &&
    agree s tol (pick s h.1 (outA ta L j X)) (outA ta L j X) && agree s tol (pick s h.2 (outD ta td L m q j X D)) (outD ta td L m q j X D) &&
    ih (j + L) (pick s h.1 (outA ta L j X)) (pick s h.2 (outD ta td L m q j X D)) (addv A (outA ta L j X)) (addv B (outD ta td L m q j X D))) hs
end

lemma Inv.congr {k R ε x0 b j X X' A} (h : Inv k R ε x0 b j X A) (hj : 0 < j) (e : ∀ c < 3, X c = X' c) : Inv k R ε x0 b j X' A := by
  obtain ⟨x, a0, a1, a2, a3⟩ := h
  --> x : ℕ → ℕ → ℂ;  a0 : x 0 = x0;  a1 : ∀ (i : ℕ), j ≤ i → x i = X
  --> a2 : ∀ i < j, ∀ c < 3, ‖x (i + 1) c - next k R i (x i) c‖ ≤ ε
  --> a3 : ∀ e < 5, ‖A e - ∑ i ∈ range j, ↑i ^ e * x i 0‖ ≤ (↑j + ↑b) * ε
  refine ⟨fun i => if i < j then x i else X', by simpa [hj], fun i hi => if_neg (by omega), fun i hi c hc => ?_, fun e he => ?_⟩
  --> i : ℕ;  hi : i < j;  c : ℕ;  hc : c < 3
  --> ⊢ ‖(fun i => if i < j then x i else X') (i + 1) c - next k R i ((fun i => if i < j then x i else X') i) c‖ ≤ ε
  · have := a2 i hi c hc
    --> this : ‖x (i + 1) c - next k R i (x i) c‖ ≤ ε
    simp only [hi, if_true]; split_ifs with h
    --> h : i + 1 < j  ⊢ ‖x (i + 1) c - next k R i (x i) c‖ ≤ ε
    · exact this
    --> h : ¬i + 1 < j  ⊢ ‖X' c - next k R i (x i) c‖ ≤ ε
    · rwa [← e c hc, ← a1 (i + 1) (by omega)]
  --> e : ℕ;  he : e < 5
  --> ⊢ ‖A e - ∑ i ∈ range j, ↑i ^ e * (fun i => if i < j then x i else X') i 0‖ ≤ (↑j + ↑b) * ε
  · rw [sum_congr rfl (g := fun i : ℕ => i ^ e * x i 0) fun i hi => by simp [mem_range.1 hi]]; /-> ⊢ ‖A e - ∑ i ∈ range j, ↑i ^ e * x i 0‖ ≤ (↑j + ↑b) * ε -/ exact a3 e he

lemma all3 {f : ℕ → Bool} : [0, 1, 2].all f = true ↔ ∀ i < 3, f i = true := by
  rw [show [0, 1, 2] = List.range 3 from rfl]; /-> ⊢ (List.range 3).all f = true ↔ ∀ i < 3, f i = true -/ simp
lemma all5 {f : ℕ → Bool} : [0, 1, 2, 3, 4].all f = true ↔ ∀ i < 5, f i = true := by
  rw [show [0, 1, 2, 3, 4] = List.range 5 from rfl]; /-> ⊢ (List.range 5).all f = true ↔ ∀ i < 5, f i = true -/ simp

lemma run_sound {ta td} {L s m q tol j' : ℕ} {X' D' k k' R ε η x0 y0 b} {A' B' : ℕ → ℂ} (sa : Shape L ta) (sd : Shape L td)
    (ca : Close k R L (2 ^ s) η (tv ta)) (cb : Close k' R L (2 ^ s) η (tv ta + tv td)) (hk : k ≠ 0) (hk' : k' ≠ 0) (η0 : 0 ≤ η)
    (hL : 0 < L) (hm : m * q ≤ tol * 2 ^ s) (hε : 3e25 * 524288 ^ L * η + 28 * tol + 4 ≤ ε) (hs) :
    ∀ j X D A B, run ta td L s m q tol j' X' D' hs j X D A B = true → 0 < j' →
    Inv k R ε x0 b j (val X) (fun e => A' e + val A e / 2 ^ s) → Inv k' R ε y0 b j (val (addv X D)) (fun e => B' e + val (addv A B) e / 2 ^ s) →
    Inv k R ε x0 (b + 1) j' (val X') A' ∧ Inv k' R ε y0 (b + 1) j' (val (addv X' D')) B' := by
  have e0 : 0 ≤ 3e25 * 524288 ^ L * η := by positivity
  have t0 : (0 : ℝ) ≤ tol := by positivity
  have s1 : (1 : ℝ) ≤ 2 ^ s := one_le_pow₀ one_le_two
  have lev {x : G} (h : x.le (tol <<< s) = true) : ‖x.v / 2 ^ s‖ ≤ 2 * tol := by
    simpa [Nat.shiftLeft_eq, div_le_iff₀, mul_assoc] using G.le_v h
  have via {x y : ℂ} {a b : ℝ} (h : ‖x‖ ≤ a) (e : y = x) (hab : a ≤ b) : ‖y‖ ≤ b := e ▸ h.trans hab
  induction hs with
  | nil =>
    --> ⊢ ∀ (j : ℕ) (X D A B : ℕ → G), run ta td L s m q tol j' X' D' [] j X D A B = true → …
    intro j X D A B h j0 ia ib
    --> j : ℕ;  X D A B : ℕ → G;  h : run ta td L s m q tol j' X' D' [] j X D A B = true;  j0 : 0 < j'
    --> ia : Inv k R ε x0 b j (val X) fun e => A' e + val A e / 2 ^ s
    --> ib : Inv k' R ε y0 b j (val (addv X D)) fun e => B' e + val (addv A B) e / 2 ^ s
    simp only [run, Bool.and_eq_true, all3, all5, Nat.beq_eq] at h
    --> h : (j = j' ∧ ∀ i < 3, ((X i).sub (X' i)).le 0 = true ∧ ((D i).sub (D' i)).le 0 = true) ∧ ∀ i < 5, (A i).le (tol <<< s) = true ∧ (B i).le (tol <<< s) = true
    obtain ⟨⟨rfl, h1⟩, h2⟩ := h
    --> h2 : ∀ i < 5, (A i).le (tol <<< s) = true ∧ (B i).le (tol <<< s) = true
    --> h1 : ∀ i < 3, ((X i).sub (X' i)).le 0 = true ∧ ((D i).sub (D' i)).le 0 = true;  j0 : 0 < j
    --> ⊢ Inv k R ε x0 (b + 1) j (val X') A' ∧ Inv k' R ε y0 (b + 1) j (val (addv X' D')) B'
    have z {x y : G} (h : (x.sub y).le 0 = true) : x.v = y.v := by simpa [sub_eq_zero] using G.le_v h
    exact ⟨(ia.congr j0 fun c hc => z (h1 c hc).1).slack fun e he => via ((norm_neg _).trans_le (lev (h2 e he).1)) (by simp [val]) (by linarith),
      (ib.congr j0 fun c hc => by simp [val, addv, z (h1 c hc).1, z (h1 c hc).2]).slack fun e he =>
        via ((norm_neg _).trans_le (norm_add_le_of_le (lev (h2 e he).1) (lev (h2 e he).2))) (by simp [val, addv]; ring) (by linarith)⟩
  | cons hd tl ih =>
    --> hd : Option (ℕ → G) × Option (ℕ → G);  tl : List (Option (ℕ → G) × Option (ℕ → G))
    --> ih : ∀ (j : ℕ) (X D A B : ℕ → G), run ta td L s m q tol j' X' D' tl j X D A B = true → 0 < j' → (Inv k R ε x0 b j (val X) fun e => A' e + val A e / 2 ^ s) → (Inv k' R ε y0 b j (val (addv X D)) fun e => B' e + val (addv A B) e / 2 ^ s) → Inv k R ε x0 (b + 1) j' (val X') A' ∧ Inv k' R ε y0 (b + 1) j' (val (addv X' D')) B'
    --> ⊢ ∀ (j : ℕ) (X D A B : ℕ → G), run ta td L s m q tol j' X' D' (hd :: tl) j X D A B = true → …
    intro j X D A B h j0 ia ib
    --> j : ℕ;  X D A B : ℕ → G;  h : run ta td L s m q tol j' X' D' (hd :: tl) j X D A B = true;  j0 : 0 < j'
    --> ia : Inv k R ε x0 b j (val X) fun e => A' e + val A e / 2 ^ s
    --> ib : Inv k' R ε y0 b j (val (addv X D)) fun e => B' e + val (addv A B) e / 2 ^ s
    simp only [run, agree, Bool.and_eq_true, all3, Nat.ble_eq] at h ih
    obtain ⟨⟨⟨⟨hj, h1⟩, h2⟩, h3⟩, h4⟩ := h
    --> h3 : ∀ i < 3, ((outD ta td L m q j X D (i + 5)).sub ((pick s hd.2 (outD ta td L m q j X D) i).shl s)).le (tol <<< s) = true
    --> h2 : ∀ i < 3, ((outA ta L j X (i + 5)).sub ((pick s hd.1 (outA ta L j X) i).shl s)).le (tol <<< s) = true
    --> hj : j + L ≤ 100000
    --> h1 : ∀ i < 3, (X i).le (1 <<< s / 2) = true ∧ (addv X D i).le (1 <<< s / 2) = true
    have bd {x : G} (h : x.le (1 <<< s / 2) = true) : ‖x.v‖ ≤ 2 ^ s := (G.le_v h).trans (by rw [Nat.one_shiftLeft]; /-> x : G;  h : x.le (1 <<< s / 2) = true  ⊢ 2 * ↑(2 ^ s / 2) ≤ 2 ^ s -/ exact_mod_cast Nat.mul_div_le _ _)
    have d0 : (0 : ℝ) < den j L := by exact_mod_cast den_pos j L
    have d1 : (den j L : ℂ) ≠ 0 := by exact_mod_cast d0.ne'
    have sc {x : ℂ} {a : ℝ} (h : ‖x‖ ≤ den j L * 2 ^ s * a) : ‖x / (den j L * 2 ^ s)‖ ≤ a := by
      simp only [norm_div, norm_mul, norm_pow, Complex.norm_natCast, Complex.norm_ofNat]; /-> ⊢ ‖x‖ / (↑(den j L) * 2 ^ s) ≤ a -/ rwa [div_le_iff₀' (by positivity)]
    have s3 (f) : ‖((sum3 (den j L) f).v - (den j L : ℂ)⁻¹ * ∑ i ∈ range 3, (f i).v) / 2 ^ s‖ ≤ 2 := by
      rw [norm_div]; /-> ⊢ ‖(sum3 (den j L) f).v - (↑(den j L))⁻¹ * ∑ i ∈ range 3, (f i).v‖ / ‖2 ^ s‖ ≤ 2 -/ exact (div_le_self (norm_nonneg _) (by simpa)).trans (sum3_v _ f)
    have ea (c) (hc : c < 8) : ‖(outA ta L j X c).v / 2 ^ s - exact k R j L (val X) c‖ ≤ 2 + 3e25 * 524288 ^ L * η := by
      refine via (norm_add_le_of_le (s3 fun i => (matrix ta j L i c).mul (X i))
        (sc (ca.out (X := val X) hk η0 hj (fun i hi => bd (h1 i hi).1) c hc))) ?_ le_rfl
      --> ⊢ … = ((sum3 (den j L) fun i => (matrix ta j L i c).mul (X i)).v - (↑(den j L))⁻¹ * ∑ i ∈ range 3, ((matrix ta j L i c).mul (X i)).v) / 2 ^ s + (∑ i ∈ range 3, Out (tv ta) j L i c * val X i - ↑(den j L) * ↑(2 ^ s) * exact k R j L (val X) c) / (↑(den j L) * 2 ^ s)
      simp only [outA, G.mul_v, matrix_v sa hj _ hc, val]; push_cast; field_simp; /-> ⊢ (… - 2 ^ s * exact k R j L (val X) c) * ↑(den j L) = (sum3 (den j L) fun i => (matrix ta j L i c).mul (X i)).v * ↑(den j L) - ∑ x ∈ range 3, Out (tv ta) j L x c * (X x).v + (∑ x ∈ range 3, Out (tv ta) j L x c * (X x).v - 2 ^ s * exact k R j L (val X) c * ↑(den j L)) -/ ring
    have eb (c) (hc : c < 8) : ‖((outA ta L j X c).v + (outD ta td L m q j X D c).v) / 2 ^ s - exact k' R j L (val (addv X D)) c‖
        ≤ 4 + 3e25 * 524288 ^ L * η + 24 * tol := by
      have am := norm_sum_le_of_le (range 3) fun i _ => norm_add_le_of_le (G.amul_v m (q * den j L) (matrix ta j L i c) (D i))
        (G.amul_v m (q * den j L) (addv X D i) (matrix td j L i c))
      --> am : ‖∑ b ∈ range 3, ((G.amul m (q * den j L) (matrix ta j L b c) (D b)).v - (matrix ta j L b c).v * (D b).v + ((G.amul m (q * den j L) (addv X D b) (matrix td j L b c)).v - (addv X D b).v * (matrix td j L b c).v))‖ ≤ ∑ b ∈ range 3, (2 * ↑m * (2 * ↑(q * den j L)) + 2 * ↑m * (2 * ↑(q * den j L)))
      have hm : (m * q : ℝ) ≤ tol * 2 ^ s := by exact_mod_cast hm
      refine via (norm_add_le_of_le (norm_add_le_of_le (norm_add_le_of_le (s3 fun i => (matrix ta j L i c).mul (X i))
        (s3 fun i => (G.amul m (q * den j L) (matrix ta j L i c) (D i)).add (G.amul m (q * den j L) (addv X D i) (matrix td j L i c))))
        (sc (cb.out (X := val (addv X D)) hk' η0 hj (fun i hi => bd (h1 i hi).2) c hc)))
        (sc (a := 24 * tol) (am.trans (by simp; nlinarith only [hm, d0])))) ?_ (by linarith)
      simp only [outA, outD]
      generalize sum3 _ _ = u; generalize sum3 _ _ = v; generalize exact k' R j L _ c = w
      --> u v : G;  w : ℂ  ⊢ (long)
      simp only [G.mul_v, G.add_v, matrix_v sa hj _ hc, matrix_v sd hj _ hc, val, Out_add, sum_range_succ, sum_range_zero, addv]
      push_cast; field_simp; ring
    refine ih _ _ _ _ _ h4 j0 (ia.block hL (fun c hc => ?_) fun e he => ?_) (ib.block hL (fun c hc => ?_) fun e he => ?_)
    --> c : ℕ;  hc : c < 3  ⊢ ‖val (pick s hd.1 (outA ta L j X)) c - exact k R j L (val X) (c + 5)‖ ≤ ε
    · exact via (norm_sub_le_of_le (ea (c + 5) (by omega)) (lev (h2 c hc))) (by simp only [val, G.sub_v, G.shl_v]; field_simp; ring) (by linarith)
    --> e : ℕ;  he : e < 5
    --> ⊢ ‖A' e + val (addv A (outA ta L j X)) e / 2 ^ s - (A' e + val A e / 2 ^ s) - exact k R j L (val X) e‖ ≤ ε
    · exact via (ea e (by omega)) (by simp only [val, addv, G.add_v]; ring) (by linarith)
    --> c : ℕ;  hc : c < 3
    --> ⊢ ‖val (addv (pick s hd.1 (outA ta L j X)) (pick s hd.2 (outD ta td L m q j X D))) c - exact k' R j L (val (addv X D)) (c + 5)‖ ≤ ε
    · exact via (norm_sub_le_of_le (eb (c + 5) (by omega)) (norm_add_le_of_le (lev (h2 c hc)) (lev (h3 c hc))))
        (by simp only [val, addv, G.add_v, G.sub_v, G.shl_v]; field_simp; ring) (by linarith)
    --> e : ℕ;  he : e < 5
    --> ⊢ ‖B' e + val (addv (addv A (outA ta L j X)) (addv B (outD ta td L m q j X D))) e / 2 ^ s - (B' e + val (addv A B) e / 2 ^ s) - exact k' R j L (val (addv X D)) e‖ ≤ ε
    · exact via (eb e (by omega)) (by simp only [val, addv, G.add_v]; ring) (by linarith)

def Tr.v (t : Tr) : ℕ := Tr.rec (fun n => n) (fun s _ _ a b => Nat.add (Nat.shiftLeft a s) b) t
def Tr.wf (t : Tr) : Bool := Tr.rec (fun _ => true) (fun s _ lo a b => !(Nat.ble (Nat.shiftLeft 1 s) lo.v) && a && b) t
def Tr.top (t : Tr) : ℕ → ℕ := Tr.rec (fun n d => Nat.shiftRight n d)
  (fun s hi _ a b d => Bool.rec (Nat.add (Nat.shiftLeft hi.v (Nat.sub s d)) (b d)) (a (Nat.sub d s)) (Nat.ble s d)) t
lemma Tr.top_eq {t : Tr} (h : t.wf = true) (d) : t.top d = t.v / 2 ^ d := by
  induction t generalizing d with
  --> n : ℕ;  h : (leaf n).wf = true  ⊢ (leaf n).top d = (leaf n).v / 2 ^ d
  | leaf n => exact Nat.shiftRight_eq_div_pow _ _
  | node s hi lo a b =>
    --> s : ℕ;  hi lo : Tr;  a : hi.wf = true → ∀ (d : ℕ), hi.top d = hi.v / 2 ^ d
    --> b : lo.wf = true → ∀ (d : ℕ), lo.top d = lo.v / 2 ^ d;  h : (node s hi lo).wf = true
    --> ⊢ (node s hi lo).top d = (node s hi lo).v / 2 ^ d
    replace h : (!(Nat.ble (1 <<< s) lo.v) && hi.wf && lo.wf) = true := h
    simp only [Bool.and_eq_true, Bool.not_eq_true', ← Bool.not_eq_true, Nat.ble_eq, not_le, Nat.one_shiftLeft] at h
    --> h : (lo.v < 2 ^ s ∧ hi.wf = true) ∧ lo.wf = true
    show Bool.rec (motive := fun _ => ℕ) (hi.v <<< (s - d) + lo.top d) (hi.top (d - s)) (Nat.ble s d) = (hi.v <<< s + lo.v) / 2 ^ d
    --> ⊢ Bool.rec (hi.v <<< (s - d) + lo.top d) (hi.top (d - s)) (s.ble d) = (hi.v <<< s + lo.v) / 2 ^ d
    rw [a h.1.2, b h.2, Nat.shiftLeft_eq, Nat.shiftLeft_eq]
    --> ⊢ Bool.rec (hi.v * 2 ^ (s - d) + lo.v / 2 ^ d) (hi.v / 2 ^ (d - s)) (s.ble d) = (hi.v * 2 ^ s + lo.v) / 2 ^ d
    cases g : Nat.ble s d
    --> g : s.ble d = false
    --> ⊢ Bool.rec (hi.v * 2 ^ (s - d) + lo.v / 2 ^ d) (hi.v / 2 ^ (d - s)) false = (hi.v * 2 ^ s + lo.v) / 2 ^ d
    · obtain ⟨e, rfl⟩ := Nat.exists_eq_add_of_le (show d ≤ s from (not_le.1 fun h => by simp [Nat.ble_eq.mpr h] at g).le)
      --> e : ℕ;  h : (lo.v < 2 ^ (d + e) ∧ hi.wf = true) ∧ lo.wf = true;  g : (d + e).ble d = false
      --> ⊢ Bool.rec (hi.v * 2 ^ (d + e - d) + lo.v / 2 ^ d) (hi.v / 2 ^ (d - (d + e))) false = (hi.v * 2 ^ (d + e) + lo.v) / 2 ^ d
      rw [pow_add, mul_left_comm, Nat.mul_add_div (by positivity)]; /-> ⊢ … = hi.v * 2 ^ e + lo.v / 2 ^ d -/ simp
    --> g : s.ble d = true
    --> ⊢ Bool.rec (hi.v * 2 ^ (s - d) + lo.v / 2 ^ d) (hi.v / 2 ^ (d - s)) true = (hi.v * 2 ^ s + lo.v) / 2 ^ d
    · obtain ⟨e, rfl⟩ := Nat.exists_eq_add_of_le (Nat.le_of_ble_eq_true g)
      --> e : ℕ;  g : s.ble (s + e) = true
      --> ⊢ Bool.rec (hi.v * 2 ^ (s - (s + e)) + lo.v / 2 ^ (s + e)) (hi.v / 2 ^ (s + e - s)) true = (hi.v * 2 ^ s + lo.v) / 2 ^ (s + e)
      rw [pow_add, ← Nat.div_div_eq_div_mul (_ + _), mul_comm _ (2 ^ s), Nat.mul_add_div (by positivity), Nat.div_eq_of_lt h.1.1]; /-> ⊢ Bool.rec (hi.v * 2 ^ (s - (s + e)) + lo.v / (2 ^ s * 2 ^ e)) (hi.v / 2 ^ (s + e - s)) true = (hi.v + 0) / 2 ^ e -/ simp

def forced (w : ℕ) (f : ℕ → List ℕ) : List ℕ := Nat.rec (f 0) (fun w _ => f (Nat.succ w)) w
lemma forced_eq (w f) : forced w f = f w := by cases w <;> rfl
def cut (t : List (List Tr)) (u d : ℕ) : Tab := ⟨u, fun w => forced w fun w => (t.getD w []).map (Tr.top · d)⟩
def at' (t : List (List Tr)) (w i : ℕ) : Tr := (t.getD w []).getD i (.leaf 0)
def ratio (y x a b : ℕ) : Bool := (dif (y * b) (x * a)).le (1000 * b)
def monoOK (P : Par) (K : ℕ) (τ : ℕ → ℕ → ℕ) (w t : ℕ) : Bool :=
  if w = 2 then (τ w t).beq (1 <<< P.bits) else if t < len (w - 1) then ratio (τ w t) (τ (w - 1) t) (K * K) (P.T * P.T)
  else ratio (τ w t) (τ w (t - 1)) (P.Rn * P.T) (K * K * K)
def rowOK (P : Par) (ta td : List (List Tr)) (w : ℕ) : Bool := (ta.getD w []).length.beq (len w) && (td.getD w []).length.beq (len w) &&
  (List.range (len w)).all fun t => (at' ta w t).wf && (at' td w t).wf && monoOK P (P.K - P.D) (fun w t => (at' ta w t).v) w t &&
    monoOK P P.K (fun w t => (at' ta w t).v + (at' td w t).v) w t
def parOK (P : Par) : Bool := 0 < P.L ∧ 0 < P.T ∧ P.T ≤ P.K - P.D ∧ P.K ≤ 2 * P.T ∧ P.Rn ≤ 99 * (P.T * P.T) ∧
  1000 * Nat.pow 5 (P.L + 5) * Nat.pow 100 (len (P.L + 5)) + 2 ≤ P.eta ∧ 3 * 10 ^ 25 * Nat.pow 524288 P.L * P.eta + 28 * P.tol + 4 ≤ P.eps
def Rows (P : Par) (ta td : List (List Tr)) (n : ℕ) : Prop := parOK P = true ∧ ∀ w < n, rowOK P ta td w = true
lemma rows0 (P ta td) (h : parOK P = true) : Rows P ta td 0 := ⟨h, by simp⟩
lemma rows_succ (P ta td n) (h : Rows P ta td n) (g : rowOK P ta td n = true) : Rows P ta td (n + 1) :=
  ⟨h.1, fun w hw => (Nat.lt_succ_iff_lt_or_eq.1 hw).elim (h.2 w) (· ▸ g)⟩

lemma mono_close {P : Par} {K τ} (hP : parOK P = true) (k1 : P.K - P.D ≤ K) (k2 : K ≤ P.K)
    (h : ∀ w < P.L + 5, ∀ t < len w, monoOK P K τ w t = true) :
    Close (K / P.T) (P.Rn / P.T ^ 2) P.L (2 ^ P.bits) (P.eta - 2) fun w t => τ w t := by
  obtain ⟨-, T0, k3, k4, r1, he, -⟩ := of_decide_eq_true hP
  --> T0 : 0 < P.T;  k3 : P.T ≤ P.K - P.D;  k4 : P.K ≤ 2 * P.T;  r1 : P.Rn ≤ 99 * (P.T * P.T)
  --> he : 1000 * Nat.pow 5 (P.L + 5) * Nat.pow 100 (len (P.L + 5)) + 2 ≤ P.eta
  have T0 : (0 : ℝ) < P.T := by exact_mod_cast T0
  have k1 : (1 : ℝ) ≤ K / P.T := by rw [one_le_div T0]; /-> ⊢ ↑P.T ≤ ↑K -/ exact_mod_cast k3.trans k1
  have k2 : (K / P.T : ℝ) ≤ 2 := by rw [div_le_iff₀ T0]; /-> ⊢ ↑K ≤ 2 * ↑P.T -/ exact_mod_cast k2.trans k4
  have r1 : (P.Rn / P.T ^ 2 : ℝ) ≤ 99 := by rw [div_le_iff₀ (by positivity), sq]; /-> ⊢ ↑P.Rn ≤ 99 * (↑P.T * ↑P.T) -/ exact_mod_cast r1
  have K0 : (0 : ℝ) < K := by rw [one_le_div T0] at k1; /-> k1 : ↑P.T ≤ ↑K -/ linarith
  have rat {y x a b : ℕ} {g B c : ℝ} (r : ℝ) (h : ratio y x a b = true) (b0 : (0 : ℝ) < b) (hr : r = a / b) (hc : r ≤ c) (hx : |x - g| ≤ B) :
      |y - g * r| ≤ 1000 + B * c := by
    have h1 : |y - x * r| ≤ 1000 := by
      rw [hr, show (y - x * (a / b) : ℝ) = (y * b - x * a) / b by field_simp, abs_div, abs_of_pos b0, div_le_iff₀ b0]; /-> ⊢ |↑y * ↑b - ↑x * ↑a| ≤ 1000 * ↑b -/ simpa using S.le_v.1 h
    refine (abs_sub_le _ (x * r) _).trans (add_le_add h1 ?_)
    --> ⊢ |↑x * r - g * r| ≤ B * c
    have r0 : 0 ≤ r := by rw [hr]; /-> ⊢ 0 ≤ ↑a / ↑b -/ positivity
    rw [← sub_mul, abs_mul, abs_of_nonneg r0]; /-> ⊢ |↑x - g| * r ≤ B * c -/ exact mul_le_mul hx hc r0 ((abs_nonneg _).trans hx)
  have big (w t : ℕ) : (1 : ℝ) ≤ 5 ^ w * 100 ^ t := one_le_mul_of_one_le_of_one_le (one_le_pow₀ (by norm_num)) (one_le_pow₀ (by norm_num))
  have key (n) : ∀ w t, w + t < n → w < P.L + 5 → t < len w → |τ w t - 2 ^ P.bits * geo (K / P.T) (P.Rn / P.T ^ 2) w t| ≤ 1000 * 5 ^ w * 100 ^ t := by
    induction n with
    --> ⊢ ∀ (w t : ℕ), w + t < 0 → …
    | zero => simp
    | succ n ih =>
      --> ih : ∀ (w t : ℕ), w + t < n → w < P.L + 5 → t < len w → |↑(τ w t) - 2 ^ P.bits * geo (↑K / ↑P.T) (↑P.Rn / ↑P.T ^ 2) w t| ≤ 1000 * 5 ^ w * 100 ^ t
      --> ⊢ ∀ (w t : ℕ), w + t < n + 1 → …
      intro w t hn hw ht
      --> w t : ℕ;  hn : w + t < n + 1;  hw : w < P.L + 5;  ht : t < len w
      have g := h w hw t ht
      --> g : monoOK P K τ w t = true
      unfold monoOK at g; split_ifs at g with h1 h2
      --> h1 : w = 2;  g : (τ w t).beq (1 <<< P.bits) = true
      · obtain rfl : t = 0 := by unfold len at ht; /-> ht : t < (2 * w - 1) / 3 -/ omega
        --> ⊢ |↑(τ w 0) - 2 ^ P.bits * geo (↑K / ↑P.T) (↑P.Rn / ↑P.T ^ 2) w 0| ≤ 1000 * 5 ^ w * 100 ^ 0
        rw [Nat.eq_of_beq_eq_true g, h1, Nat.one_shiftLeft, geo, ← pow_mul, div_self (by positivity)]; /-> ⊢ |↑(2 ^ P.bits) - 2 ^ P.bits * (1 * (↑P.Rn / ↑P.T ^ 2 / (↑K / ↑P.T) ^ 3) ^ 0)| ≤ 1000 * 5 ^ 2 * 100 ^ 0 -/ simp
      --> h1 : ¬w = 2;  h2 : t < len (w - 1);  g : ratio (τ w t) (τ (w - 1) t) (K * K) (P.T * P.T) = true
      · obtain ⟨w, rfl⟩ : ∃ v, w = v + 1 := ⟨w - 1, by unfold len at ht; /-> ht : t < (2 * w - 1) / 3  ⊢ w = w - 1 + 1 -/ omega⟩
        --> ⊢ |↑(τ (w + 1) t) - 2 ^ P.bits * geo (↑K / ↑P.T) (↑P.Rn / ↑P.T ^ 2) (w + 1) t| ≤ 1000 * 5 ^ (w + 1) * 100 ^ t
        refine le_of_eq_of_le (congrArg _ ?_) ((rat ((K / P.T) ^ 2) (c := 2 ^ 2) g (by push_cast; positivity) (by push_cast; field_simp) (by gcongr)
          (ih w t (by omega) (by omega) h2)).trans (by rw [pow_succ 5]; /-> ⊢ 1000 + 1000 * 5 ^ w * 100 ^ t * 2 ^ 2 ≤ 1000 * (5 ^ w * 5) * 100 ^ t -/ linarith [big w t]))
        --> ⊢ … = ↑(τ (w + 1) t) - 2 ^ P.bits * geo (↑K / ↑P.T) (↑P.Rn / ↑P.T ^ 2) w t * (↑K / ↑P.T) ^ 2
        unfold geo; /-> ⊢ ↑(τ (w + 1) t) - 2 ^ P.bits * (((↑K / ↑P.T) ^ 2) ^ (w + 1) / (↑K / ↑P.T) ^ 4 * (↑P.Rn / ↑P.T ^ 2 / (↑K / ↑P.T) ^ 3) ^ t) = ↑(τ (w + 1) t) - 2 ^ P.bits * (((↑K / ↑P.T) ^ 2) ^ w / (↑K / ↑P.T) ^ 4 * (↑P.Rn / ↑P.T ^ 2 / (↑K / ↑P.T) ^ 3) ^ t) * (↑K / ↑P.T) ^ 2 -/ ring
      --> h1 : ¬w = 2;  h2 : ¬t < len (w - 1);  g : ratio (τ w t) (τ w (t - 1)) (P.Rn * P.T) (K * K * K) = true
      · obtain ⟨t, rfl⟩ : ∃ v, t = v + 1 := ⟨t - 1, by unfold len at ht h2; /-> ht : t < (2 * w - 1) / 3;  h2 : ¬t < (2 * (w - 1) - 1) / 3  ⊢ t = t - 1 + 1 -/ omega⟩
        --> ⊢ |↑(τ w (t + 1)) - 2 ^ P.bits * geo (↑K / ↑P.T) (↑P.Rn / ↑P.T ^ 2) w (t + 1)| ≤ 1000 * 5 ^ w * 100 ^ (t + 1)
        refine le_of_eq_of_le (congrArg _ ?_) ((rat (P.Rn / P.T ^ 2 / (K / P.T) ^ 3) g (by push_cast; positivity) (by push_cast; /-> ⊢ ↑P.Rn / ↑P.T ^ 2 / (↑K / ↑P.T) ^ 3 = ↑P.Rn * ↑P.T / (↑K * ↑K * ↑K) -/ field_simp)
          ((div_le_self (by positivity) (one_le_pow₀ k1)).trans r1) (ih w t (by omega) hw (by omega))).trans (by rw [pow_succ 100]; /-> ⊢ 1000 + 1000 * 5 ^ w * 100 ^ t * 99 ≤ 1000 * 5 ^ w * (100 ^ t * 100) -/ linarith [big w t]))
        --> ⊢ … = ↑(τ w (t + 1)) - 2 ^ P.bits * geo (↑K / ↑P.T) (↑P.Rn / ↑P.T ^ 2) w t * (↑P.Rn / ↑P.T ^ 2 / (↑K / ↑P.T) ^ 3)
        unfold geo; /-> ⊢ ↑(τ w (t + 1)) - 2 ^ P.bits * (((↑K / ↑P.T) ^ 2) ^ w / (↑K / ↑P.T) ^ 4 * … ^ (t + 1)) = ↑(τ w (t + 1)) - 2 ^ P.bits * (((↑K / ↑P.T) ^ 2) ^ w / (↑K / ↑P.T) ^ 4 * (↑P.Rn / ↑P.T ^ 2 / (↑K / ↑P.T) ^ 3) ^ t) * (↑P.Rn / ↑P.T ^ 2 / (↑K / ↑P.T) ^ 3) -/ ring
  intro w hw t ht
  --> w : ℕ;  hw : w < P.L + 5;  t : ℕ;  ht : t < len w
  --> ⊢ |(fun w t => ↑(τ w t)) w t - 2 ^ P.bits * geo (↑K / ↑P.T) (↑P.Rn / ↑P.T ^ 2) w t| ≤ ↑P.eta - 2
  refine (key _ w t (Nat.lt_succ_self _) hw ht).trans (le_sub_iff_add_le.2 ?_)
  --> ⊢ 1000 * 5 ^ w * 100 ^ t + 2 ≤ ↑P.eta
  norm_cast
  --> ⊢ 1000 * 5 ^ w * 100 ^ t + 2 ≤ P.eta
  refine le_trans ?_ he
  --> ⊢ 1000 * 5 ^ w * 100 ^ t + 2 ≤ 1000 * Nat.pow 5 (P.L + 5) * Nat.pow 100 (len (P.L + 5)) + 2
  simp only [Nat.pow_eq]; /-> ⊢ 1000 * 5 ^ w * 100 ^ t + 2 ≤ 1000 * 5 ^ (P.L + 5) * 100 ^ len (P.L + 5) + 2 -/ gcongr <;> (unfold len at *; omega)

def Reach (P : Par) (X0 D0 : ℕ → G) (b j : ℕ) (X D A B : ℕ → G) : Prop :=
  Inv ((P.K - P.D : ℕ) / P.T) (P.Rn / P.T ^ 2) P.eps (val X0) b j (val X) (val A) ∧
  Inv (P.K / P.T) (P.Rn / P.T ^ 2) P.eps (val (addv X0 D0)) b j (val (addv X D)) (val (addv A B))
def ofList (l : List G) (i : ℕ) : G := l.getD i .zero
lemma reach0 (P X D) : Reach P X D 0 0 X D (ofList []) (ofList []) := by
  constructor <;> exact ⟨fun _ => _, rfl, by simp, by simp, by simp [val, addv, ofList]⟩

def stretch (P : Par) (ta td : List (List Tr)) (n s h : ℕ) (hs : List (Option (ℕ → G) × Option (ℕ → G))) (j j' : ℕ) (X D X' D' dA dB : ℕ → G) : Bool :=
  n.beq (P.L + 5) && s.ble P.bits && Nat.ble 1 j' && (cut ta (s + 9 * P.L) (P.bits - s)).ok n && (cut td (s + 9 * P.L - h) (P.bits - s)).ok n &&
  run (cut ta (s + 9 * P.L) (P.bits - s)) (cut td (s + 9 * P.L - h) (P.bits - s)) P.L s (1 <<< min s h - 1) (P.tol <<< (s - min s h)) P.tol j' X' D' hs j X D
    (fun e => ((dA e).shl s).rot.rot) (fun e => ((dB e).shl s).rot.rot)

lemma reach_stretch (P ta td n s h hs j j' X D X' D' dA dB X0 D0 b A B) (hT : Rows P ta td n) (hr : Reach P X0 D0 b j X D A B)
    (hc : stretch P ta td n s h hs j j' X D X' D' dA dB = true) : Reach P X0 D0 (b + 1) j' X' D' (addv A dA) (addv B dB) := by
  simp only [stretch, Bool.and_eq_true, Nat.beq_eq, Nat.ble_eq, and_assoc] at hc
  --> hc : n = P.L + 5 ∧ s ≤ P.bits ∧ 1 ≤ j' ∧ (cut ta (s + 9 * P.L) (P.bits - s)).ok n = true ∧ (cut td (s + 9 * P.L - h) (P.bits - s)).ok n = true ∧ (run (cut ta (s + 9 * P.L) (P.bits - s)) (cut td (s + 9 * P.L - h) (P.bits - s)) P.L s (1 <<< min s h - 1) (P.tol <<< (s - min s h)) P.tol j' X' D' hs j X D (fun e => ((dA e).shl s).rot.rot) fun e => ((dB e).shl s).rot.rot) = true
  obtain ⟨rfl, s1, j1, oa, od, hc⟩ := hc
  --> hT : Rows P ta td (P.L + 5);  s1 : s ≤ P.bits;  j1 : 1 ≤ j'
  --> oa : (cut ta (s + 9 * P.L) (P.bits - s)).ok (P.L + 5) = true
  --> od : (cut td (s + 9 * P.L - h) (P.bits - s)).ok (P.L + 5) = true
  --> hc : (run (cut ta (s + 9 * P.L) (P.bits - s)) (cut td (s + 9 * P.L - h) (P.bits - s)) P.L s (1 <<< min s h - 1) (P.tol <<< (s - min s h)) P.tol j' X' D' hs j X D (fun e => ((dA e).shl s).rot.rot) fun e => ((dB e).shl s).rot.rot) = true
  obtain ⟨hP, hT⟩ := hT
  --> hP : parOK P = true;  hT : ∀ w < P.L + 5, rowOK P ta td w = true
  simp only [rowOK, Bool.and_eq_true, Nat.beq_eq, List.all_eq_true, List.mem_range, and_assoc] at hT
  --> hT : ∀ w < P.L + 5, (ta.getD w []).length = len w ∧ (td.getD w []).length = len w ∧ ∀ x < len w, (at' ta w x).wf = true ∧ (at' td w x).wf = true ∧ monoOK P (P.K - P.D) (fun w t => (at' ta w t).v) w x = true ∧ monoOK P P.K (fun w t => (at' ta w t).v + (at' td w t).v) w x = true
  have ca := mono_close hP le_rfl (Nat.sub_le _ _) fun w hw t ht => ((hT w hw).2.2 t ht).2.2.1
  --> ca : Close (↑(P.K - P.D) / ↑P.T) (↑P.Rn / ↑P.T ^ 2) P.L (2 ^ P.bits) (↑P.eta - 2) fun w t => ↑(at' ta w t).v
  have cb := mono_close hP (Nat.sub_le _ _) le_rfl fun w hw t ht => ((hT w hw).2.2 t ht).2.2.2
  --> cb : Close (↑P.K / ↑P.T) (↑P.Rn / ↑P.T ^ 2) P.L (2 ^ P.bits) (↑P.eta - 2) fun w t => ↑((at' ta w t).v + (at' td w t).v)
  obtain ⟨L0, T0, k3, -, -, -, he⟩ := of_decide_eq_true hP
  --> L0 : 0 < P.L;  T0 : 0 < P.T;  k3 : P.T ≤ P.K - P.D
  --> he : 3 * 10 ^ 25 * Nat.pow 524288 P.L * P.eta + 28 * P.tol + 4 ≤ P.eps
  obtain ⟨d, hd⟩ := Nat.exists_eq_add_of_le s1
  --> d : ℕ;  hd : P.bits = s + d
  rw [hd] at ca cb
  --> cb : Close (↑P.K / ↑P.T) (↑P.Rn / ↑P.T ^ 2) P.L (2 ^ (s + d)) (↑P.eta - 2) …
  --> ca : Close (↑(P.K - P.D) / ↑P.T) (↑P.Rn / ↑P.T ^ 2) P.L (2 ^ (s + d)) (↑P.eta - 2) fun w t => ↑(at' ta w t).v
  rw [hd, Nat.add_sub_cancel_left] at hc oa od
  --> od : (cut td (s + 9 * P.L - h) d).ok (P.L + 5) = true
  --> oa : (cut ta (s + 9 * P.L) d).ok (P.L + 5) = true
  --> hc : (run (cut ta (s + 9 * P.L) d) (cut td (s + 9 * P.L - h) d) P.L s (1 <<< min s h - 1) (P.tol <<< (s - min s h)) P.tol j' X' D' hs j X D (fun e => ((dA e).shl s).rot.rot) fun e => ((dB e).shl s).rot.rot) = true
  have tr {tb w t} (u) (h : (at' tb w t).wf = true) : |tv (cut tb u d) w t - (at' tb w t).v / 2 ^ d| ≤ 1 := by
    have : ((cut tb u d).row w).getD t 0 = (at' tb w t).top d := by
      simp only [cut, forced_eq]; rw [at', ← List.getD_map _ _ (Tr.top · d)]; congr 1; /-> ⊢ 0 = (Tr.leaf 0).top d -/ exact (Nat.zero_shiftRight d).symm
    rw [tv, this, Tr.top_eq h]; /-> ⊢ |↑((at' tb w t).v / 2 ^ d) - ↑(at' tb w t).v / 2 ^ d| ≤ 1 -/ simpa [inv_mul_eq_div] using div_err (at' tb w t).v (2 ^ d)
  have sc {x g e : ℝ} (h : |x - 2 ^ (s + d) * g| ≤ e) : |x / 2 ^ d - 2 ^ s * g| ≤ e := by
    rw [show x / 2 ^ d - 2 ^ s * g = (x - 2 ^ (s + d) * g) / 2 ^ d by field_simp; ring, abs_div]
    --> ⊢ |x - 2 ^ (s + d) * g| / |2 ^ d| ≤ e
    exact (div_le_self (abs_nonneg _) ((one_le_pow₀ one_le_two).trans (le_abs_self _))).trans h
  have ne {K : ℕ} (h : P.T ≤ K) : (K / P.T : ℝ) ≠ 0 := by have := T0.trans_le h; /-> this : 0 < K -/ positivity
  refine run_sound (η := P.eta) ⟨oa, fun w hw => by simpa only [cut, forced_eq, List.length_map] using (hT w hw).1⟩
    ⟨od, fun w hw => by simpa only [cut, forced_eq, List.length_map] using (hT w hw).2.1⟩
    (fun w hw t ht => ?_) (fun w hw t ht => ?_) (ne k3) (ne (by omega)) (by positivity) L0 ?_ ?_ _ _ _ _ _ _ hc j1 ?_ ?_
  --> w : ℕ;  hw : w < P.L + 5;  t : ℕ;  ht : t < len w
  --> ⊢ |tv (cut ta (s + 9 * P.L) d) w t - 2 ^ s * geo (↑(P.K - P.D) / ↑P.T) (↑P.Rn / ↑P.T ^ 2) w t| ≤ ↑P.eta
  · exact (abs_sub_le _ _ _).trans ((add_le_add (tr (s + 9 * P.L) ((hT w hw).2.2 t ht).1) (sc (ca w hw t ht))).trans (by linarith))
  --> w : ℕ;  hw : w < P.L + 5;  t : ℕ;  ht : t < len w
  --> ⊢ |(tv (cut ta (s + 9 * P.L) d) + tv (cut td (s + 9 * P.L - h) d)) w t - 2 ^ s * geo (↑P.K / ↑P.T) (↑P.Rn / ↑P.T ^ 2) w t| ≤ ↑P.eta
  · have h1 := abs_le.1 (tr (s + 9 * P.L) ((hT w hw).2.2 t ht).1)
    --> h1 : -1 ≤ tv (cut ta (s + 9 * P.L) d) w t - ↑(at' ta w t).v / 2 ^ d ∧ tv (cut ta (s + 9 * P.L) d) w t - ↑(at' ta w t).v / 2 ^ d ≤ 1
    have h2 := abs_le.1 (tr (s + 9 * P.L - h) ((hT w hw).2.2 t ht).2.1)
    --> h2 : -1 ≤ tv (cut td (s + 9 * P.L - h) d) w t - ↑(at' td w t).v / 2 ^ d ∧ tv (cut td (s + 9 * P.L - h) d) w t - ↑(at' td w t).v / 2 ^ d ≤ 1
    have h3 := abs_le.1 (sc (cb w hw t ht))
    --> h3 : -(↑P.eta - 2) ≤ (fun w t => ↑((at' ta w t).v + (at' td w t).v)) w t / 2 ^ d - 2 ^ s * geo (↑P.K / ↑P.T) (↑P.Rn / ↑P.T ^ 2) w t ∧ (fun w t => ↑((at' ta w t).v + (at' td w t).v)) w t / 2 ^ d - 2 ^ s * geo (↑P.K / ↑P.T) (↑P.Rn / ↑P.T ^ 2) w t ≤ ↑P.eta - 2
    simp only [Nat.cast_add, add_div] at h3
    --> h3 : -(↑P.eta - 2) ≤ ↑(at' ta w t).v / 2 ^ d + ↑(at' td w t).v / 2 ^ d - … ∧ ↑(at' ta w t).v / 2 ^ d + ↑(at' td w t).v / 2 ^ d - … ≤ ↑P.eta - 2
    simp only [Pi.add_apply, abs_le]; /-> ⊢ -↑P.eta ≤ tv (cut ta (s + 9 * P.L) d) w t + tv (cut td (s + 9 * P.L - h) d) w t - … ∧ tv (cut ta (s + 9 * P.L) d) w t + tv (cut td (s + 9 * P.L - h) d) w t - 2 ^ s * geo (↑P.K / ↑P.T) (↑P.Rn / ↑P.T ^ 2) w t ≤ ↑P.eta -/ constructor <;> linarith
  --> ⊢ (1 <<< min s h - 1) * P.tol <<< (s - min s h) ≤ P.tol * 2 ^ s
  · simp only [Nat.shiftLeft_eq, one_mul]
    --> ⊢ (2 ^ min s h - 1) * (P.tol * 2 ^ (s - min s h)) ≤ P.tol * 2 ^ s
    exact (Nat.mul_le_mul_right _ (Nat.sub_le _ _)).trans_eq (by rw [mul_left_comm, ← pow_add, Nat.add_sub_cancel' (min_le_left _ _)])
  --> ⊢ 3e25 * 524288 ^ P.L * ↑P.eta + 28 * ↑P.tol + 4 ≤ ↑P.eps
  · have := (Nat.cast_le (α := ℝ)).2 he
    --> this : ↑(3 * 10 ^ 25 * Nat.pow 524288 P.L * P.eta + 28 * P.tol + 4) ≤ ↑P.eps
    simp only [Nat.pow_eq] at this; push_cast at this; /-> this : 30000000000000000000000000 * 524288 ^ P.L * ↑P.eta + 28 * ↑P.tol + 4 ≤ ↑P.eps -/ linarith
  --> ⊢ Inv (↑(P.K - P.D) / ↑P.T) (↑P.Rn / ↑P.T ^ 2) (↑P.eps) (val X0) b j (val X) fun e => val (addv A dA) e + val (fun e => ((dA e).shl s).rot.rot) e / 2 ^ s
  · convert hr.1 using 2; simp [val, addv, ← mul_assoc]; field_simp; /-> ⊢ (A x✝).v + (dA x✝).v + -(dA x✝).v = (A x✝).v -/ ring
  --> ⊢ Inv (↑P.K / ↑P.T) (↑P.Rn / ↑P.T ^ 2) (↑P.eps) (val (addv X0 D0)) b j (val (addv X D)) fun e => val (addv (addv A dA) (addv B dB)) e + val (addv (fun e => ((dA e).shl s).rot.rot) fun e => ((dB e).shl s).rot.rot) e / 2 ^ s
  · convert hr.2 using 2; simp [val, addv, ← mul_assoc]; field_simp; /-> ⊢ (A x✝).v + (dA x✝).v + ((B x✝).v + (dB x✝).v) + (-(dA x✝).v + -(dB x✝).v) = (A x✝).v + (B x✝).v -/ ring

def wallOK (T Rn K E : ℕ) (X A : ℕ → G) : Bool :=
  let p (x y : G) : G := (x.sm (4 * (T * T))).sub (y.sm (K * K))
  (((A 1).rot.sm (Rn * T)).sub ((p ((A 3).sub (A 1)) (A 1)).sm K)).le (E / 8 * (T * T * T)) &&
  ((((A 1).add (A 0)).rot.sm (Rn * T)).add ((p ((A 3).add (A 2)) ((A 1).add (A 0))).sm K)).le (E / 8 * (T * T * T)) &&
  ((p ((A 4).sub (A 2)) ((A 2).add (A 1))).sm (2 * T)).le (E / 8 * (T * T * T)) &&
  !(((X 1).sm (K * K)).add ((X 2).sm (T * T))).re.le (16 * (T * T) * (T * T))
def last (P : Par) (E b j : ℕ) (X D A B : ℕ → G) : Bool := parOK P && (j + b).ble 100000 && (10 ^ 41 * P.eps).ble E && E.ble (P.T * P.T) &&
  wallOK P.T P.Rn (P.K - P.D) E X A && wallOK P.T P.Rn P.K E (addv X D) (addv A B)
def Done (P : Par) (E : ℕ) : Prop := flattening = 0 → Good 0 P.T P.Rn E (P.K - P.D) ∧ Good 0 P.T P.Rn E P.K

theorem done (P E b j X D A B) (hr : Reach P X D b j (ofList []) (ofList []) A B) (h : last P E b j X D A B = true) : Done P E := by
  intro hf
  --> hf : flattening = 0  ⊢ Good 0 P.T P.Rn E (↑P.K - ↑P.D) ∧ Good 0 P.T P.Rn E ↑P.K
  simp only [last, Bool.and_eq_true, Nat.ble_eq, and_assoc] at h
  --> h : parOK P = true ∧ j + b ≤ 100000 ∧ 10 ^ 41 * P.eps ≤ E ∧ E ≤ P.T * P.T ∧ wallOK P.T P.Rn (P.K - P.D) E X A = true ∧ wallOK P.T P.Rn P.K E (addv X D) (addv A B) = true
  obtain ⟨hP, hj, e1, e2, wa, wb⟩ := h
  --> hP : parOK P = true;  hj : j + b ≤ 100000;  e1 : 10 ^ 41 * P.eps ≤ E;  e2 : E ≤ P.T * P.T
  --> wa : wallOK P.T P.Rn (P.K - P.D) E X A = true
  --> wb : wallOK P.T P.Rn P.K E (addv X D) (addv A B) = true
  obtain ⟨-, T0, k3, k4, r1, -⟩ := of_decide_eq_true hP
  --> T0 : 0 < P.T;  k3 : P.T ≤ P.K - P.D;  k4 : P.K ≤ 2 * P.T;  r1 : P.Rn ≤ 99 * (P.T * P.T)
  have key {K X A} (k2 : K ≤ P.K) (w : wallOK P.T P.Rn K E X A = true)
      (h : Inv (K / P.T) (P.Rn / P.T ^ 2) P.eps (val X) b j (fun _ => 0) (val A)) : Good 0 P.T P.Rn E K := by
    have T0 : (0 : ℝ) < P.T := by exact_mod_cast T0
    have T1 : (P.T : ℂ) ≠ 0 := by exact_mod_cast T0.ne'
    simp only [wallOK, Bool.and_eq_true, and_assoc, Bool.not_eq_true', ← Bool.not_eq_true, S.le_v, not_le] at w
    obtain ⟨w0, w1, w2, w3⟩ := w
    --> w0 : (((A 1).rot.sm (P.Rn * P.T)).sub (((((A 3).sub (A 1)).sm (4 * (P.T * P.T))).sub ((A 1).sm (K * K))).sm K)).le (E / 8 * (P.T * P.T * P.T)) = true
    --> w1 : ((((A 1).add (A 0)).rot.sm (P.Rn * P.T)).add (((((A 3).add (A 2)).sm (4 * (P.T * P.T))).sub (((A 1).add (A 0)).sm (K * K))).sm K)).le (E / 8 * (P.T * P.T * P.T)) = true
    --> w2 : (((((A 4).sub (A 2)).sm (4 * (P.T * P.T))).sub (((A 2).add (A 1)).sm (K * K))).sm (2 * P.T)).le (E / 8 * (P.T * P.T * P.T)) = true
    --> w3 : ↑(16 * (P.T * P.T) * (P.T * P.T)) < |(((X 1).sm (K * K)).add ((X 2).sm (P.T * P.T))).re.v|
    have sc {x : G} {y : ℂ} (h : x.le (E / 8 * (P.T * P.T * P.T)) = true) (e : y = x.v / P.T ^ 3) : ‖y‖ ≤ E / 2 := by
      rw [e, norm_div, norm_pow, Complex.norm_natCast, div_le_iff₀ (by positivity)]
      --> ⊢ ‖x.v‖ ≤ ↑E / 2 * ↑P.T ^ 3
      have h8 : ((E / 8 : ℕ) : ℝ) * 4 ≤ E := by norm_cast; /-> ⊢ E / 8 * 4 ≤ E -/ omega
      refine (G.le_v h).trans ?_
      --> ⊢ 2 * ↑(E / 8 * (P.T * P.T * P.T)) ≤ ↑E / 2 * ↑P.T ^ 3
      push_cast; /-> ⊢ 2 * (↑(E / 8) * (↑P.T * ↑P.T * ↑P.T)) ≤ ↑E / 2 * ↑P.T ^ 3 -/ nlinarith only [h8, pow_pos T0 3]
    have := h.sol (U := P.T ^ 2) (E := E) hj (by rw [abs_of_nonneg (by positivity), div_le_iff₀ T0]; exact_mod_cast k2.trans k4)
      (by rw [abs_of_nonneg (by positivity), div_le_iff₀ (by positivity), sq]; norm_cast; omega) (by positivity) (by positivity)
      (by have := (Nat.cast_le (α := ℝ)).2 e1; push_cast at this; linarith) (by rw [sq]; exact_mod_cast e2) ?_ ?_
    --> this : Sol (I * ↑(↑P.Rn / ↑P.T ^ 2)) 0 1 (↑(↑K / ↑P.T)) (↑E / ↑P.T ^ 2)
    · simpa [Good, hf] using this
    --> ⊢ 16 * ↑P.T ^ 2 ≤ ‖↑(↑K / ↑P.T) ^ 2 * val X 1 + val X 2‖
    · have := w3.le.trans (Complex.abs_re_le_norm (G.v _))
      --> this : ↑(16 * (P.T * P.T) * (P.T * P.T)) ≤ ‖(((X 1).sm (K * K)).add ((X 2).sm (P.T * P.T))).v‖
      rw [show ((K / P.T : ℝ) : ℂ) ^ 2 * val X 1 + val X 2 = (((X 1).sm (K * K)).add ((X 2).sm (P.T * P.T))).v / P.T ^ 2 by simp [val]; /-> ⊢ (↑K / ↑P.T) ^ 2 * (X 1).v + (X 2).v = (↑K * ↑K * (X 1).v + ↑P.T * ↑P.T * (X 2).v) / ↑P.T ^ 2 -/ field_simp,
        norm_div, norm_pow, Complex.norm_natCast, le_div_iff₀ (by positivity)]
      --> ⊢ 16 * ↑P.T ^ 2 * ↑P.T ^ 2 ≤ ‖(((X 1).sm (K * K)).add ((X 2).sm (P.T * P.T))).v‖
      push_cast at this; /-> this : 16 * (↑P.T * ↑P.T) * (↑P.T * ↑P.T) ≤ ‖(((X 1).sm (K * K)).add ((X 2).sm (P.T * P.T))).v‖ -/ linarith
    --> ⊢ ∀ (i : Fin 3), ‖wall (↑K / ↑P.T) (↑P.Rn / ↑P.T ^ 2) (val A) i‖ ≤ ↑E / 2
    · intro i; fin_cases i
      --> ⊢ ‖wall (↑K / ↑P.T) (↑P.Rn / ↑P.T ^ 2) (val A) ((fun i => i) ⟨0, ⋯⟩)‖ ≤ ↑E / 2
      exacts [sc w0 (by simp [wall, val]; field_simp), sc w1 (by simp [wall, val]; field_simp), sc w2 (by simp [wall, val]; /-> ⊢ 2 * (4 * ((A 4).v - (A 2).v) - (↑K / ↑P.T) ^ 2 * ((A 2).v + (A 1).v)) = 2 * ↑P.T * (4 * (↑P.T * ↑P.T) * ((A 4).v - (A 2).v) - ↑K * ↑K * ((A 2).v + (A 1).v)) / ↑P.T ^ 3 -/ field_simp)]
  refine ⟨?_, key le_rfl wb (by convert hr.2; /-> ⊢ 0 = val (addv (ofList []) (ofList [])) x✝ -/ simp [val, addv, ofList])⟩
  --> ⊢ Good 0 P.T P.Rn E (↑P.K - ↑P.D)
  rw [← Nat.cast_sub (by omega)]
  --> ⊢ Good 0 P.T P.Rn E ↑(P.K - P.D)
  exact key (Nat.sub_le _ _) wa (by convert hr.1; /-> ⊢ 0 = val (ofList []) x✝ -/ simp [val, ofList])

lemma good {T K D Rn L bits eta tol eps E} (h : Done ⟨T, K, D, Rn, L, bits, eta, tol, eps⟩ E) (hf : flattening = 0) :
    Good 0 T Rn E (K - D) ∧ Good 0 T Rn E K := h hf
end

end Pipe.Blocks

/-! ## An untrusted program that proposes the table of monomials and the checkpoints to the kernel -/
namespace Pipe.Blocks.Gen
open Lean

abbrev C := ℤ × ℤ
def size (x : Array C) : ℕ := x.foldl (fun n z => max n (max z.1.natAbs.log2 z.2.natAbs.log2 + 1)) 0
def minus (x y : Array C) : Array C :=
  let d := Array.zipWith (fun a b => (a.1 - b.1, a.2 - b.2)) x y
  if size d < 128 then #[] else d

def table (P : Par) (K : ℕ) : Array (Array ℕ) := Id.run do
  let mut t : Array (Array ℕ) := #[#[], #[], #[1 <<< (P.bits + 1024)]]
  let k2 := K * K
  for w in [3 : P.L + 5] do
    let mut row := t[w - 1]!.map fun x => (x * k2) >>> (2 * P.T.log2)
    if row.size < len w then row := row.push (row.back! * P.Rn * P.T / (k2 * K))
    t := t.push row
  return t

def block (P : Par) (t : Array (Array ℕ)) (j : ℕ) (x : Array C) : Array C := Id.run do
  let s := size x + 64
  let t := t.map (·.map (· >>> (P.bits + 1024 - s)))
  let ev (w : ℕ) (p : Array ℕ) : C := Id.run do
    let mut a : Array ℕ := #[0, 0, 0, 0]
    for u in [0 : len w] do a := a.modify (u % 4) (· + p[u]! * (t[w]!)[u]!)
    return ((a[0]! : ℤ) - a[2]!, (a[1]! : ℤ) - a[3]!)
  let d := (List.range P.L).foldl (fun d r => d * (4 * (j + r + 1) * (j + r + 2))) 1
  let n := len (P.L + 5)
  let mut out : Array C := Array.replicate 8 (0, 0)
  for i in [0 : 3] do
    let mut p := (Array.range 3).map fun c => (Array.range n).map fun u => if c = i ∧ u = 0 then 1 else 0
    let mut m : Array C := Array.replicate 5 (0, 0)
    let mut w := d
    for r in [0 : P.L] do
      let mut v := ev (2 - i + r) p[0]!
      v := (w * v.1, w * v.2)
      for e in [0 : 5] do
        m := m.modify e fun z => (z.1 + v.1, z.2 + v.2)
        v := ((j + r : ℕ) * v.1, (j + r : ℕ) * v.2)
      w := w / (4 * (j + r + 1) * (j + r + 2))
      p := #[Array.zipWith (· + ·) p[0]! p[1]!, Array.zipWith (· + ·) p[1]! p[2]!, p[2]!.mapIdx fun u c =>
        c + (if u < 1 then 0 else (4 * (j + r) + 2) * (p[1]!)[u - 1]!) + if u < 2 then 0 else (p[0]!)[u - 2]!]
    for c in [0 : 3] do m := m.push (ev (2 - i + P.L + c) p[c]!)
    let (a, b) := x[i]!
    out := Array.zipWith (fun o z => let k := z.1 * (a + b); (o.1 + k - b * (z.1 + z.2), o.2 + k + a * (z.2 - z.1))) out m
  return out.map fun z => (z.1.shiftRight s / Int.ofNat d, z.2.shiftRight s / Int.ofNat d)

/-- For each block, its five moments and its final state. -/
def trajectory (P : Par) (t : Array (Array ℕ)) (x : Array C) : Array (Array C) := Id.run do
  let mut x := x
  let mut all := #[]
  while size x > 100 do
    let out := block P t (all.size * P.L) x
    all := all.push out
    x := out.extract 5 8
  return all

def listE (type : Expr) (l : List Expr) : Expr := l.foldr (mkApp3 (mkConst ``List.cons [0]) type) (mkApp (mkConst ``List.nil [0]) type)
def listT (type : Expr) : Expr := mkApp (mkConst ``List [0]) type
def signE (z : ℤ) : Expr := mkApp (mkConst (if z < 0 then ``S.neg else ``S.pos)) (natE z.natAbs)
def vecE (x : Array C) : Expr :=
  mkApp (mkConst ``ofList) (listE (mkConst ``G) (x.toList.map fun z => mkApp2 (mkConst ``G.mk) (signE z.1) (signE z.2)))
def treeE (leaf : ℕ) : ℕ → ℕ → Expr
  | 0, n => mkApp (mkConst ``Tr.leaf) (mkRawNatLit n)
  | d + 1, n =>
    let s := leaf * 2 ^ d
    let hi := n >>> s
    if hi = 0 then treeE leaf d n else mkApp3 (mkConst ``Tr.node) (mkRawNatLit s) (treeE leaf d hi) (treeE leaf d (n - hi <<< s))

/-- Each theorem covers blocks whose numbers have `work` bits in all. The first `hinted` blocks get their results as literals. -/
def certify (name : Name) (P : Par) (eP eE : Expr) (xa xb : Array C) (work hinted leaf : ℕ) : MetaM Unit := do
  let job (K : ℕ) (x : Array C) := Task.spawn (prio := .dedicated) fun _ => let t := table P K; (t, trajectory P t x)
  let jobs := [(P.K - P.D, xa), (P.K, xb)].map fun p => job p.1 p.2
  let (ta, ra) := jobs[0]!.get
  let (tb, rb) := jobs[1]!.get
  let tabE (n : String) (t : Array (Array ℕ)) := addDef (name.str n) (listT (listT (mkConst ``Tr))) <|
    listE (listT (mkConst ``Tr)) (t.toList.map fun row => listE (mkConst ``Tr) (row.toList.map fun x => treeE leaf 10 (x >>> 1024)))
  let tabs := #[eP, ← tabE "table" ta, ← tabE "change" (Array.zipWith (Array.zipWith (· - ·)) tb ta)]
  let mut rows := mkAppN (mkConst ``rows0) (tabs.push (← addCheck (name.str "par") (mkApp (mkConst ``parOK) eP)))
  for w in [0 : P.L + 5] do
    let h ← addCheck (name.str s!"row{w}") (mkAppN (mkConst ``rowOK) (tabs.push (mkRawNatLit w)))
    rows := mkAppN (mkConst ``rows_succ) (tabs ++ #[mkRawNatLit w, rows, h])
  let tabs := tabs.push (mkRawNatLit (P.L + 5))
  rows ← addThm (name.str "rows") (mkAppN (mkConst ``Rows) tabs) rows
  let vecT ← mkArrow (mkConst ``Nat) (mkConst ``G)
  let optT := mkApp (mkConst ``Option [0]) vecT
  let vec (n : String) (x : Array C) := addDef (name.str n) vecT (vecE x)
  let pair := mkApp4 (mkConst ``Prod.mk [0, 0]) optT optT
  let hint (x d : Expr) := pair (mkApp2 (mkConst ``some [0]) vecT x) (mkApp2 (mkConst ``some [0]) vecT d)
  let n := min ra.size rb.size
  let state (b : ℕ) := if b = 0 then (xa, minus xb xa) else if b = n then (#[], #[]) else
    (ra[b - 1]!.extract 5 8, minus (rb[b - 1]!.extract 5 8) (ra[b - 1]!.extract 5 8))
  let start := #[← vec "X" xa, ← vec "D" (state 0).2]
  let mut now := start
  let mut sums := #[vecE #[], vecE #[]]
  let mut pf := mkAppN (mkConst ``reach0) (#[eP] ++ start)
  let mut b := 0
  let mut c := 0
  while b < n do
    let s := size (state b).1 + 32
    let b' := min n (b + max 1 (work / (s + size (state b).2 + 150000)))
    let mut hints := #[]
    for i in [b + 1 : b'] do
      if i < hinted then hints := hints.push (hint (← vec s!"X{i}" (state i).1) (← vec s!"D{i}" (state i).2))
      else hints := hints.push (pair (mkApp (mkConst ``none [0]) vecT) (mkApp (mkConst ``none [0]) vecT))
    let next := #[← vec s!"X{b'}" (state b').1, ← vec s!"D{b'}" (state b').2]
    let total (r : Array (Array C)) := (r.extract b b').foldl (Array.zipWith fun a b => (a.1 + b.1, a.2 + b.2)) (Array.replicate 5 ((0, 0) : C))
    let more := #[← vec s!"A{b'}" (total ra), ← vec s!"B{b'}" (minus (total rb) (total ra))]
    let args := tabs ++ #[mkRawNatLit s, mkRawNatLit (P.T.log2 - P.D.log2),
      listE (mkApp2 (mkConst ``Prod [0, 0]) optT optT) (hints.push (hint next[0]! next[1]!)).toList,
      mkRawNatLit (b * P.L), mkRawNatLit (b' * P.L)] ++ now ++ next ++ more
    let h ← addCheck (name.str s!"check{b'}") (mkAppN (mkConst ``stretch) args)
    pf := mkAppN (mkConst ``reach_stretch) (args ++ start ++ #[mkRawNatLit c] ++ sums ++ #[rows, pf, h])
    sums := Array.zipWith (mkApp2 (mkConst ``addv)) sums more
    (now, b, c) := (next, b', c + 1)
  let args := #[eP, eE, mkRawNatLit c, mkRawNatLit (n * P.L)] ++ start ++ sums
  let h ← addCheck (name.str "end") (mkAppN (mkConst ``last) args)
  discard <| addThm name (mkApp2 (mkConst ``Done) eP eE) (mkAppN (mkConst ``done) (args ++ #[pf, h]))

end Pipe.Blocks.Gen

/-! ## The certificate -/
set_option Elab.async false
set_option maxHeartbeats 0
set_option maxRecDepth 1000000
namespace Pipe.Cert
def T : ℕ := Nat.shiftLeft 1 195000
def K : ℕ := (limbs [0xaac2a8b128dea8a7c203cf…(119 characters)… (a table of numbers)
def D : ℕ := 0x1000000000000000000000…(127 characters)… (a table of numbers)
def E : ℕ := 0x25f1582e9ac24669773361…(127 characters)… (a table of numbers)
def Rn : ℕ := (limbs [0x7063de597b950073002034…(118 characters)… (a table of numbers)
def start0 : Array (ℤ × ℤ) := #[((limbs [0x1e11af5676a9d3550ed5f2b84352ea640e7b315495457485ba5c6321e4ed6ebae88f2f2cdc37c800dfbf0dbc89b123c0e… (a table of numbers)
def start1 : Array (ℤ × ℤ) := #[((limbs [0x2bd22b49d8653b2c444a935a677f4788bfa73714076a6d1355178fde360f19d00436c2e9f35dab13dca6f275530644af7… (a table of numbers)
def par : Blocks.Par := ⟨T, K, D, Rn, 38, 390064, 0xe498f455c38b997a0b6dfb9c0f9564471226f09dcb1655b445ec3645fc4800000000000002, 0x1000000000… (a table of numbers)
run_meta Blocks.Gen.certify `Pipe.Cert.run par (Lean.mkConst ``par) (Lean.mkConst ``E) start0 start1 8000000 100 12224
lemma good0 : Good 0 T Rn E (K - D) := (Blocks.good run rfl).1
lemma good1 : Good 0 T Rn E K := (Blocks.good run rfl).2
end Pipe.Cert

open Pipe Pipe.Cert
theorem main : Facts → Claim (81.519812621472236390522440…(116786 characters)) ∧ ¬Claim (81.519812621472236390522440…(116786 characters)) :=
  final 0 T Rn E K D 1081911698184688815858403317870 8151981262147223639052244046823796542699402890565234 good0 good1
    (by norm_num [Numerics.fl, flattening, Numerics.mc, Numerics.base, Numerics.hole, Numerics.Rp, abs_le])
    (by decide +kernel)
```
